# Mean inverse participation ratio of a disordered chain: bounds proved in Lean

## Problem

H is the n by n matrix with 1 just above and just below the diagonal, and with independent Gaussian diagonal entries of mean 0 and variance 2 (the Anderson model on a chain). The inverse participation ratio of a unit eigenvector ψ is Σ ψ(i)⁴. The number is its expected average over the n eigenvalues, as n goes to infinity. It is also the long-run probability of finding a quantum particle at the site where it started.

## Result

The exact value is between 0.2868380739714208608232 and 0.2868380739714208616232. The gap is 2.8e-18 of its size.

## The claim in Lean 4

```lean
import Mathlib

namespace Problem

noncomputable section

def hamiltonian {n : ℕ} (v : Fin n → ℝ) : Matrix (Fin n) (Fin n) ℝ :=
  Matrix.of fun i j => if i = j then v i else if Nat.dist i j = 1 then 1 else 0

/-- The eigenvalues are always distinct, so this set has `2 * n` elements: `ψ` and `-ψ` for each. -/
def unitEigenvectors {n : ℕ} (v : Fin n → ℝ) : Set (Fin n → ℝ) :=
  {ψ | ∑ i, ψ i ^ 2 = 1 ∧ ∃ E : ℝ, (hamiltonian v).mulVec ψ = E • ψ}

def averageRatio {n : ℕ} (v : Fin n → ℝ) : ℝ :=
  (∑ᶠ ψ ∈ unitEigenvectors v, ∑ i, ψ i ^ 4) / (2 * (n : ℝ))

def meanRatio (n : ℕ) : ℝ :=
  ∫ v, averageRatio v ∂(MeasureTheory.Measure.pi fun _ : Fin n => ProbabilityTheory.gaussianReal 0 2)

end

end Problem

noncomputable def value : ℝ :=
  Filter.limsup Problem.meanRatio Filter.atTop

def Lower (b : ℝ) : Prop := b ≤ value

def Upper (b : ℝ) : Prop := value ≤ b
```

## Numerical facts for the lower bound

These assertions were checked in ball arithmetic. The proof assumes them, as the proposition `Facts` about exact real numbers, with their definitions in the namespace `Numerics`. A body of `...` stands for an array in the certificate.

```python
bits = 128

# ---- Schur's test (Schur/Weight.lean). schW is a step function on cells of width 1/128, and schK bounds its convolution with rho.
@table(8448)
def schR(l: Nat) -> Real:
    return 0.2821 * exp(-(l / 128) ** 2 / 4)

def schFit(u: Real) -> Real:
    return (5.426 - 43.617 * u + 255.423 * u ** 2 - 338.864 * u ** 3 + 337.021 * u ** 4 + 81.115 * u ** 5 + 32.855 * u ** 6 + 3.972 * u ** 7) / (1 + u) ** 8

@table(5120)
def schW(j: Nat) -> Real:
    return 1.28 if j < 5 else schFit(j / 32)

@table(3328)
def schK(i: Nat) -> Real:
    return sum((schR(max(i - j, j - i) - 1) + schR(i + j)) * schW(j) for j in range(5120)) / 128 + 1 / 3920

assert (
    all(0 < schW(j) and schW(j) <= 1.5 and (real(j) + 1) * schW(j) <= 128 for j in range(5120))
    and all(1.276 <= schW(j) for j in range(5))
    and all(schK(i) <= 0.919 for i in range(4))
    and all(16384 < i * j or (i + 1) * (j + 1) <= 16384
            or (real(i) + 1) * schK(i) <= 117.76 * schW(j) or 128 * schK(i) <= 0.92 * j * schW(j)
            for i in range(3328) for j in range(5120))
)

gauss0 = 1 / sqrt(4 * pi)

def gauss(v: Real) -> Real:
    return gauss0 * exp(-(v ** 2) / 4)

# ---- Quadrature in z.  Panel p is [brk(p), brk(p + 1)], lies in the disc (pC(p), pR(p)), and has the nodes off(p) <= q < off(p + 1).
# The near panels cover [-1, 1], and the far panels start at 1.
def nearCount() -> Nat: ...
def panelCount() -> Nat: ...
def brk(p: Nat) -> Real: ...
def pC(p: Nat) -> Real: ...
def pR(p: Nat) -> Real: ...
def pTerms(p: Nat) -> Nat: ...
def off(p: Nat) -> Nat: ...
def qZ3(q: Nat, t: Nat) -> Real: ...
def qW3(q: Nat, t: Nat) -> Real: ...

nO = off(nearCount())
nQ = off(panelCount())

@table(nQ)
def qZ(q: Nat) -> Real:
    return qZ3(q, 0) + (qZ3(q, 1) + qZ3(q, 2))

@table(nQ)
def qW(q: Nat) -> Real:
    return qW3(q, 0) + (qW3(q, 1) + qW3(q, 2))

def pMass(p: Nat) -> Real:
    return brk(p + 1) - brk(p) + sum(abs(qW(off(p) + t)) for t in range(off(p + 1) - off(p)))

def pU(p: Nat, z: Real) -> Real:
    return (z - pC(p)) / pR(p)

# The rule's error on functions that are holomorphic and bounded by 1 on the disc.
def taylorErr(p: Nat) -> Real:
    r = max(abs(pU(p, brk(p))), abs(pU(p, brk(p + 1))))
    return sum(abs(pR(p) * (pU(p, brk(p + 1)) ** (n + 1) - pU(p, brk(p)) ** (n + 1)) / (real(n) + 1)
                   - sum(qW(off(p) + t) * pU(p, qZ(off(p) + t)) ** n for t in range(off(p + 1) - off(p))))
               for n in range(pTerms(p))) + pMass(p) * r ** pTerms(p) / (1 - r)

def discBound(c: Real, R: Real) -> Real:
    return exp((R / (c ** 2 - R ** 2)) ** 2 / 4) * (abs(c) / sqrt(c ** 2 - R ** 2))

@table(panelCount())
def panelErr(p: Nat) -> Real:
    t = gauss0 * exp(pR(p) ** 2 / 4) * taylorErr(p)
    return (discBound(pC(p), pR(p)) * (1 + 1 / (pC(p) - pR(p)) ** 4) * t if nearCount() <= p else
            discBound(pC(p), pR(p)) * t if pR(p) < abs(pC(p)) else
            5000 * t + 2e-24 * gauss0 * pMass(p))

assert nearCount() <= panelCount() and off(0) == 0 and brk(0) == -1 and brk(nearCount()) == 1
assert all(off(p) <= off(p + 1) and pC(p) - pR(p) < brk(p) and brk(p) < brk(p + 1) and brk(p + 1) < pC(p) + pR(p)
           and (pR(p) < abs(pC(p)) or (pC(p) == -1 / 64 and pR(p) == 3 / 64))
           and all(brk(p) < qZ(off(p) + t) and qZ(off(p) + t) < brk(p + 1) and qZ(off(p) + t) != 0 for t in range(off(p + 1) - off(p)))
           for p in range(panelCount()))

# ---- Interpolation in x at the nodes dX(d, .) of the disc (dC(d), dR(d)).  Disc 0 is for [-1, 1], and disc 1 for (0, 1].
def dC(d: Nat) -> Real: ...
def dR(d: Nat) -> Real: ...
def dN(d: Nat) -> Nat: ...
def dX(d: Nat, a: Nat) -> Real: ...

nX = dN(0)
nZ = dN(1)

def dG(d: Nat, x: Real, y: Real) -> Real:
    return dR(d) - (x - dC(d)) * (y - dC(d)) / dR(d)

def dB(d: Nat, x: Real) -> Real:
    return prod((x - dX(d, a)) / dG(d, x, dX(d, a)) for a in range(dN(d)))

@table(2, max(nX, nZ))
def dW(d: Nat, a: Nat) -> Real:
    return prod(dG(d, dX(d, a), dX(d, b)) / (1 if b == a else dX(d, a) - dX(d, b)) for b in range(dN(d)))

# The weight of node a in the value at x is dB(d, x) * dL(d, x, a).
def dL(d: Nat, x: Real, a: Nat) -> Real:
    return dW(d, a) * dG(d, x, x) / ((x - dX(d, a)) * dG(d, x, dX(d, a)))

assert dC(0) == 0 and 1 < dR(0) and dR(1) < dC(1) and dC(1) - dR(1) < 1 / brk(panelCount()) and 1 < dC(1) + dR(1)
assert all(abs(dX(d, a)) <= 1 and abs(dX(d, a) - dC(d)) < dR(d) and all(dX(d, b) < dX(d, a) for b in range(a)) for d in range(2) for a in range(dN(d)))

# After one step the mass is at the nK points xK, and then it is moved to the nM points xM.
nK = nO + (nZ + nZ)
nM = nO + nX
nA = nX + (nZ + nZ)

@table(nK)
def xK(k: Nat) -> Real:
    return 1 / qZ(k) if k < nO else dX(1, k - nO) if k - nO < nZ else -dX(1, k - nO - nZ)

@table(nM)
def xM(i: Nat) -> Real:
    return 1 / qZ(i) if i < nO else dX(0, i - nO)

@table(nO, nX)
def LO(q: Nat, a: Nat) -> Real:
    return qW(q) * (dB(0, qZ(q)) * dL(0, qZ(q), a))

@table(nQ)
def BZ(q: Nat) -> Real:
    return dB(1, 1 / qZ(q))

@table(nZ, nQ)
def LZ(k: Nat, q: Nat) -> Real:
    return qW(q) * (BZ(q) * dL(1, 1 / qZ(q), k))

@table(nX, nZ + nZ)
def LX(a: Nat, k: Nat) -> Real:
    return dB(0, xK(nO + k)) * dL(0, xK(nO + k), a)

@table(nZ + nZ)
def errX(k: Nat) -> Real:
    return (1 + dR(0) ** 4) * exp(dR(0) ** 2 / 4) * abs(dB(0, xK(nO + k)))

@table(nQ)
def errZ(q: Nat) -> Real:
    return abs(qW(q)) * ((1 + (dC(1) + dR(1)) ** 4) * exp(dR(1) ** 2 / 4) * (abs(dC(1)) / sqrt(dC(1) ** 2 - dR(1) ** 2)) * abs(BZ(q)))

errNear = sum(panelErr(p) for p in range(nearCount())) + 2 * gauss0 * exp(dR(0) ** 2 / 4) * sum(abs(qW(q)) * abs(dB(0, qZ(q))) for q in range(nO))

assert all(dB(0, qZ(q)) != 0 for q in range(nO)) and all(BZ(nO + q) != 0 for q in range(nQ - nO)) and all(dB(0, xK(nO + k)) != 0 for k in range(nZ + nZ))

# ---- Interpolation in w = sqrt(S + 3/4) at a window of the nodes sP.
def gridCount() -> Nat: ...
def sP(j: Nat) -> Real: ...
def winLo(c: Nat) -> Nat: ...
def winLen(c: Nat) -> Nat: ...
def cell(k: Nat, j: Nat) -> Nat: ...
def srcLo(k: Nat, l: Nat) -> Nat: ...
def srcLen(k: Nat, l: Nat) -> Nat: ...

nS = gridCount()

@table(nS)
def sS(j: Nat) -> Real:
    return sP(j) ** 2 - 3 / 4

@table(nK, nS)
def sW(k: Nat, j: Nat) -> Real:
    return sqrt((1 + sS(j)) * xK(k) ** 2 + 3 / 4)

@table(nK, nS)
def sB(k: Nat, j: Nat) -> Real:
    return prod((sW(k, j) - sP(winLo(cell(k, j)) + t)) / (sW(k, j) + sP(winLo(cell(k, j)) + t)) for t in range(winLen(cell(k, j))))

@table(nS + 1, nS)
def sD(c: Nat, l: Nat) -> Real:
    return prod((sP(l) + sP(winLo(c) + t)) / (1 if winLo(c) + t == l else sP(l) - sP(winLo(c) + t)) for t in range(winLen(c)))

@table(nK, nS, nS)
def sT(k: Nat, l: Nat, j: Nat) -> Real:
    return sB(k, j) * sD(cell(k, j), l) / (sW(k, j) - sP(l)) if winLo(cell(k, j)) <= l and l < winLo(cell(k, j)) + winLen(cell(k, j)) else 0

assert all(0 < sP(j) and 0 <= sS(j) and all(sP(l) < sP(j) for l in range(j)) for j in range(nS))
assert all(sB(k, j) != 0 and winLo(cell(k, j)) + winLen(cell(k, j)) <= nS and srcLo(k, j) + srcLen(k, j) <= nS
           and all(srcLo(k, winLo(cell(k, j)) + t) <= j and j < srcLo(k, winLo(cell(k, j)) + t) + srcLen(k, winLo(cell(k, j)) + t) for t in range(winLen(cell(k, j))))
           for k in range(nK) for j in range(nS))

# ---- The approximately stationary masses.  The proof doesn't look at how they are decoded.
def rank() -> Nat: ...
def rankAt(a: Nat, j: Nat) -> Nat: ...
def byteCount() -> Nat: ...
def unit() -> Nat: ...
def byte(b: Nat, r: Nat, a: Nat, j: Nat) -> Nat: ...
def negative(r: Nat, a: Nat, j: Nat) -> Nat: ...
def coef3(e: Nat, r: Nat, t: Nat) -> Real: ...
def claim3(e: Nat, t: Nat) -> Real: ...

nE = 310

@table(byteCount())
def place(b: Nat) -> Real:
    return real(256) ** b / real(2) ** unit()

@table(nX + nX, nS, rank())
def basis(a: Nat, j: Nat, r: Nat) -> Real:
    return (1 - 2 * real(negative(r, a, j))) * sum(byte(b, r, a, j) * place(b) for b in range(byteCount())) if r < rankAt(a, j) else 0

@table(nE, rank())
def coef(e: Nat, r: Nat) -> Real:
    return coef3(e, r, 0) + (coef3(e, r, 1) + coef3(e, r, 2))

def claim(e: Nat) -> Real:
    return claim3(e, 0) + (claim3(e, 1) + claim3(e, 2))

# ---- The Gaussian kernel.  At energy e the masses are on the levels j < levelCount(e).
# On side s, the Gaussian of source i is integrated over the far panels pLo <= p < pHi, at their nodes tLo <= t < tLo + tLen.
# The nA rows of the kernel are in three groups, and each group uses only two ranges of sources, whose ends are in cut.
# Everything that is left out is added to the error.
def levelCount(e: Nat) -> Nat: ...
def pLo(e: Nat, i: Nat, s: Nat) -> Nat: ...
def pHi(e: Nat, i: Nat, s: Nat) -> Nat: ...
def tLo(e: Nat, i: Nat, s: Nat) -> Nat: ...
def tLen(e: Nat, i: Nat, s: Nat) -> Nat: ...
def cut(e: Nat, j: Nat, g: Nat, t: Nat) -> Nat: ...

@table(nE, nM, 2)
def mid(e: Nat, i: Nat, s: Nat) -> Real:
    return e * 0.05 - xM(i) if s == 0 else -(e * 0.05 - xM(i))

def rowGroup(a: Nat) -> Nat:
    return 0 if a < nX else 1 if a - nX < nZ else 2

assert all((nearCount() <= pLo(e, i, s) and pLo(e, i, s) <= pHi(e, i, s) and pHi(e, i, s) <= panelCount()
            and (pLo(e, i, s) == nearCount() or brk(pLo(e, i, s)) <= mid(e, i, s) - 16) and mid(e, i, s) + 16 <= brk(pHi(e, i, s))
            and tLo(e, i, s) + tLen(e, i, s) <= off(pHi(e, i, s)) - off(pLo(e, i, s)))
           for e in range(nE) for i in range(nM) for s in range(2))
assert all(levelCount(e) <= nS
           and all(cut(e, j, g, 0) <= cut(e, j, g, 1) and cut(e, j, g, 1) <= cut(e, j, g, 2) and cut(e, j, g, 2) <= cut(e, j, g, 3) and cut(e, j, g, 3) <= nM
                   for j in range(levelCount(e)) for g in range(3))
           for e in range(nE))
assert all(sum(abs(LO(k, a)) for k in range(nO)) <= 1 for a in range(nX))

@table(nS, nS)
def pairS(j: Nat, l: Nat) -> Real:
    return 1 / (1 + sS(j) + sS(l))

@table(nS)
def growth(j: Nat) -> Real:
    return 1 + sqrt(sS(j))

# A bound on the distance from claim(e) to the integrand at the energy e * 0.05.
def nodeErr(e: Nat) -> Real:
    nJ = levelCount(e)
    # The data are the masses at the nodes of disc 0, and the density of z at those nodes.  The density gives the other masses.
    @table(nJ, nX + nX)
    def D(j: Nat, a: Nat) -> Real:
        return sum(coef(e, r) * basis(a, j, r) for r in range(rankAt(a, j)))
    @table(nO, nJ)
    def W0(k: Nat, j: Nat) -> Real:
        return sum(LO(k, a) * D(j, nX + a) for a in range(nX))
    @table(nO, nS)
    def U0(k: Nat, l: Nat) -> Real:
        lo = srcLo(k, l)
        return sum(sT(k, l, lo + t) * W0(k, lo + t) for t in range(min(srcLen(k, l), nJ - lo)))
    @table(nJ, nM)
    def V(j: Nat, i: Nat) -> Real:
        return U0(i, j) if i < nO else D(j, i - nO)

    @table(nM, 2, 200)
    def G(i: Nat, s: Nat, t: Nat) -> Real:
        return gauss(mid(e, i, s) - qZ(off(pLo(e, i, s)) + t)) if t < off(pHi(e, i, s)) - off(pLo(e, i, s)) else 0
    def farK(i: Nat, s: Nat, k: Nat) -> Real:
        lo = off(pLo(e, i, s))
        t0 = tLo(e, i, s)
        return sum(G(i, s, t0 + t) * LZ(k, lo + (t0 + t)) for t in range(tLen(e, i, s)))
    def errFar(i: Nat, s: Nat) -> Real:
        lo = pLo(e, i, s)
        hi = pHi(e, i, s)
        t0 = tLo(e, i, s)
        return (1e-27 + sum(panelErr(lo + t) for t in range(hi - lo))
                + sum(G(i, s, t) * (errZ(off(lo) + t) if t0 <= t and t < t0 + tLen(e, i, s) else abs(qW(off(lo) + t)) * 2) for t in range(off(hi) - off(lo))))
    @table(nA, nM)
    def K(a: Nat, i: Nat) -> Real:
        return gauss(mid(e, i, 0) - dX(0, a)) if a < nX else farK(i, 0, a - nX) if a - nX < nZ else farK(i, 1, a - nX - nZ)
    @table(nA, nJ)
    def H(a: Nat, j: Nat) -> Real:
        def span(lo: Nat, hi: Nat) -> Real:
            return sum(K(a, lo + t) * V(j, lo + t) for t in range(hi - lo))
        g = rowGroup(a)
        return span(cut(e, j, g, 0), cut(e, j, g, 1)) + span(cut(e, j, g, 2), cut(e, j, g, 3))
    def W(k: Nat, j: Nat) -> Real:
        return W0(k, j) if k < nO else H(nX + (k - nO), j)
    @table(nK, nS)
    def U(k: Nat, l: Nat) -> Real:
        lo = srcLo(k, l)
        a = nX + (k - nO)
        return U0(k, l) if k < nO else sum(sT(k, l, lo + t) * H(a, lo + t) for t in range(min(srcLen(k, l), nJ - lo)))
    def V1(l: Nat, i: Nat) -> Real:
        return U(i, l) if i < nO else sum(LX(i - nO, k) * U(nO + k, l) for k in range(nZ + nZ))

    @table(3, nM)
    def normK(g: Nat, i: Nat) -> Real:
        return sum(abs(K(a, i)) if rowGroup(a) == g else 0 for a in range(nA))
    skip = sum(0 if cut(e, j, g, 0) <= i and i < cut(e, j, g, 1) or cut(e, j, g, 2) <= i and i < cut(e, j, g, 3) else normK(g, i) * abs(V(j, i))
               for j in range(nJ) for i in range(nM) for g in range(3))
    size = sum(abs(V(j, i)) for j in range(nJ) for i in range(nM))
    delta = (sum((errNear + errFar(i, 0) + errFar(i, 1)) * sum(abs(V(j, i)) for j in range(nJ)) for i in range(nM))
             + 2 * (skip + sum(abs(H(a, j) - D(j, nX + a)) for j in range(nJ) for a in range(nX)))
             + 8 * sum(abs(W(k, j)) * abs(sB(k, j)) for k in range(nK) for j in range(nJ))
             + 2 * sum(abs(U(k, nJ + t)) for t in range(nS - nJ) for k in range(nK))
             + sum(abs(U(nO + k, l)) * errX(k) for l in range(nJ) for k in range(nZ + nZ))
             + 2 * sum(abs(V1(j, i) - V(j, i)) for j in range(nJ) for i in range(nM)))
    weak = (750 * delta + 2 * abs(sum(V(j, i) for j in range(nJ) for i in range(nM)) - 1)
            + 2e-23 * sum(abs(V(j, i)) * growth(j) for j in range(nJ) for i in range(nM)))
    pairing = sum(V(j, nO + a) * ((1 + dX(0, a) ** 4) * sum(pairS(j, l) * H(a, l) for l in range(nJ))) for j in range(nJ) for a in range(nX))
    return gauss0 * (2 + size) * weak + 1e-22 + size * (2 * skip) + abs(pairing - claim(e))

def weight(e: Nat) -> Real:
    return 0.05 if e == 0 else 0.1

assert show(abs(sum(weight(e) * claim(e) for e in range(nE)) - 0.2868380739714208612232) + sum(weight(e) * nodeErr(e) for e in range(nE))) <= 2.75e-19
```

The certificate's arrays, by value or by size: nearCount = 5; panelCount = 75; brk: 76; pC: 75; pR: 75; off: 76; qZ3: 2471 × 3; qW3: 2471 × 3; pTerms: 75; dC = [0.0, 1.25]; dR = [7.0, 1.2499140401146132]; dN = [29, 106]; dX: 2 × 106; gridCount = 236; sP: 236; winLo: 237; winLen: 237; cell: 435 × 236; srcLo: 435 × 236; srcLen: 435 × 236; pLo: 310 × 252 × 2; pHi: 310 × 252 × 2; tLo: 310 × 252 × 2; tLen: 310 × 252 × 2; levelCount: 310; cut: 310 × 236 × 3 × 4; rank = 94; rankAt: 58 × 236; byteCount = 13; unit = 99; byte: 13 × 94 × 58 × 236; negative: 94 × 58 × 236; coef3: 310 × 94 × 3; claim3: 310 × 3.

The calls to `show` printed:

```text
[2.320744873704622659290697e-19 +/- 8.94e-21]
```

## Proof for the lower bound

Comments that start with `-->` or `/->` are Lean's own output: what is new in the first goal and its hypotheses before the next tactic, apart from very long entries. In them, … is a subterm that hasn't changed since that goal or hypothesis was last shown.

```lean
section -- Spec.Defs


/-! The half-line Markov chain, and the energy density of the inverse participation ratio. -/

namespace IPR

open MeasureTheory ProbabilityTheory

noncomputable section

/-- The density of one diagonal entry. -/
def rho (v : ℝ) : ℝ := 1 / Real.sqrt (4 * Real.pi) * Real.exp (-v ^ 2 / 4)

/-- Independent diagonal entries. -/
abbrev gaussPi (ι : Type) [Fintype ι] : Measure (ι → ℝ) := Measure.pi fun _ => gaussianReal 0 2

/-- Adds a site with `w = E - v` to a half-line whose state is `p = (x, S)`. -/
def step (w : ℝ) (p : ℝ × ℝ) : ℝ × ℝ := (1 / (w - p.1), (1 + p.2) / (w - p.1) ^ 2)

/-- The state `(x, S) = (ψ₁ / ψ₀, ∑_{k ≥ 1} ψₖ² / ψ₀²)` of a half-line. `v 0` is next to the origin. -/
def chain (E : ℝ) : {n : ℕ} → (Fin n → ℝ) → ℝ × ℝ
  | 0, _ => (0, 0)
  | _ + 1, v => step (E - v 0) (chain E (Fin.tail v))

/-- The law of the state of a half-line with `n` sites. -/
def law (E : ℝ) (n : ℕ) : Measure (ℝ × ℝ) := (gaussPi (Fin n)).map (chain E)

def phi0 (E : ℝ) (p q : ℝ × ℝ) : ℝ := rho (E - p.1 - q.1) / (1 + p.2 + q.2)

/-- The energy density of `𝔼 ∑ₖ ψₖ(i)⁴` at a site with `L` sites to its left and `R` to its right. -/
def dens (L R : ℕ) (E : ℝ) : ℝ := ∫ p, ∫ q, phi0 E p q ∂law E R ∂law E L

/-- The transition operator of the chain. -/
def P (E : ℝ) (φ : ℝ × ℝ → ℝ) (p : ℝ × ℝ) : ℝ :=
  ∫ z, rho (E - p.1 - z) * φ (1 / z, (1 + p.2) / z ^ 2)

end

end IPR

end

section -- Spec.Basic


/-! Basic facts about `rho`, `chain`, `law`, `P` and `dens`. -/

namespace IPR

open MeasureTheory ProbabilityTheory
open scoped ENNReal

lemma rho_eq_pdf : rho = gaussianPDFReal 0 2 := by
  ext v
  --> v : ℝ  ⊢ rho v = gaussianPDFReal 0 2 v
  rw [rho, gaussianPDFReal, one_div]
  --> ⊢ (√(4 * Real.pi))⁻¹ * Real.exp (-v ^ 2 / 4) = (√(2 * Real.pi * ↑2))⁻¹ * Real.exp (-(v - 0) ^ 2 / (2 * ↑2))
  congr 2 <;> push_cast <;> ring_nf

lemma rho_pos (v : ℝ) : 0 < rho v := by unfold rho; /-> ⊢ 0 < 1 / √(4 * Real.pi) * Real.exp (-v ^ 2 / 4) -/ positivity

lemma rho_nonneg (v : ℝ) : 0 ≤ rho v := (rho_pos v).le

@[simp] lemma rho_neg (v : ℝ) : rho (-v) = rho v := by simp [rho]

lemma rho_sub_comm (a b : ℝ) : rho (a - b) = rho (b - a) := by rw [← rho_neg, neg_sub]

lemma rho_eq_mul_exp (v : ℝ) : rho v = rho 0 * Real.exp (-v ^ 2 / 4) := by simp [rho]

lemma rho_le_rho {a b : ℝ} (h : |b| ≤ |a|) : rho a ≤ rho b :=
  mul_le_mul_of_nonneg_left (Real.exp_le_exp.2 (by linarith [sq_le_sq.2 h])) (by positivity)

lemma rho_le_rho_zero (v : ℝ) : rho v ≤ rho 0 := rho_le_rho (by simp)

lemma rho_le (v : ℝ) : rho v ≤ 0.2821 := by
  refine (rho_le_rho_zero v).trans ?_
  --> ⊢ rho 0 ≤ 0.2821
  have h : 3.5449 ≤ Real.sqrt (4 * Real.pi) := Real.le_sqrt_of_sq_le (by linarith [Real.pi_gt_d6])
  rw [rho, zero_pow two_ne_zero, neg_zero, zero_div, Real.exp_zero, mul_one,
    div_le_iff₀ (by positivity)]
  --> ⊢ 1 ≤ 0.2821 * √(4 * Real.pi)
  linarith

lemma rho_le_one (v : ℝ) : rho v ≤ 1 := (rho_le v).trans (by norm_num)

@[fun_prop] lemma continuous_rho : Continuous rho := by unfold rho; /-> ⊢ Continuous fun v => 1 / √(4 * Real.pi) * Real.exp (-v ^ 2 / 4) -/ fun_prop

@[fun_prop] lemma measurable_rho : Measurable rho := continuous_rho.measurable

lemma integrable_rho : Integrable rho := rho_eq_pdf ▸ integrable_gaussianPDFReal 0 2

@[simp] lemma integral_rho : ∫ v, rho v = 1 :=
  rho_eq_pdf ▸ integral_gaussianPDFReal_eq_one 0 two_ne_zero

lemma integrable_rho_sub (c : ℝ) : Integrable fun z => rho (c - z) := integrable_rho.comp_sub_left c

@[simp] lemma integral_rho_sub (c : ℝ) : ∫ z, rho (c - z) = 1 := by
  rw [integral_sub_left_eq_self, integral_rho]

lemma integral_gauss {F : Type*} [NormedAddCommGroup F] [NormedSpace ℝ F] (f : ℝ → F) :
    ∫ v, f v ∂gaussianReal 0 2 = ∫ v, rho v • f v :=
  rho_eq_pdf ▸ integral_gaussianReal_eq_integral_smul two_ne_zero

lemma lintegral_gauss (f : ℝ → ℝ≥0∞) :
    ∫⁻ v, f v ∂gaussianReal 0 2 = ∫⁻ v, ENNReal.ofReal (rho v) * f v := by
  rw [gaussianReal_of_var_ne_zero _ two_ne_zero, rho_eq_pdf]
  --> ⊢ ∫⁻ (v : ℝ), f v ∂ℙ.withDensity (gaussianPDF 0 2) = ∫⁻ (v : ℝ), ENNReal.ofReal (gaussianPDFReal 0 2 v) * f v
  exact lintegral_withDensity_eq_lintegral_mul_non_measurable _ (measurable_gaussianPDF _ _)
    (ae_of_all _ fun _ => gaussianPDF_lt_top) f

@[fun_prop] lemma measurable_step {α : Type*} [MeasurableSpace α] {w : α → ℝ} {p : α → ℝ × ℝ}
    (hw : Measurable w) (hp : Measurable p) : Measurable fun a => step (w a) (p a) := by
  unfold step; /-> ⊢ Measurable fun a => (1 / (w a - (p a).1), (1 + (p a).2) / (w a - (p a).1) ^ 2) -/ fun_prop

lemma step_snd_nonneg (w : ℝ) {p : ℝ × ℝ} (hp : 0 ≤ p.2) : 0 ≤ (step w p).2 := by
  unfold step; /-> ⊢ 0 ≤ (1 / (w - p.1), (1 + p.2) / (w - p.1) ^ 2).2 -/ positivity

@[simp] lemma chain_zero (E : ℝ) (v : Fin 0 → ℝ) : chain E v = (0, 0) := rfl

lemma chain_succ (E : ℝ) {n : ℕ} (v : Fin (n + 1) → ℝ) :
    chain E v = step (E - v 0) (chain E (Fin.tail v)) := rfl

lemma chain_snd_nonneg (E : ℝ) : ∀ {n : ℕ} (v : Fin n → ℝ), 0 ≤ (chain E v).2
  | 0, _ => le_rfl
  | _ + 1, _ => step_snd_nonneg _ (chain_snd_nonneg E _)

@[fun_prop] lemma measurable_chain {α : Type*} [MeasurableSpace α] {n : ℕ} {E : α → ℝ}
    {v : α → Fin n → ℝ} (hE : Measurable E) (hv : Measurable v) :
    Measurable fun a => chain (E a) (v a) := by
  induction n with
  --> v : α → Fin 0 → ℝ
  | zero => exact measurable_const
  --> ih : ∀ {v : α → Fin n → ℝ}, Measurable v → Measurable fun a => chain (E a) (v a)
  --> v : α → Fin (n + 1) → ℝ
  | succ n ih => exact measurable_step (by fun_prop) (ih (by unfold Fin.tail; /-> ⊢ Measurable fun a i => v a i.succ -/ fun_prop))

@[fun_prop] lemma measurable_phi0 {α : Type*} [MeasurableSpace α] {E : α → ℝ} {p q : α → ℝ × ℝ}
    (hE : Measurable E) (hp : Measurable p) (hq : Measurable q) :
    Measurable fun a => phi0 (E a) (p a) (q a) := by
  unfold phi0; /-> ⊢ Measurable fun a => rho (E a - (p a).1 - (q a).1) / (1 + (p a).2 + (q a).2) -/ fun_prop

lemma phi0_comm (E : ℝ) (p q : ℝ × ℝ) : phi0 E p q = phi0 E q p := by
  rw [phi0, phi0, sub_right_comm, add_right_comm]

lemma phi0_nonneg (E : ℝ) {p q : ℝ × ℝ} (hp : 0 ≤ p.2) (hq : 0 ≤ q.2) : 0 ≤ phi0 E p q :=
  div_nonneg (rho_nonneg _) (by positivity)

lemma phi0_le_rho (E : ℝ) {p q : ℝ × ℝ} (hp : 0 ≤ p.2) (hq : 0 ≤ q.2) :
    phi0 E p q ≤ rho (E - p.1 - q.1) :=
  div_le_self (rho_nonneg _) (by linarith)

lemma abs_phi0_le (E : ℝ) {p q : ℝ × ℝ} (hp : 0 ≤ p.2) (hq : 0 ≤ q.2) : |phi0 E p q| ≤ rho 0 := by
  rw [abs_of_nonneg (phi0_nonneg E hp hq)]
  --> ⊢ phi0 E p q ≤ rho 0
  exact (phi0_le_rho E hp hq).trans (rho_le_rho_zero _)

instance isProbabilityMeasure_law (E : ℝ) (n : ℕ) : IsProbabilityMeasure (law E n) :=
  Measure.isProbabilityMeasure_map (by fun_prop)

lemma measurePreserving_chain (E : ℝ) (n : ℕ) :
    MeasurePreserving (chain E) (gaussPi (Fin n)) (law E n) := ⟨by fun_prop, rfl⟩

lemma ae_law_snd_nonneg (E : ℝ) (n : ℕ) : ∀ᵐ p ∂law E n, 0 ≤ p.2 :=
  (ae_map_iff (by fun_prop) (measurableSet_le measurable_const measurable_snd)).2
    (ae_of_all _ (chain_snd_nonneg E))

lemma law_zero (E : ℝ) : law E 0 = Measure.dirac (0, 0) := by
  simp [law, show @chain E 0 = fun _ => (0, 0) from rfl]

lemma measurePreserving_step (E : ℝ) (n : ℕ) :
    MeasurePreserving (fun q : ℝ × ℝ × ℝ => step (E - q.1) q.2)
      ((gaussianReal 0 2).prod (law E n)) (law E (n + 1)) := by
  have h := ((MeasurePreserving.id (gaussianReal 0 2)).prod (measurePreserving_chain E n)).comp
    (measurePreserving_piFinSuccAbove (fun _ : Fin (n + 1) => gaussianReal 0 2) 0)
  --> h : MeasurePreserving (Prod.map id (chain E) ∘ ⇑(MeasurableEquiv.piFinSuccAbove (fun x => ℝ) 0)) (Measure.pi fun x => gaussianReal 0 2) ((gaussianReal 0 2).prod (law E n))
  refine ⟨by fun_prop, ?_⟩
  --> ⊢ Measure.map (fun q => step (E - q.1) q.2) ((gaussianReal 0 2).prod (law E n)) = law E (n + 1)
  rw [← h.map_eq, Measure.map_map (by fun_prop) h.measurable]
  --> ⊢ Measure.map ((fun q => step (E - q.1) q.2) ∘ Prod.map id (chain E) ∘ ⇑(MeasurableEquiv.piFinSuccAbove (fun x => ℝ) 0)) (Measure.pi fun x => gaussianReal 0 2) = law E (n + 1)
  rfl

lemma lintegral_law_succ (E : ℝ) (n : ℕ) {φ : ℝ × ℝ → ℝ≥0∞} (hφ : Measurable φ) :
    ∫⁻ p, φ p ∂law E (n + 1) =
      ∫⁻ p, (∫⁻ z, ENNReal.ofReal (rho (E - p.1 - z)) * φ (1 / z, (1 + p.2) / z ^ 2)) ∂law E n := by
  rw [← (measurePreserving_step E n).lintegral_comp hφ, lintegral_prod_symm _ (by fun_prop)]
  --> ⊢ ∫⁻ (y : ℝ × ℝ), ∫⁻ (x : ℝ), φ (step (E - (x, y).1) (x, y).2) ∂gaussianReal 0 2 ∂law E n = …
  refine lintegral_congr fun p => ?_
  --> p : ℝ × ℝ  ⊢ ∫⁻ (x : ℝ), φ (step (E - (x, p).1) (x, p).2) ∂gaussianReal 0 2 = …
  rw [lintegral_gauss, ← lintegral_sub_left_eq_self _ (E - p.1)]
  --> ⊢ ∫⁻ (x : ℝ), ENNReal.ofReal (rho (E - p.1 - x)) * φ (step (E - (E - p.1 - x, p).1) (E - p.1 - x, p).2) ∂ℙ = …
  simp only [step, show ∀ z, E - (E - p.1 - z) - p.1 = z from fun z => by ring]

lemma P_eq_integral_gauss (E : ℝ) (φ : ℝ × ℝ → ℝ) (p : ℝ × ℝ) :
    P E φ p = ∫ v, φ (step (E - v) p) ∂gaussianReal 0 2 := by
  rw [integral_gauss, ← integral_sub_left_eq_self _ _ (E - p.1)]
  --> ⊢ P E φ p = ∫ (x : ℝ), rho (E - p.1 - x) • φ (step (E - (E - p.1 - x)) p) ∂ℙ
  simp only [P, step, smul_eq_mul, show ∀ z, E - (E - p.1 - z) - p.1 = z from fun z => by ring]

@[fun_prop] lemma measurable_P {α : Type*} [MeasurableSpace α] {E : α → ℝ} {φ : α → ℝ × ℝ → ℝ}
    {p : α → ℝ × ℝ} (hE : Measurable E) (hφ : Measurable (Function.uncurry φ))
    (hp : Measurable p) : Measurable fun a => P (E a) (φ a) (p a) :=
  (StronglyMeasurable.integral_prod_right (Measurable.stronglyMeasurable (by fun_prop))).measurable

/-- A measurable test function that is bounded by `C` on the state space `S ≥ 0`. -/
structure Bdd (C : ℝ) (φ : ℝ × ℝ → ℝ) : Prop where
  measurable : Measurable φ
  le : ∀ p, 0 ≤ p.2 → |φ p| ≤ C

section

variable {C : ℝ} {φ : ℝ × ℝ → ℝ}

lemma Bdd.integrable_law (h : Bdd C φ) (E : ℝ) (n : ℕ) : Integrable φ (law E n) :=
  .of_bound h.measurable.aestronglyMeasurable C ((ae_law_snd_nonneg E n).mono h.le)

lemma Bdd.integrable_rho_mul (h : Bdd C φ) (c : ℝ) {S : ℝ} (hS : 0 ≤ S) :
    Integrable fun z => rho (c - z) * φ (1 / z, (1 + S) / z ^ 2) :=
  (integrable_rho_sub c).mul_bdd (h.measurable.comp (by fun_prop)).aestronglyMeasurable
    (ae_of_all _ fun z => h.le _ (by positivity))

lemma Bdd.abs_integral_law_le (h : Bdd C φ) (E : ℝ) (n : ℕ) : |∫ p, φ p ∂law E n| ≤ C := by
  simpa using norm_integral_le_of_norm_le_const (f := φ) ((ae_law_snd_nonneg E n).mono h.le)

protected lemma Bdd.P (h : Bdd C φ) (E : ℝ) : Bdd C (P E φ) := by
  have := h.measurable
  --> this : Measurable φ
  refine ⟨by fun_prop, fun p hp => ?_⟩
  --> p : ℝ × ℝ;  hp : 0 ≤ p.2  ⊢ |P E φ p| ≤ C
  rw [P_eq_integral_gauss]
  --> ⊢ |∫ (v : ℝ), φ (step (E - v) p) ∂gaussianReal 0 2| ≤ C
  simpa using norm_integral_le_of_norm_le_const (f := fun v => φ (step (E - v) p))
    (ae_of_all (gaussianReal 0 2) fun v => h.le _ (step_snd_nonneg (E - v) hp))

lemma Bdd.iterate (h : Bdd C φ) (E : ℝ) (n : ℕ) : Bdd C ((P E)^[n] φ) :=
  Function.Iterate.rec _ h (fun _ h => h.P E) n

lemma Bdd.integral_law_succ (h : Bdd C φ) (E : ℝ) (n : ℕ) :
    ∫ p, φ p ∂law E (n + 1) = ∫ p, P E φ p ∂law E n := by
  have hm := measurePreserving_step E n
  --> hm : MeasurePreserving (fun q => step (E - q.1) q.2) ((gaussianReal 0 2).prod (law E n)) (law E (n + 1))
  rw [← hm.map_eq, integral_map hm.aemeasurable h.measurable.aestronglyMeasurable]
  --> ⊢ ∫ (x : ℝ × ℝ × ℝ), φ (step (E - x.1) x.2) ∂(gaussianReal 0 2).prod (law E n) = ∫ (p : ℝ × ℝ), P E φ p ∂law E n
  simp only [P_eq_integral_gauss]
  --> ⊢ … = ∫ (p : ℝ × ℝ), ∫ (v : ℝ), φ (step (E - v) p) ∂gaussianReal 0 2 ∂law E n
  exact integral_prod_symm _ (hm.integrable_comp_of_integrable (h.integrable_law E _))

lemma Bdd.integral_law (h : Bdd C φ) (E : ℝ) (n : ℕ) :
    ∫ p, φ p ∂law E n = (P E)^[n] φ (0, 0) := by
  induction n generalizing φ with
  --> ⊢ ∫ (p : ℝ × ℝ), φ p ∂law E 0 = (P E)^[0] φ (0, 0)
  | zero => simp [law_zero]
  --> ih : ∀ {φ : ℝ × ℝ → ℝ}, Bdd C φ → ∫ (p : ℝ × ℝ), φ p ∂law E n = (P E)^[n] φ (0, 0)
  --> ⊢ ∫ (p : ℝ × ℝ), φ p ∂law E (n + 1) = (P E)^[n + 1] φ (0, 0)
  | succ n ih => rw [h.integral_law_succ, ih (h.P E), Function.iterate_succ_apply]

end

lemma bdd_phi0 (E : ℝ) {p : ℝ × ℝ} (hp : 0 ≤ p.2) : Bdd (rho 0) (phi0 E p) :=
  ⟨by fun_prop, fun _ => abs_phi0_le E hp⟩

lemma bdd_integral_phi0 (E : ℝ) (R : ℕ) : Bdd (rho 0) fun p => ∫ q, phi0 E p q ∂law E R :=
  ⟨(StronglyMeasurable.integral_prod_right (Measurable.stronglyMeasurable (by fun_prop))).measurable,
    fun _ hp => (bdd_phi0 E hp).abs_integral_law_le E R⟩

lemma ae_law_prod (E : ℝ) (L R : ℕ) : ∀ᵐ r ∂(law E L).prod (law E R), 0 ≤ r.1.2 ∧ 0 ≤ r.2.2 :=
  (Measure.quasiMeasurePreserving_fst.ae (ae_law_snd_nonneg E L)).and
    (Measure.quasiMeasurePreserving_snd.ae (ae_law_snd_nonneg E R))

lemma integrable_phi0 (E : ℝ) (L R : ℕ) :
    Integrable (fun r => phi0 E r.1 r.2) ((law E L).prod (law E R)) :=
  .of_bound (Measurable.aestronglyMeasurable (by fun_prop)) (rho 0)
    ((ae_law_prod E L R).mono fun _ h => abs_phi0_le E h.1 h.2)

lemma dens_eq_prod (L R : ℕ) (E : ℝ) : dens L R E = ∫ r, phi0 E r.1 r.2 ∂(law E L).prod (law E R) :=
  (integral_prod _ (integrable_phi0 E L R)).symm

lemma dens_eq_pi (L R : ℕ) (E : ℝ) : dens L R E =
    ∫ v, phi0 E (chain E v.1) (chain E v.2) ∂(gaussPi (Fin L)).prod (gaussPi (Fin R)) := by
  have h := (measurePreserving_chain E L).prod (measurePreserving_chain E R)
  --> h : MeasurePreserving (Prod.map (chain E) (chain E)) ((gaussPi (Fin L)).prod (gaussPi (Fin R))) ((law E L).prod (law E R))
  rw [dens_eq_prod, ← h.map_eq,
    integral_map h.aemeasurable (Measurable.aestronglyMeasurable (by fun_prop))]
  --> ⊢ ∫ (x : (Fin L → ℝ) × (Fin R → ℝ)), phi0 E (Prod.map (chain E) (chain E) x).1 (Prod.map (chain E) (chain E) x).2 ∂… = ∫ (v : (Fin L → ℝ) × (Fin R → ℝ)), phi0 E (chain E v.1) (chain E v.2) ∂(gaussPi (Fin L)).prod (gaussPi (Fin R))
  rfl

lemma dens_comm (L R : ℕ) (E : ℝ) : dens L R E = dens R L E := by
  rw [dens, integral_integral_swap (integrable_phi0 E L R), dens]
  --> ⊢ ∫ (y : ℝ × ℝ), ∫ (x : ℝ × ℝ), phi0 E x y ∂law E L ∂law E R = ∫ (p : ℝ × ℝ), ∫ (q : ℝ × ℝ), phi0 E p q ∂law E L ∂law E R
  simp only [phi0_comm]

lemma dens_nonneg (L R : ℕ) (E : ℝ) : 0 ≤ dens L R E :=
  dens_eq_prod L R E ▸
    integral_nonneg_of_ae ((ae_law_prod E L R).mono fun _ h => phi0_nonneg E h.1 h.2)

lemma dens_le (L R : ℕ) (E : ℝ) : dens L R E ≤ rho 0 :=
  le_of_abs_le ((bdd_integral_phi0 E R).abs_integral_law_le E L)

@[fun_prop] lemma measurable_dens (L R : ℕ) : Measurable (dens L R) := by
  rw [funext (dens_eq_pi L R)]
  --> ⊢ Measurable fun x => ∫ (v : (Fin L → ℝ) × (Fin R → ℝ)), phi0 x (chain x v.1) (chain x v.2) ∂(gaussPi (Fin L)).prod (gaussPi (Fin R))
  exact (StronglyMeasurable.integral_prod_right
    (Measurable.stronglyMeasurable (by fun_prop))).measurable

end IPR

end

section -- Weak.Defs


/-! The classes of test functions that link the parts of the proof. -/

namespace IPR

open MeasureTheory Finset Metric
open scoped ENNReal

noncomputable section

/-- The weight that moves each bond's contribution to its larger end. -/
def theta (x : ℝ) : ℝ := if |x| ≤ 1 then 1 + x ^ 4 else 0

/-- How a bound `√t * g x` on the effect of adding `t` to `S` passes through `P E`. -/
def KU (E : ℝ) (g : ℝ → ℝ≥0∞) (x : ℝ) : ℝ≥0∞ :=
  ∫⁻ z, ENNReal.ofReal (rho (E - x - z) / |z|) * g (1 / z)

/-- Localisation, uniformly in the energy. The best rate is 0.9048. -/
def Decay : Prop :=
  ∀ (E x : ℝ) (k : ℕ),
    (KU E)^[k + 1] (fun y => ENNReal.ofReal (1 / Real.sqrt (1 + y ^ 2))) x ≤ ENNReal.ofReal (0.92 ^ k)

/-- The test functions for which the chain forgets its start. -/
structure Tame {F : Type} [NormedAddCommGroup F] (M : ℝ) (φ : ℝ × ℝ → F) : Prop where
  meas : StronglyMeasurable φ
  bound : ∀ x S : ℝ, 0 ≤ S → ‖φ (x, S)‖ ≤ M
  diff : ∀ x S T : ℝ, 0 ≤ S → S ≤ T → ‖φ (x, T) - φ (x, S)‖ ≤ M * ((T - S) / (1 + T))

/-- The test functions on which the finite chain agrees with the true one. -/
structure Nice (φ : ℝ × ℝ → ℝ) : Prop where
  meas : Measurable φ
  mix : ∀ (x S₀ ε : ℝ) (n : ℕ) (c S : ℕ → ℝ), 0 ≤ S₀ → (∀ j < n, 0 ≤ S j) →
    (∀ t : ℝ, 0 ≤ t → t ≤ 1 → |1 / (1 + t * S₀) - ∑ j ∈ range n, c j * (1 / (1 + t * S j))| ≤ ε) →
    |φ (x, S₀) - ∑ j ∈ range n, c j * φ (x, S j)| ≤ 2 * ε
  inner : ∀ S : ℝ, 0 ≤ S → ∃ f : ℂ → ℂ, Differentiable ℂ f ∧
    (∀ x : ℝ, |x| ≤ 1 → f x = φ (x, S)) ∧
    ∀ x, ‖f x‖ ≤ (1 + ‖x‖ ^ 4) * Real.exp (x.im ^ 2 / 4)
  small : ∀ s : ℝ, 1 ≤ s → ∃ f : ℂ → ℂ, DifferentiableOn ℂ f {x | x.re ≠ 0} ∧
    (∀ x : ℝ, x ≠ 0 → |x| ≤ 1 → f x = φ (x, s * x ^ 2)) ∧
    ∀ x, x.re ≠ 0 → ‖f x‖ ≤ (1 + ‖x‖ ^ 4) * (Real.exp (x.im ^ 2 / 4) * (‖x‖ / |x.re|))
  large : ∀ s : ℝ, 1 ≤ s → ∃ f : ℂ → ℂ, DifferentiableOn ℂ f {x | x.re ≠ 0} ∧
    (∀ x : ℝ, 1 < |x| → f x = φ (x, s * x ^ 2)) ∧
    ∀ x, x.re ≠ 0 → ‖f x‖ ≤ Real.exp (x.im ^ 2 / 4) * (‖x‖ / |x.re|)
  huge : ∀ s : ℝ, 1 ≤ s → ∃ f : ℂ → ℂ, DifferentiableOn ℂ f (ball (-1 / 64) (3 / 64)) ∧
    (∀ z : ℝ, z ≠ 0 → -1 / 16 < z → z < 1 / 32 → ‖f z - φ (1 / z, s / z ^ 2)‖ ≤ 2e-24) ∧
    ∀ z ∈ ball (-1 / 64 : ℂ) (3 / 64), ‖f z‖ ≤ 5000

/-- On `s`, the function `f` is the real part of one that is holomorphic and bounded by `B` on a disc. -/
def OnDisc (c R B : ℝ) (s : Set ℝ) (f : ℝ → ℝ) : Prop :=
  ∃ F : ℂ → ℂ, DifferentiableOn ℂ F (ball c R) ∧ (∀ z ∈ ball (c : ℂ) R, ‖F z‖ ≤ B) ∧
    ∀ x ∈ s, |x - c| < R → (F x).re = f x

end

end IPR

end

section -- Cert.Holo



/-! The holomorphic extensions, to the discs of the certificate, of the functions that it integrates or interpolates. -/

namespace IPR.Cert

open MeasureTheory Finset Metric

noncomputable section

section Geometry

variable {c R : ℝ} {z : ℂ}

lemma sq_lt_of_mem (hz : z ∈ ball (c : ℂ) R) : (z.re - c) ^ 2 + z.im ^ 2 < R ^ 2 := by
  have h : ‖z - c‖ ^ 2 < R ^ 2 :=
    pow_lt_pow_left₀ (by simpa [dist_eq_norm] using hz) (norm_nonneg _) two_ne_zero
  rw [Complex.sq_norm, Complex.normSq_apply] at h
  --> h : (z - ↑c).re * (z - ↑c).re + (z - ↑c).im * (z - ↑c).im < R ^ 2
  simpa [sq] using h

lemma im_sq_le_of_mem (hz : z ∈ ball (c : ℂ) R) : z.im ^ 2 ≤ R ^ 2 := by
  linarith [sq_lt_of_mem hz, sq_nonneg (z.re - c)]

lemma norm_le_of_mem (hz : z ∈ ball (c : ℂ) R) : ‖z‖ ≤ |c| + R := by
  simpa using (norm_lt_of_mem_ball hz).le

lemma le_norm_of_mem (hz : z ∈ ball (c : ℂ) R) : |c| - R ≤ ‖z‖ := by
  simpa using (norm_lt_of_mem_ball (mem_ball_comm.1 hz)).le

lemma ofReal_mem_ball {x : ℝ} (h : |x - c| < R) : (x : ℂ) ∈ ball (c : ℂ) R := by
  rwa [mem_ball, dist_eq_norm, ← Complex.ofReal_sub, Complex.norm_real]

lemma power_pos (hc : R < |c|) (hz : z ∈ ball (c : ℂ) R) : 0 < c ^ 2 - R ^ 2 := by
  nlinarith [pos_of_mem_ball hz, sq_abs c]

lemma re_ne_zero_of_mem (hc : R < |c|) (hz : z ∈ ball (c : ℂ) R) : z.re ≠ 0 := by
  intro h
  --> h : z.re = 0  ⊢ False
  have := sq_lt_of_mem hz
  --> this : (z.re - c) ^ 2 + z.im ^ 2 < R ^ 2
  rw [h] at this
  --> this : (0 - c) ^ 2 + z.im ^ 2 < R ^ 2
  nlinarith [power_pos hc hz, sq_nonneg z.im]

lemma ne_zero_of_mem (hc : R < |c|) (hz : z ∈ ball (c : ℂ) R) : z ≠ 0 :=
  fun h => re_ne_zero_of_mem hc hz (by simp [h])

lemma inv_re_ne_zero_of_mem (hc : R < |c|) (hz : z ∈ ball (c : ℂ) R) : z⁻¹.re ≠ 0 := by
  simp [re_ne_zero_of_mem hc hz, ne_zero_of_mem hc hz]

lemma sec_le_of_mem (hc : R < |c|) (hz : z ∈ ball (c : ℂ) R) :
    ‖z‖ / |z.re| ≤ |c| / Real.sqrt (c ^ 2 - R ^ 2) := by
  have hD := power_pos hc hz
  --> hD : 0 < c ^ 2 - R ^ 2
  have h := sq_lt_of_mem hz
  --> h : (z.re - c) ^ 2 + z.im ^ 2 < R ^ 2
  rw [div_le_div_iff₀ (abs_pos.2 (re_ne_zero_of_mem hc hz)) (Real.sqrt_pos.2 hD)]
  --> ⊢ ‖z‖ * √(c ^ 2 - R ^ 2) ≤ |c| * |z.re|
  refine le_of_sq_le_sq ?_ (by positivity)
  --> ⊢ (‖z‖ * √(c ^ 2 - R ^ 2)) ^ 2 ≤ (|c| * |z.re|) ^ 2
  rw [mul_pow, mul_pow, Real.sq_sqrt hD.le, sq_abs, sq_abs, Complex.sq_norm, Complex.normSq_apply]
  --> ⊢ (z.re * z.re + z.im * z.im) * (c ^ 2 - R ^ 2) ≤ c ^ 2 * z.re ^ 2
  have : (z.re ^ 2 + z.im ^ 2 + (c ^ 2 - R ^ 2)) ^ 2 ≤ (2 * c * z.re) ^ 2 :=
    pow_le_pow_left₀ (by positivity) (by linarith) 2
  linarith [sq_nonneg (z.re ^ 2 + z.im ^ 2 - (c ^ 2 - R ^ 2))]

lemma sec_inv (z : ℂ) : ‖z⁻¹‖ / |z⁻¹.re| = ‖z‖ / |z.re| := by
  rcases eq_or_ne z 0 with rfl | h
  --> ⊢ ‖0⁻¹‖ / |0⁻¹.re| = ‖0‖ / |Complex.re 0|
  · simp
  --> h : z ≠ 0
  · have := norm_ne_zero_iff.2 h
    --> this : ‖z‖ ≠ 0
    rw [norm_inv, Complex.inv_re, abs_div, ← Complex.sq_norm, abs_sq, div_div_eq_mul_div]
    --> ⊢ ‖z‖⁻¹ * ‖z‖ ^ 2 / |z.re| = ‖z‖ / |z.re|
    congr 1
    --> ⊢ ‖z‖⁻¹ * ‖z‖ ^ 2 = ‖z‖
    field_simp

lemma inv_im_sq_le_of_mem (hc : R < |c|) (hz : z ∈ ball (c : ℂ) R) :
    z⁻¹.im ^ 2 ≤ (R / (c ^ 2 - R ^ 2)) ^ 2 := by
  have hD := power_pos hc hz
  --> hD : 0 < c ^ 2 - R ^ 2
  have hn := Complex.normSq_pos.2 (ne_zero_of_mem hc hz)
  --> hn : 0 < Complex.normSq z
  rw [Complex.inv_im, div_pow, div_pow, div_le_div_iff₀ (by positivity) (by positivity)]
  --> ⊢ (-z.im) ^ 2 * (c ^ 2 - R ^ 2) ^ 2 ≤ R ^ 2 * Complex.normSq z ^ 2
  rw [Complex.normSq_apply] at hn ⊢
  --> hn : 0 < z.re * z.re + z.im * z.im
  --> ⊢ (-z.im) ^ 2 * (c ^ 2 - R ^ 2) ^ 2 ≤ R ^ 2 * (z.re * z.re + z.im * z.im) ^ 2
  linarith [mul_pos (mul_pos hD hn) (sub_pos.2 (sq_lt_of_mem hz)),
    sq_nonneg ((c ^ 2 - R ^ 2) * z.re - c * (z.re * z.re + z.im * z.im))]

/-- A bound for a test function at `x = 1 / z`, when `z` is in the disc `(c, R)`. -/
def invBound (c R : ℝ) : ℝ := Real.exp ((R / (c ^ 2 - R ^ 2)) ^ 2 / 4) * (|c| / Real.sqrt (c ^ 2 - R ^ 2))

lemma le_invBound (hc : R < |c|) (hz : z ∈ ball (c : ℂ) R) :
    Real.exp (z⁻¹.im ^ 2 / 4) * (‖z⁻¹‖ / |z⁻¹.re|) ≤ invBound c R := by
  rw [sec_inv]
  --> ⊢ Real.exp (z⁻¹.im ^ 2 / 4) * (‖z‖ / |z.re|) ≤ invBound c R
  exact mul_le_mul (Real.exp_le_exp.2 (by linarith [inv_im_sq_le_of_mem hc hz])) (sec_le_of_mem hc hz)
    (by positivity) (by positivity)

end Geometry

variable {c R B : ℝ} {s t : Set ℝ} {f g : ℝ → ℝ} {φ : ℝ × ℝ → ℝ}

lemma onDisc_intervalIntegrable (h : OnDisc c R B Set.univ f) {a b : ℝ} (hab : a ≤ b) (ha : c - R < a)
    (hb : b < c + R) : IntervalIntegrable f volume a b := by
  obtain ⟨F, h1, -, h3⟩ := h
  --> F : ℂ → ℂ;  h1 : DifferentiableOn ℂ F (ball (↑c) R)
  --> h3 : ∀ x ∈ Set.univ, |x - c| < R → (F ↑x).re = f x
  have hx : ∀ x ∈ Set.Icc a b, |x - c| < R := fun x hx => abs_lt.2 ⟨by linarith [hx.1], by linarith [hx.2]⟩
  refine ContinuousOn.intervalIntegrable_of_Icc hab ?_
  --> ⊢ ContinuousOn f (Set.Icc a b)
  refine (Complex.continuous_re.comp_continuousOn (h1.continuousOn.comp Complex.continuous_ofReal.continuousOn
    fun x h => ofReal_mem_ball (hx x h))).congr fun x h => (h3 x trivial (hx x h)).symm

lemma onDisc_rho_mul (h : OnDisc c R B s f) (m : ℝ) :
    OnDisc c R (B * (rho 0 * Real.exp (R ^ 2 / 4))) s fun z => rho (m - z) * f z := by
  obtain ⟨F, h1, h2, h3⟩ := h
  --> F : ℂ → ℂ;  h1 : DifferentiableOn ℂ F (ball (↑c) R);  h2 : ∀ z ∈ ball (↑c) R, ‖F z‖ ≤ B
  --> h3 : ∀ x ∈ s, |x - c| < R → (F ↑x).re = f x
  refine ⟨fun z => F z * ((rho 0 : ℝ) * Complex.exp (-(m - z) ^ 2 / 4)), by fun_prop, fun z hz => ?_,
    fun x hx hc => ?_⟩
  --> z : ℂ;  hz : z ∈ ball (↑c) R
  --> ⊢ ‖(fun z => F z * (↑(rho 0) * Complex.exp (-(↑m - z) ^ 2 / 4))) z‖ ≤ B * (rho 0 * Real.exp (R ^ 2 / 4))
  · rw [norm_mul]
    --> ⊢ ‖F z‖ * ‖↑(rho 0) * Complex.exp (-(↑m - z) ^ 2 / 4)‖ ≤ B * (rho 0 * Real.exp (R ^ 2 / 4))
    refine mul_le_mul (h2 z hz) ?_ (norm_nonneg _) ((norm_nonneg _).trans (h2 z hz))
    --> ⊢ ‖↑(rho 0) * Complex.exp (-(↑m - z) ^ 2 / 4)‖ ≤ rho 0 * Real.exp (R ^ 2 / 4)
    rw [norm_mul, Complex.norm_of_nonneg (rho_nonneg 0), Complex.norm_exp]
    --> ⊢ rho 0 * Real.exp (-(↑m - z) ^ 2 / 4).re ≤ rho 0 * Real.exp (R ^ 2 / 4)
    refine mul_le_mul_of_nonneg_left (Real.exp_le_exp.2 ?_) (rho_nonneg 0)
    --> ⊢ (-(↑m - z) ^ 2 / 4).re ≤ R ^ 2 / 4
    have := im_sq_le_of_mem hz
    --> this : z.im ^ 2 ≤ R ^ 2
    simp [sq]
    --> ⊢ (z.im * z.im - (m - z.re) * (m - z.re)) / 4 ≤ R * R / 4
    nlinarith [sq_nonneg (m - z.re)]
  --> x : ℝ;  hx : x ∈ s;  hc : |x - c| < R
  --> ⊢ ((fun z => F z * (↑(rho 0) * Complex.exp (-(↑m - z) ^ 2 / 4))) ↑x).re = (fun z => rho (m - z) * f z) x
  · have : ((rho 0 : ℝ) : ℂ) * Complex.exp (-(m - x) ^ 2 / 4) = (rho (m - x) : ℝ) := by
      rw [rho_eq_mul_exp (m - x)]; push_cast; /-> ⊢ ↑(rho 0) * Complex.exp (-(↑m - ↑x) ^ 2 / 4) = ↑(rho 0) * Complex.exp (-(↑m - ↑x) ^ 2 / 4) -/ rfl
    simp only [this, Complex.re_mul_ofReal, h3 x hx hc, mul_comm (f x)]

lemma onDisc_rho (c R m : ℝ) : OnDisc c R (rho 0 * Real.exp (R ^ 2 / 4)) Set.univ fun z => rho (m - z) := by
  simpa using onDisc_rho_mul (c := c) (R := R) (B := 1) (s := Set.univ) (f := fun _ => 1)
    ⟨fun _ => 1, by fun_prop, by simp, by simp⟩ m

lemma differentiableOn_comp_inv {F : ℂ → ℂ} (hF : DifferentiableOn ℂ F {x | x.re ≠ 0}) (hc : R < |c|) :
    DifferentiableOn ℂ (fun z => F z⁻¹) (ball (c : ℂ) R) :=
  hF.comp (differentiableOn_inv.mono fun _ hz => ne_zero_of_mem hc hz) fun _ hz => inv_re_ne_zero_of_mem hc hz

/-- What the far panels need to know about `x ↦ φ (x, s * x ^ 2)`. -/
structure Ray (g : ℝ → ℝ) : Prop where
  meas : Measurable g
  bound : ∀ x, |g x| ≤ 2
  small : ∃ F : ℂ → ℂ, DifferentiableOn ℂ F {x | x.re ≠ 0} ∧ (∀ x : ℝ, x ≠ 0 → |x| ≤ 1 → F x = g x) ∧
    ∀ x, x.re ≠ 0 → ‖F x‖ ≤ (1 + ‖x‖ ^ 4) * (Real.exp (x.im ^ 2 / 4) * (‖x‖ / |x.re|))

lemma abs_le_two (h : Nice φ) (x : ℝ) {S : ℝ} (hS : 0 ≤ S) : |φ (x, S)| ≤ 2 := by
  simpa using h.mix x S 1 0 0 0 hS (by simp) fun t h0 _ => by
    --> t : ℝ;  h0 : 0 ≤ t;  x✝ : t ≤ 1  ⊢ |1 / (1 + t * S) - ∑ j ∈ range 0, 0 j * (1 / (1 + t * 0 j))| ≤ 1
    have : 1 ≤ 1 + t * S := le_add_of_nonneg_right (mul_nonneg h0 hS)
    simpa using inv_le_one_of_one_le₀ (this.trans (le_abs_self _))

lemma ray_of_nice (h : Nice φ) {s : ℝ} (hs : 1 ≤ s) : Ray fun x => φ (x, s * x ^ 2) :=
  ⟨h.meas.comp (by fun_prop), fun x => abs_le_two h x (by positivity), h.small s hs⟩

lemma Ray.neg (h : Ray g) : Ray fun x => g (-x) := by
  obtain ⟨F, h1, h2, h3⟩ := h.small
  --> F : ℂ → ℂ;  h1 : DifferentiableOn ℂ F {x | x.re ≠ 0};  h2 : ∀ (x : ℝ), x ≠ 0 → |x| ≤ 1 → F ↑x = ↑(g x)
  --> h3 : ∀ (x : ℂ), x.re ≠ 0 → ‖F x‖ ≤ (1 + ‖x‖ ^ 4) * (Real.exp (x.im ^ 2 / 4) * (‖x‖ / |x.re|))
  refine ⟨h.meas.comp measurable_neg, fun x => h.bound _, fun x => F (-x),
    h1.comp (by fun_prop) fun x hx => by simpa using hx, fun x h0 hx => ?_, fun x hx => ?_⟩
  --> x : ℝ;  h0 : x ≠ 0;  hx : |x| ≤ 1  ⊢ (fun x => F (-x)) ↑x = ↑(g (-x))
  · simpa using h2 (-x) (by simpa) (by simpa)
  --> x : ℂ;  hx : x.re ≠ 0
  --> ⊢ ‖(fun x => F (-x)) x‖ ≤ (1 + ‖x‖ ^ 4) * (Real.exp (x.im ^ 2 / 4) * (‖x‖ / |x.re|))
  · simpa using h3 (-x) (by simpa)

lemma Ray.integrable (h : Ray g) (m : ℝ) : Integrable fun z => rho (m - z) * g (1 / z) :=
  (integrable_rho_sub m).mul_bdd (h.meas.comp (by fun_prop)).aestronglyMeasurable (ae_of_all _ fun _ => h.bound _)

lemma Ray.onDisc (h : Ray g) (hR : 0 < R) (hc : R < c) :
    OnDisc c R ((1 + (c + R) ^ 4) * Real.exp (R ^ 2 / 4) * (|c| / Real.sqrt (c ^ 2 - R ^ 2))) {x | |x| ≤ 1} g := by
  obtain ⟨F, h1, h2, h3⟩ := h.small
  --> F : ℂ → ℂ;  h1 : DifferentiableOn ℂ F {x | x.re ≠ 0};  h2 : ∀ (x : ℝ), x ≠ 0 → |x| ≤ 1 → F ↑x = ↑(g x)
  --> h3 : ∀ (x : ℂ), x.re ≠ 0 → ‖F x‖ ≤ (1 + ‖x‖ ^ 4) * (Real.exp (x.im ^ 2 / 4) * (‖x‖ / |x.re|))
  have hc' : R < |c| := hc.trans_le (le_abs_self c)
  refine ⟨F, h1.mono fun z hz => re_ne_zero_of_mem hc' hz, fun z hz => ?_, fun x hx hxc => ?_⟩
  --> z : ℂ;  hz : z ∈ ball (↑c) R
  --> ⊢ ‖F z‖ ≤ (1 + (c + R) ^ 4) * Real.exp (R ^ 2 / 4) * (|c| / √(c ^ 2 - R ^ 2))
  · refine (h3 z (re_ne_zero_of_mem hc' hz)).trans ?_
    --> ⊢ (1 + ‖z‖ ^ 4) * (Real.exp (z.im ^ 2 / 4) * (‖z‖ / |z.re|)) ≤ …
    rw [mul_assoc]
    --> ⊢ … ≤ (1 + (c + R) ^ 4) * (Real.exp (R ^ 2 / 4) * (|c| / √(c ^ 2 - R ^ 2)))
    gcongr (1 + ?_ ^ 4) * (Real.exp (?_ / 4) * ?_)
    --> ⊢ ‖z‖ ≤ c + R
    · simpa [abs_of_pos (hR.trans hc)] using norm_le_of_mem hz
    --> ⊢ z.im ^ 2 ≤ R ^ 2
    · exact im_sq_le_of_mem hz
    --> ⊢ ‖z‖ / |z.re| ≤ |c| / √(c ^ 2 - R ^ 2)
    · exact sec_le_of_mem hc' hz
  --> x : ℝ;  hx : x ∈ {x | |x| ≤ 1};  hxc : |x - c| < R  ⊢ (F ↑x).re = g x
  · rw [h2 x (re_ne_zero_of_mem hc' (ofReal_mem_ball hxc)) hx, Complex.ofReal_re]

lemma Ray.onDisc_far (h : Ray g) (hR : 0 < R) (hc : R < c) :
    OnDisc c R (invBound c R * (1 + 1 / (c - R) ^ 4)) (Set.Ici 1) fun z => g (1 / z) := by
  obtain ⟨F, h1, h2, h3⟩ := h.small
  --> F : ℂ → ℂ;  h1 : DifferentiableOn ℂ F {x | x.re ≠ 0};  h2 : ∀ (x : ℝ), x ≠ 0 → |x| ≤ 1 → F ↑x = ↑(g x)
  --> h3 : ∀ (x : ℂ), x.re ≠ 0 → ‖F x‖ ≤ (1 + ‖x‖ ^ 4) * (Real.exp (x.im ^ 2 / 4) * (‖x‖ / |x.re|))
  have hc' : R < |c| := hc.trans_le (le_abs_self c)
  refine ⟨_, differentiableOn_comp_inv h1 hc', fun z hz => ?_, fun x (hx : 1 ≤ x) _ => ?_⟩
  --> z : ℂ;  hz : z ∈ ball (↑c) R  ⊢ ‖F z⁻¹‖ ≤ invBound c R * (1 + 1 / (c - R) ^ 4)
  · refine (h3 _ (inv_re_ne_zero_of_mem hc' hz)).trans ?_
    --> ⊢ (1 + ‖z⁻¹‖ ^ 4) * (Real.exp (z⁻¹.im ^ 2 / 4) * (‖z⁻¹‖ / |z⁻¹.re|)) ≤ invBound c R * (1 + 1 / (c - R) ^ 4)
    rw [mul_comm (invBound c R)]
    --> ⊢ (1 + ‖z⁻¹‖ ^ 4) * (Real.exp (z⁻¹.im ^ 2 / 4) * (‖z⁻¹‖ / |z⁻¹.re|)) ≤ (1 + 1 / (c - R) ^ 4) * invBound c R
    refine mul_le_mul ?_ (le_invBound hc' hz) (by positivity) (by positivity)
    --> ⊢ 1 + ‖z⁻¹‖ ^ 4 ≤ 1 + 1 / (c - R) ^ 4
    have h4 : c - R ≤ ‖z‖ := by simpa [abs_of_pos (hR.trans hc)] using le_norm_of_mem hz
    have h5 := sub_pos.2 hc
    --> h5 : 0 < c - R
    rw [norm_inv, inv_pow, ← one_div]
    --> ⊢ 1 + 1 / ‖z‖ ^ 4 ≤ 1 + 1 / (c - R) ^ 4
    gcongr
  --> x : ℝ;  hx : 1 ≤ x;  x✝ : |x - c| < R  ⊢ (F (↑x)⁻¹).re = (fun z => g (1 / z)) x
  · have h0 : 0 < x⁻¹ := by positivity
    simp only [← Complex.ofReal_inv, one_div]
    --> ⊢ (F ↑x⁻¹).re = g x⁻¹
    rw [h2 x⁻¹ h0.ne' (by rw [abs_of_pos h0]; exact inv_le_one_of_one_le₀ hx), Complex.ofReal_re]

lemma onDisc_near (h : Nice φ) {s : ℝ} (hs : 1 ≤ s) (hc : R < |c|) :
    OnDisc c R (invBound c R) (Set.Ioo (-1) 1) fun z => φ (1 / z, s * (1 / z) ^ 2) := by
  obtain ⟨F, h1, h2, h3⟩ := h.large s hs
  --> F : ℂ → ℂ;  h1 : DifferentiableOn ℂ F {x | x.re ≠ 0}
  --> h2 : ∀ (x : ℝ), 1 < |x| → F ↑x = ↑(φ (x, s * x ^ 2))
  --> h3 : ∀ (x : ℂ), x.re ≠ 0 → ‖F x‖ ≤ Real.exp (x.im ^ 2 / 4) * (‖x‖ / |x.re|)
  refine ⟨_, differentiableOn_comp_inv h1 hc,
    fun z hz => (h3 _ (inv_re_ne_zero_of_mem hc hz)).trans (le_invBound hc hz), fun x hx hxc => ?_⟩
  --> x : ℝ;  hx : x ∈ Set.Ioo (-1) 1;  hxc : |x - c| < R
  --> ⊢ (F (↑x)⁻¹).re = (fun z => φ (1 / z, s * (1 / z) ^ 2)) x
  have h0 : x ≠ 0 := re_ne_zero_of_mem hc (ofReal_mem_ball hxc)
  simp only [← Complex.ofReal_inv, one_div]
  --> ⊢ (F ↑x⁻¹).re = φ (x⁻¹, s * x⁻¹ ^ 2)
  rw [h2 x⁻¹ (by rw [abs_inv]; exact (one_lt_inv₀ (abs_pos.2 h0)).2 (abs_lt.2 hx)), Complex.ofReal_re]

lemma onDisc_middle (h : Nice φ) {s : ℝ} (hs : 1 ≤ s) : ∃ f, OnDisc (-1 / 64) (3 / 64) 5000 Set.univ f ∧
    ∀ z : ℝ, z ≠ 0 → -1 / 16 < z → z < 1 / 32 → |φ (1 / z, s * (1 / z) ^ 2) - f z| ≤ 2e-24 := by
  obtain ⟨F, h1, h2, h3⟩ := h.huge s hs
  --> F : ℂ → ℂ;  h1 : DifferentiableOn ℂ F (ball (-1 / 64) (3 / 64))
  --> h2 : ∀ (z : ℝ), z ≠ 0 → -1 / 16 < z → z < 1 / 32 → ‖F ↑z - ↑(φ (1 / z, s / z ^ 2))‖ ≤ 2e-24
  --> h3 : ∀ z ∈ ball (-1 / 64) (3 / 64), ‖F z‖ ≤ 5000
  refine ⟨fun z => (F z).re, ⟨F, by push_cast; exact h1, by push_cast; exact h3, fun _ _ _ => rfl⟩,
    fun z h0 ha hb => ?_⟩
  --> z : ℝ;  h0 : z ≠ 0;  ha : -1 / 16 < z;  hb : z < 1 / 32
  --> ⊢ |φ (1 / z, s * (1 / z) ^ 2) - (fun z => (F ↑z).re) z| ≤ 2e-24
  have := (Complex.abs_re_le_norm _).trans (h2 z h0 ha hb)
  --> this : |(F ↑z - ↑(φ (1 / z, s / z ^ 2))).re| ≤ 2e-24
  rwa [abs_sub_comm, one_div_pow, mul_one_div]

lemma onDisc_inner (h : Nice φ) {S : ℝ} (hS : 0 ≤ S) (R : ℝ) :
    OnDisc 0 R ((1 + R ^ 4) * Real.exp (R ^ 2 / 4)) {x | |x| ≤ 1} fun x => φ (x, S) := by
  obtain ⟨F, h1, h2, h3⟩ := h.inner S hS
  --> F : ℂ → ℂ;  h1 : Differentiable ℂ F;  h2 : ∀ (x : ℝ), |x| ≤ 1 → F ↑x = ↑(φ (x, S))
  --> h3 : ∀ (x : ℂ), ‖F x‖ ≤ (1 + ‖x‖ ^ 4) * Real.exp (x.im ^ 2 / 4)
  refine ⟨F, h1.differentiableOn, fun z hz => (h3 z).trans ?_, fun x hx _ => by rw [h2 x hx]; /-> x : ℝ;  hx : x ∈ {x | |x| ≤ 1};  x✝ : |x - 0| < R  ⊢ (↑(φ (x, S))).re = (fun x => φ (x, S)) x -/ rfl⟩
  --> z : ℂ;  hz : z ∈ ball (↑0) R
  --> ⊢ (1 + ‖z‖ ^ 4) * Real.exp (z.im ^ 2 / 4) ≤ (1 + R ^ 4) * Real.exp (R ^ 2 / 4)
  gcongr (1 + ?_ ^ 4) * Real.exp (?_ / 4)
  --> ⊢ ‖z‖ ≤ R
  · simpa using norm_le_of_mem hz
  --> ⊢ z.im ^ 2 ≤ R ^ 2
  · exact im_sq_le_of_mem hz

lemma rho_le_shift {v : ℝ} (h : 16 ≤ v) : rho v ≤ 25e-29 * rho (v - 16) := by
  have h1 : Real.exp (-64) ≤ 25e-29 := by
    have : Real.exp (-64) = Real.exp (-1) ^ 64 := by rw [← Real.exp_nat_mul]; /-> ⊢ Real.exp (-64) = Real.exp (↑64 * -1) -/ norm_num
    rw [this]
    --> ⊢ Real.exp (-1) ^ 64 ≤ 25e-29
    exact (pow_le_pow_left₀ (Real.exp_pos _).le Real.exp_neg_one_lt_d9.le 64).trans (by norm_num)
  rw [rho_eq_mul_exp v, rho_eq_mul_exp (v - 16), mul_left_comm]
  --> ⊢ rho 0 * Real.exp (-v ^ 2 / 4) ≤ rho 0 * (25e-29 * Real.exp (-(v - 16) ^ 2 / 4))
  refine mul_le_mul_of_nonneg_left (le_trans ?_ (mul_le_mul_of_nonneg_right h1 (Real.exp_pos _).le)) (rho_nonneg 0)
  --> ⊢ Real.exp (-v ^ 2 / 4) ≤ Real.exp (-64) * Real.exp (-(v - 16) ^ 2 / 4)
  rw [← Real.exp_add, Real.exp_le_exp]
  --> ⊢ -v ^ 2 / 4 ≤ -64 + -(v - 16) ^ 2 / 4
  linarith

lemma Ray.tail (h : Ray g) {m : ℝ} (hs : MeasurableSet s) (hm : ∀ z ∈ s, z ≤ m - 16 ∨ m + 16 ≤ z) :
    |∫ z in s, rho (m - z) * g (1 / z)| ≤ 1e-27 := by
  have hi := ((integrable_rho_sub (m - 16)).add (integrable_rho_sub (m + 16))).const_mul 5e-28
  --> hi : Integrable (fun x => 5e-28 * ((fun z => rho (m - 16 - z)) + fun z => rho (m + 16 - z)) x) volume
  rw [← integral_indicator hs, ← Real.norm_eq_abs]
  --> ⊢ ‖∫ (x : ℝ), s.indicator (fun z => rho (m - z) * g (1 / z)) x ∂volume‖ ≤ 1e-27
  refine (norm_integral_le_of_norm_le hi (ae_of_all _ fun z => ?_)).trans ?_
  --> z : ℝ
  --> ⊢ ‖s.indicator (fun z => rho (m - z) * g (1 / z)) z‖ ≤ 5e-28 * ((fun z => rho (m - 16 - z)) + fun z => rho (m + 16 - z)) z
  · have h1 := rho_nonneg (m - 16 - z)
    --> h1 : 0 ≤ rho (m - 16 - z)
    have h2 := rho_nonneg (m + 16 - z)
    --> h2 : 0 ≤ rho (m + 16 - z)
    rw [Pi.add_apply]
    --> ⊢ ‖s.indicator (fun z => rho (m - z) * g (1 / z)) z‖ ≤ 5e-28 * (rho (m - 16 - z) + rho (m + 16 - z))
    by_cases hz : z ∈ s
    --> hz : z ∈ s
    · rw [Set.indicator_of_mem hz, norm_mul, Real.norm_of_nonneg (rho_nonneg _)]
      --> ⊢ rho (m - z) * ‖g (1 / z)‖ ≤ 5e-28 * (rho (m - 16 - z) + rho (m + 16 - z))
      refine (mul_le_mul_of_nonneg_left (h.bound _) (rho_nonneg _)).trans ?_
      --> ⊢ rho (m - z) * 2 ≤ 5e-28 * (rho (m - 16 - z) + rho (m + 16 - z))
      rcases hm z hz with h3 | h3
      --> h3 : z ≤ m - 16
      · have := rho_le_shift (v := m - z) (by linarith)
        --> this : rho (m - z) ≤ 25e-29 * rho (m - z - 16)
        rw [sub_right_comm] at this
        --> this : rho (m - z) ≤ 25e-29 * rho (m - 16 - z)
        linarith
      --> h3 : m + 16 ≤ z
      · have := rho_le_shift (v := z - m) (by linarith)
        --> this : rho (z - m) ≤ 25e-29 * rho (z - m - 16)
        rw [sub_sub, rho_sub_comm z, rho_sub_comm z] at this
        --> this : rho (m - z) ≤ 25e-29 * rho (m + 16 - z)
        linarith
    --> hz : z ∉ s
    · rw [Set.indicator_of_notMem hz, norm_zero]
      --> ⊢ 0 ≤ 5e-28 * (rho (m - 16 - z) + rho (m + 16 - z))
      linarith
  --> ⊢ ∫ (x : ℝ), 5e-28 * ((fun z => rho (m - 16 - z)) + fun z => rho (m + 16 - z)) x ≤ 1e-27
  · rw [integral_const_mul, integral_add' (integrable_rho_sub _) (integrable_rho_sub _)]
    --> ⊢ 5e-28 * ((∫ (a : ℝ), rho (m - 16 - a)) + ∫ (a : ℝ), rho (m + 16 - a)) ≤ 1e-27
    norm_num

end

end IPR.Cert

end

section -- Weak.Disc


/-! Quadrature and interpolation errors for bounded holomorphic functions on a disc or a half-plane. -/

namespace IPR

open MeasureTheory Finset Metric Filter Topology

noncomputable section

/-! ### Basic properties of `OnDisc` -/

theorem OnDisc.nonneg {c R B : ℝ} {s : Set ℝ} {f : ℝ → ℝ} (h : OnDisc c R B s f) (hR : 0 < R) : 0 ≤ B := by
  obtain ⟨F, -, hB, -⟩ := h
  --> F : ℂ → ℂ;  hB : ∀ z ∈ ball (↑c) R, ‖F z‖ ≤ B
  exact (norm_nonneg _).trans (hB c (mem_ball_self hR))

theorem OnDisc.mono {c R B B' : ℝ} {s s' : Set ℝ} {f : ℝ → ℝ} (h : OnDisc c R B s f) (hB : B ≤ B')
    (hs : s' ⊆ s) : OnDisc c R B' s' f := by
  obtain ⟨F, hF, hb, he⟩ := h
  --> F : ℂ → ℂ;  hF : DifferentiableOn ℂ F (ball (↑c) R);  hb : ∀ z ∈ ball (↑c) R, ‖F z‖ ≤ B
  --> he : ∀ x ∈ s, |x - c| < R → (F ↑x).re = f x
  exact ⟨F, hF, fun z hz => (hb z hz).trans hB, fun x hx => he x (hs hx)⟩

theorem OnDisc.congr {c R B : ℝ} {s : Set ℝ} {f g : ℝ → ℝ} (h : OnDisc c R B s f)
    (hfg : ∀ x ∈ s, |x - c| < R → f x = g x) : OnDisc c R B s g := by
  obtain ⟨F, hF, hb, he⟩ := h
  --> F : ℂ → ℂ;  hF : DifferentiableOn ℂ F (ball (↑c) R);  hb : ∀ z ∈ ball (↑c) R, ‖F z‖ ≤ B
  --> he : ∀ x ∈ s, |x - c| < R → (F ↑x).re = f x
  exact ⟨F, hF, hb, fun x hx hc => (he x hx hc).trans (hfg x hx hc)⟩

theorem disc_ofReal_mem_ball {c R x : ℝ} : (x : ℂ) ∈ ball (c : ℂ) R ↔ |x - c| < R := by
  rw [mem_ball_iff_norm, ← Complex.ofReal_sub, Complex.norm_real, Real.norm_eq_abs]

theorem disc_abs_div_lt_one {c R x : ℝ} (hR : 0 < R) : |(x - c) / R| < 1 ↔ |x - c| < R := by
  rw [abs_div, abs_of_pos hR, div_lt_one hR]

theorem OnDisc.continuousOn {c R B : ℝ} {s : Set ℝ} {f : ℝ → ℝ} (h : OnDisc c R B s f)
    (hs : ∀ x ∈ s, |x - c| < R) : ContinuousOn f s := by
  obtain ⟨F, hF, -, he⟩ := h
  --> F : ℂ → ℂ;  hF : DifferentiableOn ℂ F (ball (↑c) R);  he : ∀ x ∈ s, |x - c| < R → (F ↑x).re = f x
  have : ContinuousOn (fun x : ℝ => (F x).re) s :=
    Complex.continuous_re.comp_continuousOn
      (hF.continuousOn.comp Complex.continuous_ofReal.continuousOn fun x hx => disc_ofReal_mem_ball.2 (hs x hx))
  exact this.congr fun x hx => (he x hx (hs x hx)).symm

theorem OnDisc.abs_le_bound {c R B x : ℝ} {s : Set ℝ} {f : ℝ → ℝ} (h : OnDisc c R B s f) (hs : x ∈ s)
    (hx : |x - c| < R) : |f x| ≤ B := by
  obtain ⟨F, -, hb, he⟩ := h
  --> F : ℂ → ℂ;  hb : ∀ z ∈ ball (↑c) R, ‖F z‖ ≤ B;  he : ∀ x ∈ s, |x - c| < R → (F ↑x).re = f x
  rw [← he x hs hx]
  --> ⊢ |(F ↑x).re| ≤ B
  exact (Complex.abs_re_le_norm _).trans (hb _ (disc_ofReal_mem_ball.2 hx))

theorem OnDisc.intervalIntegrable {c R B a b : ℝ} {f : ℝ → ℝ} (h : OnDisc c R B (Set.Ioo a b) f)
    (hab : a ≤ b) (hs : ∀ x ∈ Set.Ioo a b, |x - c| < R) : IntervalIntegrable f volume a b := by
  rw [intervalIntegrable_iff_integrableOn_Ioo_of_le hab]
  --> ⊢ IntegrableOn f (Set.Ioo a b) volume
  refine Integrable.of_bound ((h.continuousOn hs).aestronglyMeasurable measurableSet_Ioo) B ?_
  --> ⊢ ∀ᵐ (x : ℝ) ∂volume.restrict (Set.Ioo a b), ‖f x‖ ≤ B
  filter_upwards [ae_restrict_mem measurableSet_Ioo] with x hx
  --> x : ℝ;  hx : x ∈ Set.Ioo a b
  exact h.abs_le_bound hx (hs x hx)

/-- Rescaling to the unit disc. -/
theorem OnDisc.unit {c R B : ℝ} {s : Set ℝ} {f : ℝ → ℝ} (h : OnDisc c R B s f) (hR : 0 < R) :
    ∃ F : ℂ → ℂ, DifferentiableOn ℂ F (ball 0 1) ∧ (∀ z ∈ ball (0 : ℂ) 1, ‖F z‖ ≤ B) ∧
      ∀ x ∈ s, |x - c| < R → (F ((x - c) / R : ℝ)).re = f x := by
  obtain ⟨F, hF, hb, he⟩ := h
  --> F : ℂ → ℂ;  hF : DifferentiableOn ℂ F (ball (↑c) R);  hb : ∀ z ∈ ball (↑c) R, ‖F z‖ ≤ B
  --> he : ∀ x ∈ s, |x - c| < R → (F ↑x).re = f x
  have hm : Set.MapsTo (fun z : ℂ => c + R * z) (ball 0 1) (ball c R) := fun z hz => by
    --> z : ℂ;  hz : z ∈ ball 0 1  ⊢ (fun z => ↑c + ↑R * z) z ∈ ball (↑c) R
    rw [mem_ball_zero_iff] at hz
    --> hz : ‖z‖ < 1
    rw [mem_ball_iff_norm, add_sub_cancel_left, norm_mul, Complex.norm_of_nonneg hR.le]
    --> ⊢ R * ‖z‖ < R
    nlinarith
  refine ⟨fun z => F (c + R * z), hF.comp (by fun_prop) hm, fun z hz => hb _ (hm hz), fun x hx hc => ?_⟩
  --> x : ℝ;  hx : x ∈ s;  hc : |x - c| < R  ⊢ ((fun z => F (↑c + ↑R * z)) ↑((x - c) / R)).re = f x
  have hR' : (R : ℂ) ≠ 0 := by exact_mod_cast hR.ne'
  have : (c : ℂ) + R * ((x - c) / R : ℝ) = x := by push_cast; field_simp; /-> ⊢ ↑c + (↑x - ↑c) = ↑x -/ ring
  simp only [this]
  --> ⊢ (F ↑x).re = f x
  exact he x hx hc

/-! ### Quadrature -/

theorem disc_norm_iteratedDeriv_le {B : ℝ} {F : ℂ → ℂ} (hF : DifferentiableOn ℂ F (ball 0 1))
    (hB : ∀ z ∈ ball (0 : ℂ) 1, ‖F z‖ ≤ B) (n : ℕ) : ‖iteratedDeriv n F 0‖ ≤ n.factorial * B := by
  have hc : ContinuousAt (fun r : ℝ => n.factorial * B / r ^ n) 1 := by fun_prop (disch := simp)
  have ht := hc.tendsto.mono_left (nhdsWithin_le_nhds (s := Set.Iio 1))
  --> ht : Tendsto (fun r => ↑n.factorial * B / r ^ n) (𝓝[<] 1) (𝓝 (↑n.factorial * B / 1 ^ n))
  rw [one_pow, div_one] at ht
  --> ht : Tendsto (fun r => ↑n.factorial * B / r ^ n) (𝓝[<] 1) (𝓝 (↑n.factorial * B))
  refine ge_of_tendsto ht ?_
  --> ⊢ ∀ᶠ (c : ℝ) in 𝓝[<] 1, ‖iteratedDeriv n F 0‖ ≤ ↑n.factorial * B / c ^ n
  filter_upwards [Ioo_mem_nhdsLT zero_lt_one] with r hr
  --> r : ℝ;  hr : r ∈ Set.Ioo 0 1  ⊢ ‖iteratedDeriv n F 0‖ ≤ ↑n.factorial * B / r ^ n
  exact Complex.norm_iteratedDeriv_le_of_forall_mem_sphere_norm_le n hr.1
    (hF.diffContOnCl_ball (closedBall_subset_ball hr.2)) fun z hz => hB z (sphere_subset_ball hr.2 hz)

/-- The Taylor series, with Cauchy's bound on its coefficients. -/
theorem OnDisc.series {c R B : ℝ} {s : Set ℝ} {f : ℝ → ℝ} (h : OnDisc c R B s f) (hR : 0 < R) :
    ∃ α : ℕ → ℝ, (∀ n, |α n| ≤ B) ∧
      ∀ x ∈ s, |x - c| < R → HasSum (fun n => α n * ((x - c) / R) ^ n) (f x) := by
  obtain ⟨F, hF, hb, he⟩ := h.unit hR
  --> F : ℂ → ℂ;  hF : DifferentiableOn ℂ F (ball 0 1);  hb : ∀ z ∈ ball 0 1, ‖F z‖ ≤ B
  --> he : ∀ x ∈ s, |x - c| < R → (F ↑((x - c) / R)).re = f x
  refine ⟨fun n => (iteratedDeriv n F 0 / n.factorial).re, fun n => ?_, fun x hx hc => ?_⟩
  --> n : ℕ  ⊢ |(fun n => (iteratedDeriv n F 0 / ↑n.factorial).re) n| ≤ B
  · refine (Complex.abs_re_le_norm _).trans ?_
    --> ⊢ ‖iteratedDeriv n F 0 / ↑n.factorial‖ ≤ B
    rw [norm_div, Complex.norm_natCast, div_le_iff₀' (by positivity)]
    --> ⊢ ‖iteratedDeriv n F 0‖ ≤ ↑n.factorial * B
    exact disc_norm_iteratedDeriv_le hF hb n
  --> x : ℝ;  hx : x ∈ s;  hc : |x - c| < R
  --> ⊢ HasSum (fun n => (fun n => (iteratedDeriv n F 0 / ↑n.factorial).re) n * ((x - c) / R) ^ n) (f x)
  · rw [← he x hx hc]
    --> ⊢ HasSum … (F ↑((x - c) / R)).re
    have hu := (disc_abs_div_lt_one hR).2 hc
    --> hu : |(x - c) / R| < 1
    generalize (x - c) / R = u at hu
    --> u : ℝ;  hu : |u| < 1
    --> ⊢ HasSum (fun n => (fun n => (iteratedDeriv n F 0 / ↑n.factorial).re) n * u ^ n) (F ↑u).re
    have := Complex.hasSum_re (Complex.hasSum_taylorSeries_on_ball hF (z := u) (by simpa using hu))
    --> this : HasSum (fun x => ((↑x.factorial)⁻¹ • (↑u - 0) ^ x • iteratedDeriv x F 0).re) (F ↑u).re
    refine this.congr_fun fun n => ?_
    --> n : ℕ  ⊢ … = ((↑n.factorial)⁻¹ • (↑u - 0) ^ n • iteratedDeriv n F 0).re
    rw [← Complex.re_mul_ofReal]
    --> ⊢ (iteratedDeriv n F 0 / ↑n.factorial * ↑(u ^ n)).re = …
    congr 1
    --> ⊢ iteratedDeriv n F 0 / ↑n.factorial * ↑(u ^ n) = (↑n.factorial)⁻¹ • (↑u - 0) ^ n • iteratedDeriv n F 0
    simp only [sub_zero, smul_eq_mul, Complex.ofReal_pow]
    --> ⊢ iteratedDeriv n F 0 / ↑n.factorial * ↑u ^ n = (↑n.factorial)⁻¹ * (↑u ^ n * iteratedDeriv n F 0)
    ring

theorem disc_series_tail {B u r y : ℝ} {α : ℕ → ℝ} (hα : ∀ n, |α n| ≤ B) (hu : |u| ≤ r) (hr : r < 1)
    (h : HasSum (fun n => α n * u ^ n) y) (n₀ : ℕ) :
    |y - ∑ n ∈ range n₀, α n * u ^ n| ≤ B * r ^ n₀ / (1 - r) := by
  rw [abs_sub_comm]
  --> ⊢ |∑ n ∈ range n₀, α n * u ^ n - y| ≤ B * r ^ n₀ / (1 - r)
  refine norm_sub_le_of_geometric_bound_of_hasSum hr (fun n => ?_) h n₀
  --> n : ℕ  ⊢ ‖α n * u ^ n‖ ≤ B * r ^ n
  have hB : 0 ≤ B := (abs_nonneg _).trans (hα 0)
  rw [Real.norm_eq_abs, abs_mul, abs_pow]
  --> ⊢ |α n| * |u| ^ n ≤ B * r ^ n
  gcongr
  --> ⊢ |α n| ≤ B
  exact hα n

theorem disc_integral_pow {c R : ℝ} (hR : 0 < R) (a b : ℝ) (n : ℕ) :
    ∫ x in a..b, ((x - c) / R) ^ n = R * (((b - c) / R) ^ (n + 1) - ((a - c) / R) ^ (n + 1)) / (n + 1) := by
  rw [intervalIntegral.integral_comp_sub_right (fun x => (x / R) ^ n),
    intervalIntegral.integral_comp_div (fun x => x ^ n) hR.ne', integral_pow, smul_eq_mul, mul_div_assoc]

/-- The quadrature error of a uniformly small function. -/
theorem disc_quadrature_of_le {a b ε : ℝ} {g : ℝ → ℝ} (hab : a ≤ b) (hg : ∀ x ∈ Set.Ioo a b, |g x| ≤ ε)
    (N : ℕ) (z w : ℕ → ℝ) (hz : ∀ t < N, a < z t ∧ z t < b) :
    |(∫ x in a..b, g x) - ∑ t ∈ range N, w t * g (z t)| ≤ (b - a + ∑ t ∈ range N, |w t|) * ε := by
  rw [add_mul, sum_mul]
  --> ⊢ |(∫ (x : ℝ) in a..b, g x) - ∑ t ∈ range N, w t * g (z t)| ≤ (b - a) * ε + ∑ i ∈ range N, |w i| * ε
  refine (abs_sub _ _).trans (add_le_add ?_ ((abs_sum_le_sum_abs _ _).trans (sum_le_sum fun t ht => ?_)))
  --> ⊢ |∫ (x : ℝ) in a..b, g x| ≤ (b - a) * ε
  · rw [intervalIntegral.integral_of_le hab, integral_Ioc_eq_integral_Ioo, mul_comm,
      ← Real.volume_real_Ioo_of_le hab]
    --> ⊢ |∫ (t : ℝ) in Set.Ioo a b, g t ∂volume| ≤ ε * volume.real (Set.Ioo a b)
    exact norm_setIntegral_le_of_norm_le_const (f := g) measure_Ioo_lt_top hg
  --> t : ℕ;  ht : t ∈ range N  ⊢ |w t * g (z t)| ≤ |w t| * ε
  · rw [abs_mul]
    --> ⊢ |w t| * |g (z t)| ≤ |w t| * ε
    exact mul_le_mul_of_nonneg_left (hg _ (hz t (mem_range.1 ht))) (abs_nonneg _)

theorem OnDisc.quadrature {c R B a b r : ℝ} {f : ℝ → ℝ} (h : OnDisc c R B (Set.Ioo a b) f) (hR : 0 < R)
    (hab : a < b) (ha : |(a - c) / R| ≤ r) (hb : |(b - c) / R| ≤ r) (hr : r < 1) (N n₀ : ℕ) (z w : ℕ → ℝ)
    (hz : ∀ t < N, a < z t ∧ z t < b) :
    |(∫ x in a..b, f x) - ∑ t ∈ range N, w t * f (z t)| ≤
      B * (∑ n ∈ range n₀, |R * (((b - c) / R) ^ (n + 1) - ((a - c) / R) ^ (n + 1)) / (n + 1) -
          ∑ t ∈ range N, w t * ((z t - c) / R) ^ n| + (b - a + ∑ t ∈ range N, |w t|) * r ^ n₀ / (1 - r)) := by
  have hu : ∀ x ∈ Set.Ioo a b, |(x - c) / R| ≤ r := fun x ⟨h1, h2⟩ =>
    (abs_le_max_abs_abs (a := (a - c) / R) (c := (b - c) / R) (by gcongr) (by gcongr)).trans (max_le ha hb)
  have hs : ∀ x ∈ Set.Ioo a b, |x - c| < R := fun x hx => (disc_abs_div_lt_one hR).1 ((hu x hx).trans_lt hr)
  obtain ⟨α, hα, hsum⟩ := h.series hR
  --> α : ℕ → ℝ;  hα : ∀ (n : ℕ), |α n| ≤ B
  --> hsum : ∀ x ∈ Set.Ioo a b, |x - c| < R → HasSum (fun n => α n * ((x - c) / R) ^ n) (f x)
  have h1 := disc_quadrature_of_le hab.le
    (fun x hx => disc_series_tail hα (hu x hx) hr (hsum x hx (hs x hx)) n₀) N z w hz
  --> h1 : |(∫ (x : ℝ) in a..b, f x - ∑ n ∈ range n₀, α n * ((x - c) / R) ^ n) - ∑ t ∈ range N, w t * (f (z t) - ∑ n ∈ range n₀, α n * ((z t - c) / R) ^ n)| ≤ (b - a + ∑ t ∈ range N, |w t|) * (B * r ^ n₀ / (1 - r))
  rw [intervalIntegral.integral_sub (h.intervalIntegrable hab.le hs)
    (Continuous.intervalIntegrable (by fun_prop) _ _),
    intervalIntegral.integral_finsetSum fun n _ => Continuous.intervalIntegrable (by fun_prop) _ _] at h1
  --> h1 : |((∫ (x : ℝ) in a..b, f x) - ∑ i ∈ range n₀, ∫ (x : ℝ) in a..b, α i * ((x - c) / R) ^ i) - …| ≤ …
  simp only [← disc_integral_pow hR]
  --> ⊢ … ≤ B * (∑ x ∈ range n₀, |(∫ (x_1 : ℝ) in a..b, ((x_1 - c) / R) ^ x) - ∑ t ∈ range N, w t * ((z t - c) / R) ^ x| + …)
  simp only [intervalIntegral.integral_const_mul, mul_sub, sum_sub_distrib] at h1
  --> h1 : |((∫ (x : ℝ) in a..b, f x) - ∑ x ∈ range n₀, α x * ∫ (x_1 : ℝ) in a..b, ((x_1 - c) / R) ^ x) - (∑ x ∈ range N, w x * f (z x) - ∑ x ∈ range N, w x * ∑ n ∈ range n₀, α n * ((z x - c) / R) ^ n)| ≤ …
  have h2 : |∑ n ∈ range n₀, α n * ((∫ x in a..b, ((x - c) / R) ^ n) - ∑ t ∈ range N, w t * ((z t - c) / R) ^ n)| ≤
      B * ∑ n ∈ range n₀, |(∫ x in a..b, ((x - c) / R) ^ n) - ∑ t ∈ range N, w t * ((z t - c) / R) ^ n| := by
    rw [mul_sum]
    --> ⊢ … ≤ ∑ i ∈ range n₀, B * |(∫ (x : ℝ) in a..b, ((x - c) / R) ^ i) - ∑ t ∈ range N, w t * ((z t - c) / R) ^ i|
    refine (abs_sum_le_sum_abs _ _).trans (sum_le_sum fun n _ => ?_)
    --> n : ℕ;  x✝ : n ∈ range n₀
    --> ⊢ |…| ≤ B * |(∫ (x : ℝ) in a..b, ((x - c) / R) ^ n) - ∑ t ∈ range N, w t * ((z t - c) / R) ^ n|
    rw [abs_mul]
    --> ⊢ |α n| * … ≤ B * |(∫ (x : ℝ) in a..b, ((x - c) / R) ^ n) - ∑ t ∈ range N, w t * ((z t - c) / R) ^ n|
    exact mul_le_mul_of_nonneg_right (hα n) (abs_nonneg _)
  have h3 : ∑ n ∈ range n₀, α n * ∑ t ∈ range N, w t * ((z t - c) / R) ^ n =
      ∑ t ∈ range N, w t * ∑ n ∈ range n₀, α n * ((z t - c) / R) ^ n := by
    simp only [mul_sum]
    --> ⊢ ∑ x ∈ range n₀, ∑ i ∈ range N, α x * (w i * ((z i - c) / R) ^ x) = ∑ x ∈ range N, ∑ i ∈ range n₀, w x * (α i * ((z x - c) / R) ^ i)
    rw [sum_comm]
    --> ⊢ ∑ y ∈ range N, ∑ x ∈ range n₀, α x * (w y * ((z y - c) / R) ^ x) = …
    exact sum_congr rfl fun t _ => sum_congr rfl fun n _ => by ring
  simp only [mul_sub, sum_sub_distrib, h3] at h2
  --> h2 : |(∑ x ∈ range n₀, α x * ∫ (x_1 : ℝ) in a..b, ((x_1 - c) / R) ^ x) - ∑ t ∈ range N, w t * ∑ n ∈ range n₀, α n * ((z t - c) / R) ^ n| ≤ …
  have h4 := (abs_add_le _ _).trans (add_le_add h2 h1)
  refine le_trans (le_of_eq ?_) (h4.trans (le_of_eq (by ring)))
  --> ⊢ … = |(∑ x ∈ range n₀, α x * ∫ (x_1 : ℝ) in a..b, ((x_1 - c) / R) ^ x) - ∑ t ∈ range N, w t * ∑ n ∈ range n₀, α n * ((z t - c) / R) ^ n + (((∫ (x : ℝ) in a..b, f x) - ∑ x ∈ range n₀, α x * ∫ (x_1 : ℝ) in a..b, ((x_1 - c) / R) ^ x) - (∑ x ∈ range N, w x * f (z x) - ∑ x ∈ range N, w x * ∑ n ∈ range n₀, α n * ((z x - c) / R) ^ n))|
  congr 1
  --> ⊢ (∫ (x : ℝ) in a..b, f x) - ∑ t ∈ range N, w t * f (z t) = (∑ x ∈ range n₀, α x * ∫ (x_1 : ℝ) in a..b, ((x_1 - c) / R) ^ x) - ∑ t ∈ range N, w t * ∑ n ∈ range n₀, α n * ((z t - c) / R) ^ n + (((∫ (x : ℝ) in a..b, f x) - ∑ x ∈ range n₀, α x * ∫ (x_1 : ℝ) in a..b, ((x_1 - c) / R) ^ x) - (∑ x ∈ range N, w x * f (z x) - ∑ x ∈ range N, w x * ∑ n ∈ range n₀, α n * ((z x - c) / R) ^ n))
  ring

/-! ### Partial fractions -/

open Polynomial in
theorem disc_partial_fractions {K : Type} [Field K] {N : ℕ} {p : ℕ → K} (hp : Set.InjOn p (range N))
    {Q : K[X]} (hQ : Q.natDegree ≤ N) {z : K} (hz : ∀ a ∈ range N, z ≠ p a) :
    Q.eval z / ∏ b ∈ range N, (z - p b) = Q.coeff N +
      ∑ a ∈ range N, Q.eval (p a) / (∏ b ∈ range N, if b = a then 1 else p a - p b) / (z - p a) := by
  have : Nontrivial K := Field.toNontrivial -- Instance search goes via regular local rings, which replay slowly.
  have hn : (Lagrange.nodal (range N) p).natDegree = N := by simp
  have hd : (Q - C (Q.coeff N) * Lagrange.nodal (range N) p).degree < #(range N) := by
    rw [card_range, degree_lt_iff_coeff_zero]
    --> ⊢ ∀ (m : ℕ), N ≤ m → (Q - C (Q.coeff N) * Lagrange.nodal (range N) p).coeff m = 0
    intro m hm
    --> m : ℕ;  hm : N ≤ m
    rw [coeff_sub, coeff_C_mul]
    --> ⊢ Q.coeff m - Q.coeff N * (Lagrange.nodal (range N) p).coeff m = 0
    rcases hm.eq_or_lt with rfl | hm
    --> hm : N ≤ N  ⊢ Q.coeff N - Q.coeff N * (Lagrange.nodal (range N) p).coeff N = 0
    · have := (Lagrange.nodal_monic (s := range N) (v := p)).coeff_natDegree
      --> this : (Lagrange.nodal (range N) p).coeff (Lagrange.nodal (range N) p).natDegree = 1
      rw [hn] at this
      --> this : (Lagrange.nodal (range N) p).coeff N = 1
      rw [this, mul_one, sub_self]
    --> hm : N < m
    · rw [coeff_eq_zero_of_natDegree_lt (hQ.trans_lt hm), coeff_eq_zero_of_natDegree_lt (hn.trans_lt hm),
        mul_zero, sub_zero]
  have h := congrArg (eval z) (Lagrange.eq_interpolate_of_eval_eq (fun a => Q.eval (p a)) hp hd
    fun a ha => by simp [Lagrange.eval_nodal_at_node ha])
  --> h : eval z (Q - C (Q.coeff N) * Lagrange.nodal (range N) p) = eval z ((Lagrange.interpolate (range N) p) fun a => eval (p a) Q)
  have h0 := Lagrange.eval_nodal_not_at_node hz
  --> h0 : eval z (Lagrange.nodal (range N) p) ≠ 0
  rw [Lagrange.eval_interpolate_not_at_node _ hz, eval_sub, eval_mul, eval_C, sub_eq_iff_eq_add', mul_comm,
    ← mul_add] at h
  --> h : eval z Q = eval z (Lagrange.nodal (range N) p) * (Q.coeff N + ∑ i ∈ range N, Lagrange.nodalWeight (range N) p i * (z - p i)⁻¹ * eval (p i) Q)
  rw [h, ← Lagrange.eval_nodal, mul_div_cancel_left₀ _ h0]
  --> ⊢ Q.coeff N + ∑ i ∈ range N, Lagrange.nodalWeight (range N) p i * (z - p i)⁻¹ * eval (p i) Q = …
  refine congrArg _ (sum_congr rfl fun a ha => ?_)
  --> a : ℕ;  ha : a ∈ range N  ⊢ Lagrange.nodalWeight (range N) p a * (z - p a)⁻¹ * eval (p a) Q = …
  have : (∏ b ∈ range N, if b = a then 1 else p a - p b) = ∏ b ∈ (range N).erase a, (p a - p b) := by
    rw [← mul_prod_erase _ _ ha, if_pos rfl, one_mul]
    --> ⊢ (∏ x ∈ (range N).erase a, if x = a then 1 else p a - p x) = ∏ b ∈ (range N).erase a, (p a - p b)
    exact prod_congr rfl fun b hb => if_neg (ne_of_mem_erase hb)
  rw [this, Lagrange.nodalWeight, prod_inv_distrib]
  --> ⊢ (∏ x ∈ (range N).erase a, (p a - p x))⁻¹ * (z - p a)⁻¹ * eval (p a) Q = (eval (p a) Q / ∏ b ∈ (range N).erase a, (p a - p b)) / (z - p a)
  ring

theorem disc_injOn {N : ℕ} {p : ℕ → ℝ} (hp : ∀ a < N, ∀ b < a, p b < p a) :
    Set.InjOn (fun a => (p a : ℂ)) (range N) := by
  have : StrictMonoOn p (range N) := fun b _ a ha hba => hp a (by simpa using ha) b hba
  exact Complex.ofReal_injective.comp_injOn this.injOn

/-! ### Interpolation on a half-plane -/

theorem disc_halfPlane_fractions {N : ℕ} {p : ℕ → ℂ} (hp : Set.InjOn p (range N)) {z : ℂ}
    (hz : ∀ a ∈ range N, z ≠ p a) :
    ∏ b ∈ range N, (z + p b) / (z - p b) =
      1 + ∑ a ∈ range N, (∏ b ∈ range N, (p a + p b) / if b = a then 1 else p a - p b) / (z - p a) := by
  have h := disc_partial_fractions hp (Q := Lagrange.nodal (range N) fun b => -p b) (by simp) hz
  --> h : Polynomial.eval z (Lagrange.nodal (range N) fun b => -p b) / ∏ b ∈ range N, (z - p b) = (Lagrange.nodal (range N) fun b => -p b).coeff N + ∑ a ∈ range N, (Polynomial.eval (p a) (Lagrange.nodal (range N) fun b => -p b) / ∏ b ∈ range N, if b = a then 1 else p a - p b) / (z - p a)
  have h1 := (Lagrange.nodal_monic (s := range N) (v := fun b => -p b)).coeff_natDegree
  --> h1 : (Lagrange.nodal (range N) fun b => -p b).coeff (Lagrange.nodal (range N) fun b => -p b).natDegree = 1
  rw [Lagrange.natDegree_nodal, card_range] at h1
  --> h1 : (Lagrange.nodal (range N) fun b => -p b).coeff N = 1
  simpa only [h1, Lagrange.eval_nodal, sub_neg_eq_add, prod_div_distrib] using h

open Complex in
theorem disc_halfPlane_complex {w : ℝ} (hw : 0 < w) (α : ℝ) (N : ℕ) (p : ℕ → ℝ)
    (hp : ∀ a < N, 0 < p a ∧ w ≠ p a ∧ ∀ b < a, p b < p a) :
    ‖(∏ b ∈ range N, ((w : ℂ) + p b) / (w - p b)) * (1 + α * w * I)⁻¹ -
      ∑ a ∈ range N, (∏ b ∈ range N, ((p a : ℂ) + p b) / if b = a then 1 else (p a : ℂ) - p b) / (w - p a) *
        (1 + α * p a * I)⁻¹‖ ≤ 1 := by
  have hi := disc_injOn fun a ha => (hp a ha).2.2
  --> hi : Set.InjOn (fun a => ↑(p a)) ↑(range N)
  have hwp : ∀ a ∈ range N, (w : ℂ) ≠ p a := fun a ha => by exact_mod_cast (hp a (mem_range.1 ha)).2.1
  rw [disc_halfPlane_fractions hi hwp]
  --> ⊢ ‖(1 + ∑ a ∈ range N, …) * (1 + ↑α * ↑w * I)⁻¹ - ∑ a ∈ range N, (∏ b ∈ range N, (↑(p a) + ↑(p b)) / if b = a then 1 else ↑(p a) - ↑(p b)) / (↑w - ↑(p a)) * (1 + ↑α * ↑(p a) * I)⁻¹‖ ≤ 1
  rcases eq_or_ne α 0 with rfl | hα
  --> ⊢ ‖… * (1 + ↑0 * ↑w * I)⁻¹ - ∑ a ∈ range N, … * (1 + ↑0 * ↑(p a) * I)⁻¹‖ ≤ 1
  · simp
  --> hα : α ≠ 0
  have hne : ∀ x : ℝ, 1 ≤ ‖1 + α * x * I‖ := fun x => le_trans (by simp) (re_le_norm _)
  have hne' : ∀ x : ℝ, 1 + α * x * I ≠ 0 := fun x => norm_pos_iff.1 (zero_lt_one.trans_le (hne x))
  obtain ⟨z, hz0, hz⟩ : ∃ z : ℂ, z.re = 0 ∧ ∀ x : ℝ, 1 + α * x * I = -(α * I) * (z - x) := by
    refine ⟨(α⁻¹ : ℝ) * I, by simp, fun x => ?_⟩
    --> x : ℝ  ⊢ 1 + ↑α * ↑x * I = -(↑α * I) * (↑α⁻¹ * I - ↑x)
    have : (α : ℂ) * (α⁻¹ : ℝ) = 1 := by exact_mod_cast mul_inv_cancel₀ hα
    linear_combination I * I * this + I_mul_I
  have hzx : ∀ x : ℝ, z - x ≠ 0 := fun x => right_ne_zero_of_mul (hz x ▸ hne' x)
  have h1 : ‖∏ b ∈ range N, (z + p b) / (z - p b)‖ = 1 := by
    rw [norm_prod]
    --> ⊢ ∏ b ∈ range N, ‖(z + ↑(p b)) / (z - ↑(p b))‖ = 1
    refine prod_eq_one fun b _ => ?_
    --> b : ℕ;  x✝ : b ∈ range N
    rw [norm_div, div_eq_one_iff_eq (norm_ne_zero_iff.2 (hzx _))]
    --> ⊢ ‖z + ↑(p b)‖ = ‖z - ↑(p b)‖
    simp [norm_eq_sqrt_sq_add_sq, hz0]
  have h2 : ‖(∏ b ∈ range N, (z + p b) / (z - p b)) * (1 + α * w * I)⁻¹‖ ≤ 1 := by
    rw [norm_mul, h1, one_mul, norm_inv]
    --> ⊢ ‖1 + ↑α * ↑w * I‖⁻¹ ≤ 1
    exact inv_le_one_of_one_le₀ (hne w)
  refine le_trans (le_of_eq (congrArg _ ?_)) h2
  --> ⊢ … = (∏ b ∈ range N, (z + ↑(p b)) / (z - ↑(p b))) * (1 + ↑α * ↑w * I)⁻¹
  rw [disc_halfPlane_fractions hi fun a _ => sub_ne_zero.1 (hzx (p a)), add_mul, add_mul, add_sub_assoc,
    sum_mul, sum_mul, ← sum_sub_distrib]
  refine congrArg _ (sum_congr rfl fun a ha => ?_)
  --> a : ℕ;  ha : a ∈ range N
  --> ⊢ … * (1 + ↑α * ↑w * I)⁻¹ - … = (∏ b ∈ range N, (↑(p a) + ↑(p b)) / if b = a then 1 else ↑(p a) - ↑(p b)) / (z - ↑(p a)) * (1 + ↑α * ↑w * I)⁻¹
  have h3 := sub_ne_zero.2 (hwp a ha)
  --> h3 : ↑w - ↑(p a) ≠ 0
  have h4 := hzx w
  --> h4 : z - ↑w ≠ 0
  have h5 := hzx (p a)
  --> h5 : z - ↑(p a) ≠ 0
  have h6 : (α : ℂ) ≠ 0 := by exact_mod_cast hα
  rw [hz, hz]
  --> ⊢ … * (-(↑α * I) * (z - ↑w))⁻¹ - … * (-(↑α * I) * (z - ↑(p a)))⁻¹ = … * (-(↑α * I) * (z - ↑w))⁻¹
  generalize (∏ b ∈ range N, ((p a : ℂ) + p b) / if b = a then 1 else (p a : ℂ) - p b) = C
  --> C : ℂ
  --> ⊢ C / (↑w - ↑(p a)) * (-(↑α * I) * (z - ↑w))⁻¹ - C / (↑w - ↑(p a)) * (-(↑α * I) * (z - ↑(p a)))⁻¹ = C / (z - ↑(p a)) * (-(↑α * I) * (z - ↑w))⁻¹
  field_simp
  --> ⊢ C * (-(z - ↑(p a)) - -(z - ↑w)) = -(C * (↑w - ↑(p a)))
  ring

theorem disc_halfPlane_real {w : ℝ} (hw : 0 < w) (α : ℝ) (N : ℕ) (p : ℕ → ℝ)
    (hp : ∀ a < N, 0 < p a ∧ w ≠ p a ∧ ∀ b < a, p b < p a) :
    |(∏ b ∈ range N, (w + p b) / (w - p b)) * (1 + α ^ 2 * w ^ 2)⁻¹ -
      ∑ a ∈ range N, (∏ b ∈ range N, (p a + p b) / if b = a then 1 else p a - p b) / (w - p a) *
        (1 + α ^ 2 * p a ^ 2)⁻¹| ≤ 1 := by
  have hre : ∀ x : ℝ, (1 + α ^ 2 * x ^ 2)⁻¹ = ((1 + α * x * Complex.I)⁻¹).re := fun x => by
    --> x : ℝ  ⊢ (1 + α ^ 2 * x ^ 2)⁻¹ = (1 + ↑α * ↑x * Complex.I)⁻¹.re
    simp [Complex.normSq_apply]
    --> ⊢ α ^ 2 * x ^ 2 = α * x * (α * x)
    ring
  simp only [hre, ← Complex.re_ofReal_mul, ← Complex.re_sum, ← Complex.sub_re]
  --> ⊢ |(↑… * (1 + ↑α * ↑w * Complex.I)⁻¹ - ∑ i ∈ range N, ↑((∏ b ∈ range N, (p i + p b) / if b = i then 1 else p i - p b) / (w - p i)) * (1 + ↑α * ↑(p i) * Complex.I)⁻¹).re| ≤ 1
  refine (Complex.abs_re_le_norm _).trans ?_
  --> ⊢ ‖↑(∏ b ∈ range N, (w + p b) / (w - p b)) * (1 + ↑α * ↑w * Complex.I)⁻¹ - ∑ i ∈ range N, ↑((∏ b ∈ range N, (p i + p b) / if b = i then 1 else p i - p b) / (w - p i)) * (1 + ↑α * ↑(p i) * Complex.I)⁻¹‖ ≤ 1
  push_cast [apply_ite Complex.ofReal]
  --> ⊢ ‖(∏ x ∈ range N, (↑w + ↑(p x)) / (↑w - ↑(p x))) * (1 + ↑α * ↑w * Complex.I)⁻¹ - ∑ x ∈ range N, (∏ x_1 ∈ range N, (↑(p x) + ↑(p x_1)) / if x_1 = x then 1 else ↑(p x) - ↑(p x_1)) / (↑w - ↑(p x)) * (1 + ↑α * ↑(p x) * Complex.I)⁻¹‖ ≤ 1
  exact disc_halfPlane_complex hw α N p hp

theorem halfPlane_interpolation {w t : ℝ} (hw : 0 < w) (h0 : 0 ≤ t) (h1 : t ≤ 1) (N : ℕ) (p : ℕ → ℝ)
    (hp : ∀ a < N, 0 < p a ∧ w ≠ p a ∧ ∀ b < a, p b < p a) :
    |1 / (1 + t * (w ^ 2 - 3 / 4)) - ∑ a ∈ range N, (∏ b ∈ range N, (w - p b) / (w + p b)) *
        (∏ b ∈ range N, (p a + p b) / if b = a then 1 else p a - p b) / (w - p a) *
          (1 / (1 + t * (p a ^ 2 - 3 / 4)))| ≤
      4 * |∏ b ∈ range N, (w - p b) / (w + p b)| := by
  have hk : 0 < 1 - 3 / 4 * t := by linarith
  have h := disc_halfPlane_real hw (Real.sqrt (t / (1 - 3 / 4 * t))) N p hp
  --> h : |(∏ b ∈ range N, (w + p b) / (w - p b)) * (1 + √(t / (1 - 3 / 4 * t)) ^ 2 * w ^ 2)⁻¹ - ∑ a ∈ range N, (∏ b ∈ range N, (p a + p b) / if b = a then 1 else p a - p b) / (w - p a) * (1 + √(t / (1 - 3 / 4 * t)) ^ 2 * p a ^ 2)⁻¹| ≤ 1
  rw [Real.sq_sqrt (by positivity)] at h
  --> h : |… * (1 + t / (1 - 3 / 4 * t) * w ^ 2)⁻¹ - ∑ a ∈ range N, … * (1 + t / (1 - 3 / 4 * t) * p a ^ 2)⁻¹| ≤ 1
  have he : ∀ x : ℝ, 1 / (1 + t * (x ^ 2 - 3 / 4)) = (1 - 3 / 4 * t)⁻¹ * (1 + t / (1 - 3 / 4 * t) * x ^ 2)⁻¹ :=
    fun x => by
      --> x : ℝ  ⊢ 1 / (1 + t * (x ^ 2 - 3 / 4)) = (1 - 3 / 4 * t)⁻¹ * (1 + t / (1 - 3 / 4 * t) * x ^ 2)⁻¹
      rw [one_div, ← mul_inv, mul_add, ← mul_assoc, mul_div_cancel₀ _ hk.ne']
      --> ⊢ (1 + t * (x ^ 2 - 3 / 4))⁻¹ = ((1 - 3 / 4 * t) * 1 + t * x ^ 2)⁻¹
      ring
  have hB : (∏ b ∈ range N, (w - p b) / (w + p b)) * ∏ b ∈ range N, (w + p b) / (w - p b) = 1 := by
    rw [← prod_mul_distrib]
    --> ⊢ ∏ x ∈ range N, (w - p x) / (w + p x) * ((w + p x) / (w - p x)) = 1
    refine prod_eq_one fun b hb => ?_
    --> b : ℕ;  hb : b ∈ range N  ⊢ (w - p b) / (w + p b) * ((w + p b) / (w - p b)) = 1
    obtain ⟨h2, h3, -⟩ := hp b (mem_range.1 hb)
    --> h2 : 0 < p b;  h3 : w ≠ p b
    have := sub_ne_zero.2 h3
    --> this : w - p b ≠ 0
    field_simp
  have h4 : |(1 - 3 / 4 * t)⁻¹| ≤ 4 := by
    rw [abs_of_pos (by positivity), inv_le_comm₀ hk (by norm_num)]
    --> ⊢ 4⁻¹ ≤ 1 - 3 / 4 * t
    linarith
  generalize ∏ b ∈ range N, (w - p b) / (w + p b) = Bl at hB ⊢
  --> Bl : ℝ;  hB : Bl * ∏ b ∈ range N, (w + p b) / (w - p b) = 1
  --> ⊢ |1 / (1 + t * (w ^ 2 - 3 / 4)) - ∑ a ∈ range N, (Bl * …) / (w - p a) * (1 / (1 + t * (p a ^ 2 - 3 / 4)))| ≤ 4 * |Bl|
  have h5 := mul_le_mul (mul_le_mul_of_nonneg_right h4 (abs_nonneg Bl)) h (abs_nonneg _) (by positivity)
  --> h5 : |(1 - 3 / 4 * t)⁻¹| * |Bl| * |(∏ b ∈ range N, (w + p b) / (w - p b)) * (1 + t / (1 - 3 / 4 * t) * w ^ 2)⁻¹ - ∑ a ∈ range N, (∏ b ∈ range N, (p a + p b) / if b = a then 1 else p a - p b) / (w - p a) * (1 + t / (1 - 3 / 4 * t) * p a ^ 2)⁻¹| ≤ 4 * |Bl| * 1
  rw [mul_one, ← abs_mul, ← abs_mul, mul_sub, mul_sum] at h5
  --> h5 : |(1 - 3 / 4 * t)⁻¹ * Bl * (… * (1 + t / (1 - 3 / 4 * t) * w ^ 2)⁻¹) - ∑ i ∈ range N, (1 - 3 / 4 * t)⁻¹ * Bl * ((∏ b ∈ range N, (p i + p b) / if b = i then 1 else p i - p b) / (w - p i) * (1 + t / (1 - 3 / 4 * t) * p i ^ 2)⁻¹)| ≤ 4 * |Bl|
  refine le_trans (le_of_eq (congrArg _ (congrArg₂ _ ?_ (sum_congr rfl fun a _ => ?_)))) h5
  --> ⊢ 1 / (1 + t * (w ^ 2 - 3 / 4)) = (1 - 3 / 4 * t)⁻¹ * Bl * ((∏ b ∈ range N, (w + p b) / (w - p b)) * (1 + t / (1 - 3 / 4 * t) * w ^ 2)⁻¹)
  · rw [he, mul_assoc, ← mul_assoc Bl, hB, one_mul]
  --> a : ℕ;  x✝ : a ∈ range N
  --> ⊢ … = (1 - 3 / 4 * t)⁻¹ * Bl * ((∏ b ∈ range N, (p a + p b) / if b = a then 1 else p a - p b) / (w - p a) * (1 + t / (1 - 3 / 4 * t) * p a ^ 2)⁻¹)
  · rw [he]
    --> ⊢ … * ((1 - 3 / 4 * t)⁻¹ * …) = (1 - 3 / 4 * t)⁻¹ * Bl * ((∏ b ∈ range N, (p a + p b) / if b = a then 1 else p a - p b) / (w - p a) * (1 + t / (1 - 3 / 4 * t) * p a ^ 2)⁻¹)
    ring

/-! ### Interpolation on a disc -/

/-- The residue theorem for simple poles in the unit disc. -/
theorem disc_residues {G : ℂ → ℂ} (hG : DifferentiableOn ℂ G (closedBall 0 1)) {N : ℕ} {p : ℕ → ℂ}
    (hi : Set.InjOn p (range N)) (hp : ∀ a ∈ range N, ‖p a‖ < 1) {x : ℂ} (hx : ‖x‖ < 1)
    (hxp : ∀ a ∈ range N, x ≠ p a) :
    Real.circleAverage (fun z => z / (z - x) * G z / ∏ b ∈ range N, (z - p b)) 0 1 =
      G x / ∏ b ∈ range N, (x - p b) -
        ∑ a ∈ range N, G (p a) / ((∏ b ∈ range N, if b = a then 1 else p a - p b) * (x - p a)) := by
  have hne : ∀ {y : ℂ}, ‖y‖ < 1 → ∀ z ∈ sphere (0 : ℂ) 1, z - y ≠ 0 := fun hy z hz h => by
    --> hy : ‖y✝‖ < 1;  z : ℂ;  hz : z ∈ sphere 0 1;  h : z - y✝ = 0  ⊢ False
    rw [← sub_eq_zero.1 h, mem_sphere_zero_iff_norm.1 hz] at hy
    --> hy : 1 < 1
    exact lt_irrefl _ hy
  have hint : ∀ {y : ℂ}, ‖y‖ < 1 → ∀ k : ℂ, CircleIntegrable (fun z => z / (z - y) * G z / k) 0 1 :=
    fun hy k => ContinuousOn.circleIntegrable zero_le_one
      (((continuousOn_id.div (by fun_prop) (hne hy)).mul
        (hG.continuousOn.mono sphere_subset_closedBall)).div_const _)
  have hval : ∀ {y : ℂ}, ‖y‖ < 1 → ∀ k : ℂ, G y / k = Real.circleAverage (fun z => z / (z - y) * G z / k) 0 1 :=
    fun {y} hy k => by
      --> y : ℂ;  hy : ‖y‖ < 1;  k : ℂ  ⊢ G y / k = Real.circleAverage (fun z => z / (z - y) * G z / k) 0 1
      have := DiffContOnCl.circleAverage_smul_div (R := 1) (c := 0) (w := y)
        ((hG.div_const k).diffContOnCl_ball (by simp)) (by simpa using hy)
      --> this : Real.circleAverage (fun z => ((z - 0) / (z - y)) • (G z / k)) 0 1 = G y / k
      simpa only [sub_zero, smul_eq_mul, mul_div_assoc] using this.symm
  rw [hval hx, sum_congr rfl fun a ha => hval (hp a ha) _,
    ← Real.circleAverage_fun_sum fun a ha => hint (hp a ha) _,
    ← Real.circleAverage_fun_sub (hint hx _) (CircleIntegrable.fun_sum _ fun a ha => hint (hp a ha) _)]
  --> ⊢ … = Real.circleAverage (fun z => z / (z - x) * G z / ∏ b ∈ range N, (x - p b) - ∑ c ∈ range N, z / (z - p c) * G z / ((∏ b ∈ range N, if b = c then 1 else p c - p b) * (x - p c))) 0 1
  refine Real.circleAverage_congr_sphere fun z hz => ?_
  --> z : ℂ;  hz : z ∈ sphere 0 |1|
  --> ⊢ z / (z - x) * G z / ∏ b ∈ range N, (z - p b) = z / (z - x) * G z / ∏ b ∈ range N, (x - p b) - ∑ c ∈ range N, z / (z - p c) * G z / ((∏ b ∈ range N, if b = c then 1 else p c - p b) * (x - p c))
  rw [abs_one] at hz
  --> hz : z ∈ sphere 0 1
  have h1 := disc_partial_fractions hi (Q := 1) (by simp) hxp
  --> h1 : Polynomial.eval x 1 / ∏ b ∈ range N, (x - p b) = Polynomial.coeff 1 N + ∑ a ∈ range N, (Polynomial.eval (p a) 1 / ∏ b ∈ range N, if b = a then 1 else p a - p b) / (x - p a)
  have h2 := disc_partial_fractions hi (Q := 1) (by simp) fun a ha => sub_ne_zero.1 (hne (hp a ha) z hz)
  --> h2 : Polynomial.eval z 1 / ∏ b ∈ range N, (z - p b) = Polynomial.coeff 1 N + ∑ a ∈ range N, (Polynomial.eval (p a) 1 / ∏ b ∈ range N, if b = a then 1 else p a - p b) / (z - p a)
  simp only [Polynomial.eval_one] at h1 h2 ⊢
  --> h1 : 1 / ∏ b ∈ range N, (x - p b) = Polynomial.coeff 1 N + ∑ x_1 ∈ range N, (1 / ∏ b ∈ range N, if b = x_1 then 1 else p x_1 - p b) / (x - p x_1)
  --> h2 : 1 / ∏ b ∈ range N, (z - p b) = Polynomial.coeff 1 N + ∑ x ∈ range N, (1 / ∏ b ∈ range N, if b = x then 1 else p x - p b) / (z - p x)
  rw [div_eq_mul_one_div _ (∏ b ∈ range N, (z - p b)), div_eq_mul_one_div _ (∏ b ∈ range N, (x - p b)), h1, h2,
    mul_add, mul_add, add_sub_assoc, mul_sum, mul_sum, ← sum_sub_distrib]
  --> ⊢ z / (z - x) * G z * Polynomial.coeff 1 N + ∑ i ∈ range N, z / (z - x) * G z * ((1 / ∏ b ∈ range N, if b = i then 1 else p i - p b) / (z - p i)) = z / (z - x) * G z * Polynomial.coeff 1 N + ∑ x_1 ∈ range N, (z / (z - x) * G z * ((1 / ∏ b ∈ range N, if b = x_1 then 1 else p x_1 - p b) / (x - p x_1)) - z / (z - p x_1) * G z / ((∏ b ∈ range N, if b = x_1 then 1 else p x_1 - p b) * (x - p x_1)))
  refine congrArg _ (sum_congr rfl fun a ha => ?_)
  --> a : ℕ;  ha : a ∈ range N
  --> ⊢ z / (z - x) * G z * ((1 / ∏ b ∈ range N, if b = a then 1 else p a - p b) / (z - p a)) = z / (z - x) * G z * ((1 / ∏ b ∈ range N, if b = a then 1 else p a - p b) / (x - p a)) - z / (z - p a) * G z / ((∏ b ∈ range N, if b = a then 1 else p a - p b) * (x - p a))
  have h3 := hne hx z hz
  --> h3 : z - x ≠ 0
  have h4 := hne (hp a ha) z hz
  --> h4 : z - p a ≠ 0
  have h5 := sub_ne_zero.2 (hxp a ha)
  --> h5 : x - p a ≠ 0
  generalize (∏ b ∈ range N, if b = a then 1 else p a - p b) = C
  --> C : ℂ
  --> ⊢ z / (z - x) * G z * (1 / C / (z - p a)) = z / (z - x) * G z * (1 / C / (x - p a)) - z / (z - p a) * G z / (C * (x - p a))
  field_simp
  --> ⊢ z * G z * (x - p a) / C = z * G z * (z - p a - (z - x)) / C
  ring

/-- The Poisson kernel has mean 1. -/
theorem disc_norm_circleAverage_le {f : ℂ → ℂ} {x : ℂ} {B : ℝ} (hx : ‖x‖ < 1)
    (hf : ∀ z : ℂ, ‖z‖ = 1 → ‖f z‖ ≤ B * poissonKernel 0 x z) : ‖Real.circleAverage f 0 1‖ ≤ B := by
  have hx' := mem_ball_zero_iff.2 hx
  --> hx' : x ∈ ball 0 1
  have h1 := (diffContOnCl_const (c := (1 : ℂ))).circleAverage_poissonKernel_smul hx'
  --> h1 : Real.circleAverage (poissonKernel 0 x • fun x => 1) 0 1 = 1
  have h2 : CircleIntegrable (poissonKernel 0 x) 0 1 := by
    rw [poissonKernel_eq_re_herglotzRieszKernel]
    --> ⊢ CircleIntegrable (Complex.re ∘ herglotzRieszKernel 0 x) 0 1
    exact (Complex.continuous_re.comp_continuousOn (continuousOn_herglotzRieszKernel_sphere hx')).circleIntegrable'
  simp only [Real.circleAverage_def, Pi.smul_apply', intervalIntegral.integral_smul_const] at h1
  --> h1 : (2 * Real.pi)⁻¹ • (∫ (x_1 : ℝ) in 0..2 * Real.pi, poissonKernel 0 x (circleMap 0 1 x_1)) • 1 = 1
  simp only [Complex.real_smul, mul_one, ← Complex.ofReal_mul, Complex.ofReal_eq_one] at h1
  --> h1 : (2 * Real.pi)⁻¹ * ∫ (x_1 : ℝ) in 0..2 * Real.pi, poissonKernel 0 x (circleMap 0 1 x_1) = 1
  have h3 := intervalIntegral.norm_integral_le_of_norm_le (f := fun θ => f (circleMap 0 1 θ)) Real.two_pi_pos.le
    (Eventually.of_forall fun θ _ => hf (circleMap 0 1 θ) (by simp)) (IntervalIntegrable.const_mul h2 B)
  --> h3 : ‖∫ (t : ℝ) in 0..2 * Real.pi, f (circleMap 0 1 t)‖ ≤ ∫ (t : ℝ) in 0..2 * Real.pi, B * poissonKernel 0 x (circleMap 0 1 t)
  rw [Real.circleAverage_def, norm_smul, Real.norm_of_nonneg (by positivity)]
  --> ⊢ (2 * Real.pi)⁻¹ * ‖∫ (θ : ℝ) in 0..2 * Real.pi, f (circleMap 0 1 θ)‖ ≤ B
  refine (mul_le_mul_of_nonneg_left h3 (by positivity)).trans ?_
  --> ⊢ (2 * Real.pi)⁻¹ * ∫ (t : ℝ) in 0..2 * Real.pi, B * poissonKernel 0 x (circleMap 0 1 t) ≤ B
  rw [intervalIntegral.integral_const_mul, mul_left_comm, h1, mul_one]

theorem disc_norm_one_sub_mul {z : ℂ} (hz : ‖z‖ = 1) (y : ℝ) : ‖1 - z * y‖ = ‖z - y‖ := by
  have : 1 - z * y = z * starRingEnd ℂ (z - y) := by simp [mul_sub, Complex.mul_conj', hz]
  rw [this, norm_mul, hz, one_mul, Complex.norm_conj]

/-- The numerator of the Poisson kernel at `x` divided by the Blaschke product. -/
def discNum (N : ℕ) (p : ℕ → ℝ) (x y : ℝ) : ℝ := (1 - x * x) / (1 - y * x) * ∏ b ∈ range N, (1 - y * p b)

theorem disc_interpolation_closed {B x : ℝ} {F : ℂ → ℂ} (hF : DifferentiableOn ℂ F (closedBall 0 1))
    (hB : ∀ z ∈ closedBall (0 : ℂ) 1, ‖F z‖ ≤ B) {N : ℕ} {p : ℕ → ℝ}
    (hp : ∀ a < N, |p a| < 1 ∧ x ≠ p a ∧ ∀ b < a, p b < p a) (hx : |x| < 1) :
    ‖(discNum N p x x / ∏ b ∈ range N, (x - p b) : ℝ) * F x - ∑ a ∈ range N,
      (discNum N p x (p a) / ((∏ b ∈ range N, if b = a then 1 else p a - p b) * (x - p a)) : ℝ) * F (p a)‖ ≤ B := by
  have hx' : ‖(x : ℂ)‖ < 1 := by simpa using hx
  have hne : ∀ z ∈ closedBall (0 : ℂ) 1, 1 - z * x ≠ 0 := fun z hz h => by
    --> z : ℂ;  hz : z ∈ closedBall 0 1;  h : 1 - z * ↑x = 0  ⊢ False
    have := congrArg norm (sub_eq_zero.1 h)
    --> this : ‖1‖ = ‖z * ↑x‖
    rw [norm_one, norm_mul] at this
    --> this : 1 = ‖z‖ * ‖↑x‖
    nlinarith [mem_closedBall_zero_iff.1 hz, norm_nonneg (x : ℂ)]
  have hG : DifferentiableOn ℂ (fun z : ℂ => ((1 - x * x) / (1 - z * x) * ∏ b ∈ range N, (1 - z * p b)) * F z)
      (closedBall 0 1) := by fun_prop (disch := assumption)
  have h := disc_residues hG (disc_injOn fun a ha => (hp a ha).2.2)
    (fun a ha => by simpa using (hp a (mem_range.1 ha)).1) hx'
    (fun a ha => by exact_mod_cast (hp a (mem_range.1 ha)).2.1)
  simp only [div_mul_eq_mul_div _ _ (F _), discNum, Complex.ofReal_div]
  --> ⊢ ‖↑((1 - x * x) / (1 - x * x) * ∏ b ∈ range N, (1 - x * p b)) * F ↑x / ↑(∏ b ∈ range N, (x - p b)) - ∑ x_1 ∈ range N, ↑((1 - x * x) / (1 - p x_1 * x) * ∏ b ∈ range N, (1 - p x_1 * p b)) * F ↑(p x_1) / ↑((∏ b ∈ range N, if b = x_1 then 1 else p x_1 - p b) * (x - p x_1))‖ ≤ B
  push_cast [apply_ite Complex.ofReal]
  --> ⊢ ‖((1 - ↑x * ↑x) / (1 - ↑x * ↑x) * ∏ x_1 ∈ range N, (1 - ↑x * ↑(p x_1))) * F ↑x / ∏ x_1 ∈ range N, (↑x - ↑(p x_1)) - ∑ x_1 ∈ range N, ((1 - ↑x * ↑x) / (1 - ↑(p x_1) * ↑x) * ∏ x ∈ range N, (1 - ↑(p x_1) * ↑(p x))) * F ↑(p x_1) / ((∏ x ∈ range N, if x = x_1 then 1 else ↑(p x_1) - ↑(p x)) * (↑x - ↑(p x_1)))‖ ≤ B
  rw [← h]
  --> ⊢ ‖Real.circleAverage (fun z => z / (z - ↑x) * (((1 - ↑x * ↑x) / (1 - z * ↑x) * ∏ b ∈ range N, (1 - z * ↑(p b))) * F z) / ∏ b ∈ range N, (z - ↑(p b))) 0 1‖ ≤ B
  refine disc_norm_circleAverage_le hx' fun z hz => ?_
  --> z : ℂ;  hz : ‖z‖ = 1  ⊢ ‖…‖ ≤ B * poissonKernel 0 (↑x) z
  have h1 : 0 ≤ 1 - x ^ 2 := sub_nonneg.2 ((sq_lt_one_iff_abs_lt_one x).2 hx).le
  have h2 : ‖(1 : ℂ) - x * x‖ = 1 - x ^ 2 := by
    rw [← Complex.norm_of_nonneg h1]
    --> ⊢ ‖1 - ↑x * ↑x‖ = ‖↑(1 - x ^ 2)‖
    simp [sq]
  have h3 := hB z (mem_closedBall_zero_iff.2 hz.le)
  --> h3 : ‖F z‖ ≤ B
  simp only [norm_mul, norm_div, norm_prod, disc_norm_one_sub_mul hz, hz, h2, poissonKernel_def, sub_zero,
    Complex.norm_real, Real.norm_eq_abs, sq_abs, one_pow]
  --> ⊢ 1 / ‖z - ↑x‖ * (((1 - x ^ 2) / ‖z - ↑x‖ * ∏ x ∈ range N, ‖z - ↑(p x)‖) * ‖F z‖) / ∏ b ∈ range N, ‖z - ↑(p b)‖ ≤ B * ((1 - x ^ 2) / ‖z - ↑x‖ ^ 2)
  generalize ∏ b ∈ range N, ‖z - p b‖ = C
  --> C : ℝ  ⊢ 1 / ‖z - ↑x‖ * ((1 - x ^ 2) / ‖z - ↑x‖ * C * ‖F z‖) / C ≤ B * ((1 - x ^ 2) / ‖z - ↑x‖ ^ 2)
  calc _ = ‖F z‖ * ((1 - x ^ 2) / ‖z - x‖ ^ 2) * (C / C) := by ring
    _ ≤ ‖F z‖ * ((1 - x ^ 2) / ‖z - x‖ ^ 2) := mul_le_of_le_one_right (by positivity) (div_self_le_one C)
    _ ≤ _ := by gcongr

theorem disc_interpolation_open {B x : ℝ} {F : ℂ → ℂ} (hF : DifferentiableOn ℂ F (ball 0 1))
    (hB : ∀ z ∈ ball (0 : ℂ) 1, ‖F z‖ ≤ B) {N : ℕ} {p : ℕ → ℝ}
    (hp : ∀ a < N, |p a| < 1 ∧ x ≠ p a ∧ ∀ b < a, p b < p a) (hx : |x| < 1) :
    |(discNum N p x x / ∏ b ∈ range N, (x - p b)) * (F x).re - ∑ a ∈ range N,
      discNum N p x (p a) / ((∏ b ∈ range N, if b = a then 1 else p a - p b) * (x - p a)) * (F (p a)).re| ≤ B := by
  simp only [← Complex.re_ofReal_mul, ← Complex.re_sum, ← Complex.sub_re]
  --> ⊢ |(↑… * F ↑x - ∑ i ∈ range N, ↑(discNum N p x (p i) / ((∏ b ∈ range N, if b = i then 1 else p i - p b) * (x - p i))) * F ↑(p i)).re| ≤ B
  refine (Complex.abs_re_le_norm _).trans ?_
  --> ⊢ ‖↑(discNum N p x x / ∏ b ∈ range N, (x - p b)) * F ↑x - ∑ i ∈ range N, ↑(discNum N p x (p i) / ((∏ b ∈ range N, if b = i then 1 else p i - p b) * (x - p i))) * F ↑(p i)‖ ≤ B
  have ht : ∀ {y : ℝ}, |y| < 1 → Tendsto (fun r : ℝ => F (r * y)) (𝓝[<] 1) (𝓝 (F y)) := fun {y} hy =>
    (hF.continuousOn.continuousAt (isOpen_ball.mem_nhds (by simpa using hy))).tendsto.comp
      (tendsto_nhdsWithin_of_tendsto_nhds (Continuous.tendsto' (by fun_prop) _ _ (by simp)))
  refine le_of_tendsto (((ht hx).const_mul _).sub
    (tendsto_finsetSum (range N) fun a ha => (ht (hp a (mem_range.1 ha)).1).const_mul _)).norm ?_
  --> ⊢ ∀ᶠ (c : ℝ) in 𝓝[<] 1, ‖… * F (↑c * ↑x) - ∑ c_1 ∈ range N, ↑(discNum N p x (p c_1) / ((∏ b ∈ range N, if b = c_1 then 1 else p c_1 - p b) * (x - p c_1))) * F (↑c * ↑(p c_1))‖ ≤ B
  filter_upwards [Ioo_mem_nhdsLT zero_lt_one] with r hr
  --> r : ℝ;  hr : r ∈ Set.Ioo 0 1
  --> ⊢ ‖… * F (↑r * ↑x) - ∑ c ∈ range N, ↑(discNum N p x (p c) / ((∏ b ∈ range N, if b = c then 1 else p c - p b) * (x - p c))) * F (↑r * ↑(p c))‖ ≤ B
  have hm : Set.MapsTo (fun z : ℂ => r * z) (closedBall 0 1) (ball 0 1) := fun z hz => by
    --> z : ℂ;  hz : z ∈ closedBall 0 1  ⊢ (fun z => ↑r * z) z ∈ ball 0 1
    rw [mem_ball_zero_iff, norm_mul, Complex.norm_of_nonneg hr.1.le]
    --> ⊢ r * ‖z‖ < 1
    nlinarith [mem_closedBall_zero_iff.1 hz, hr.1, hr.2]
  exact disc_interpolation_closed (F := fun z => F (r * z)) (hF.comp (by fun_prop) hm)
    (fun z hz => hB _ (hm hz)) hp hx

def discG (c R x y : ℝ) : ℝ := R - (x - c) * (y - c) / R

theorem discG_pos {c R x y : ℝ} (hx : |x - c| < R) (hy : |y - c| < R) : 0 < discG c R x y := by
  rw [discG, sub_pos, div_lt_iff₀ ((abs_nonneg _).trans_lt hx)]
  --> ⊢ (x - c) * (y - c) < R * R
  refine (le_abs_self _).trans_lt ?_
  --> ⊢ |(x - c) * (y - c)| < R * R
  rw [abs_mul]
  --> ⊢ |x - c| * |y - c| < R * R
  gcongr

theorem OnDisc.interpolation {c R B x : ℝ} {s : Set ℝ} {f : ℝ → ℝ} (h : OnDisc c R B s f) (N : ℕ) (p : ℕ → ℝ)
    (hp : ∀ a < N, p a ∈ s ∧ |p a - c| < R ∧ x ≠ p a ∧ ∀ b < a, p b < p a) (hs : x ∈ s) (hx : |x - c| < R) :
    |f x - ∑ a ∈ range N, (∏ b ∈ range N, (x - p b) / discG c R x (p b)) *
        ((∏ b ∈ range N, discG c R (p a) (p b) / if b = a then 1 else p a - p b) * discG c R x x /
          ((x - p a) * discG c R x (p a))) * f (p a)| ≤
      B * |∏ b ∈ range N, (x - p b) / discG c R x (p b)| := by
  have hR : 0 < R := (abs_nonneg _).trans_lt hx
  obtain ⟨F, hF, hb, he⟩ := h.unit hR
  --> F : ℂ → ℂ;  hF : DifferentiableOn ℂ F (ball 0 1);  hb : ∀ z ∈ ball 0 1, ‖F z‖ ≤ B
  --> he : ∀ x ∈ s, |x - c| < R → (F ↑((x - c) / R)).re = f x
  have h1 := disc_interpolation_open hF hb (N := N) (p := fun a => (p a - c) / R) (x := (x - c) / R)
    (fun a ha => by
      --> a : ℕ;  ha : a < N
      --> ⊢ |(p a - c) / R| < 1 ∧ (x - c) / R ≠ (p a - c) / R ∧ ∀ b < a, (p b - c) / R < (p a - c) / R
      obtain ⟨-, h1, h2, h3⟩ := hp a ha
      --> h1 : |p a - c| < R;  h2 : x ≠ p a;  h3 : ∀ b < a, p b < p a
      refine ⟨(disc_abs_div_lt_one hR).2 h1, ?_, fun b hb => ?_⟩
      --> ⊢ (x - c) / R ≠ (p a - c) / R
      · rwa [Ne, div_left_inj' hR.ne', sub_left_inj]
      --> b : ℕ;  hb : b < a
      · have := h3 b hb
        --> this : p b < p a
        gcongr) ((disc_abs_div_lt_one hR).2 hx)
  --> h1 : |(discNum N (fun a => (p a - c) / R) ((x - c) / R) ((x - c) / R) / ∏ b ∈ range N, ((x - c) / R - (p b - c) / R)) * (F ↑((x - c) / R)).re - ∑ a ∈ range N, discNum N (fun a => (p a - c) / R) ((x - c) / R) ((p a - c) / R) / ((∏ b ∈ range N, if b = a then 1 else (p a - c) / R - (p b - c) / R) * ((x - c) / R - (p a - c) / R)) * (F ↑((p a - c) / R)).re| ≤ B
  have e1 : ∀ y z, 1 - (y - c) / R * ((z - c) / R) = discG c R y z / R := fun y z => by
    --> y z : ℝ  ⊢ 1 - (y - c) / R * ((z - c) / R) = discG c R y z / R
    unfold discG
    --> ⊢ 1 - (y - c) / R * ((z - c) / R) = (R - (y - c) * (z - c) / R) / R
    field_simp
  have e2 : ∀ y z, (y - c) / R - (z - c) / R = (y - z) / R := fun y z => by ring
  simp only [discNum, e1, e2, he x hs hx] at h1
  --> h1 : |((discG c R x x / R / (discG c R x x / R) * ∏ x_1 ∈ range N, discG c R x (p x_1) / R) / ∏ x_1 ∈ range N, (x - p x_1) / R) * f x - ∑ x_1 ∈ range N, (discG c R x x / R / (discG c R (p x_1) x / R) * ∏ x ∈ range N, discG c R (p x_1) (p x) / R) / ((∏ x ∈ range N, if x = x_1 then 1 else (p x_1 - p x) / R) * ((x - p x_1) / R)) * (F ↑((p x_1 - c) / R)).re| ≤ B
  refine le_trans (le_of_eq ?_) (mul_le_mul_of_nonneg_right h1 (abs_nonneg _))
  --> ⊢ … = |((discG c R x x / R / (discG c R x x / R) * ∏ x_1 ∈ range N, discG c R x (p x_1) / R) / ∏ x_1 ∈ range N, (x - p x_1) / R) * f x - ∑ x_1 ∈ range N, (discG c R x x / R / (discG c R (p x_1) x / R) * ∏ x ∈ range N, discG c R (p x_1) (p x) / R) / ((∏ x ∈ range N, if x = x_1 then 1 else (p x_1 - p x) / R) * ((x - p x_1) / R)) * (F ↑((p x_1 - c) / R)).re| * …
  rw [← abs_mul, sub_mul, sum_mul]
  --> ⊢ … = |… * … - ∑ i ∈ range N, (discG c R x x / R / (discG c R (p i) x / R) * ∏ x ∈ range N, discG c R (p i) (p x) / R) / ((∏ x ∈ range N, if x = i then 1 else (p i - p x) / R) * ((x - p i) / R)) * (F ↑((p i - c) / R)).re * ∏ b ∈ range N, (x - p b) / discG c R x (p b)|
  have n1 : ∏ b ∈ range N, (x - p b) ≠ 0 :=
    prod_ne_zero_iff.2 fun b hb => sub_ne_zero.2 (hp b (mem_range.1 hb)).2.2.1
  have n2 : 0 < ∏ b ∈ range N, discG c R x (p b) := prod_pos fun b hb => discG_pos hx (hp b (mem_range.1 hb)).2.1
  have n3 := discG_pos hx hx
  --> n3 : 0 < discG c R x x
  refine congrArg _ (congrArg₂ _ ?_ (sum_congr rfl fun a ha => ?_))
  --> ⊢ f x = ((discG c R x x / R / (discG c R x x / R) * ∏ x_1 ∈ range N, discG c R x (p x_1) / R) / ∏ x_1 ∈ range N, (x - p x_1) / R) * f x * ∏ b ∈ range N, (x - p b) / discG c R x (p b)
  · simp only [prod_div_distrib, prod_const, card_range]
    --> ⊢ f x = … * ((∏ x_1 ∈ range N, discG c R x (p x_1)) / R ^ N) / ((∏ x_1 ∈ range N, (x - p x_1)) / R ^ N) * f x * ((∏ x_1 ∈ range N, (x - p x_1)) / ∏ x_1 ∈ range N, discG c R x (p x_1))
    field_simp
  --> a : ℕ;  ha : a ∈ range N
  --> ⊢ … = (discG c R x x / R / (discG c R (p a) x / R) * ∏ x ∈ range N, discG c R (p a) (p x) / R) / ((∏ x ∈ range N, if x = a then 1 else (p a - p x) / R) * ((x - p a) / R)) * (F ↑((p a - c) / R)).re * …
  · obtain ⟨h1, h2, -⟩ := hp a (mem_range.1 ha)
    --> h1 : p a ∈ s;  h2 : |p a - c| < R
    have e3 : (∏ b ∈ range N, if b = a then 1 else (p a - p b) / R) =
        ∏ b ∈ range N, (if b = a then 1 else p a - p b) * (if b = a then R else 1) / R :=
      prod_congr rfl fun b _ => by split_ifs <;> field_simp
    have e4 : discG c R (p a) x = discG c R x (p a) := by rw [discG, discG, mul_comm]
    simp only [e3, e4, he _ h1 h2, prod_div_distrib, prod_mul_distrib, prod_const, card_range, prod_ite_eq',
      if_pos ha]
    field_simp

end

end IPR

end

section -- Cert.Grid




/-! The quadrature and interpolation rules of the certificate, and their errors. -/

namespace IPR.Cert

open MeasureTheory Finset Numerics

/-- The assertions of numerics.py about its grids. -/
structure Grid : Prop where
  ends : nearCount ≤ panelCount ∧ off 0 = 0 ∧ brk 0 = -1 ∧ brk nearCount = 1
  panel : ∀ p < panelCount, off p ≤ off (p + 1) ∧ pC p - pR p < brk p ∧ brk p < brk (p + 1) ∧
    brk (p + 1) < pC p + pR p ∧ (pR p < |pC p| ∨ pC p = -1 / 64 ∧ pR p = 3 / 64) ∧
    ∀ t < off (p + 1) - off p, brk p < qZ (off p + t) ∧ qZ (off p + t) < brk (p + 1) ∧ qZ (off p + t) ≠ 0
  discs : dC 0 = 0 ∧ 1 < dR 0 ∧ dR 1 < dC 1 ∧ dC 1 - dR 1 < 1 / brk panelCount ∧ 1 < dC 1 + dR 1
  nodes : ∀ d < 2, ∀ a < dN d, |dX d a| ≤ 1 ∧ |dX d a - dC d| < dR d ∧ ∀ b < a, dX d b < dX d a
  apart : (∀ q < nO, dB 0 (qZ q) ≠ 0) ∧ (∀ q < nQ - nO, BZ (nO + q) ≠ 0) ∧ ∀ k < nZ + nZ, dB 0 (xK (nO + k)) ≠ 0
  levels : ∀ j < nS, 0 < sP j ∧ 0 ≤ sS j ∧ ∀ l < j, sP l < sP j
  windows : ∀ k < nK, ∀ j < nS, sB k j ≠ 0 ∧ winLo (cell k j) + winLen (cell k j) ≤ nS ∧
    srcLo k j + srcLen k j ≤ nS ∧ ∀ t < winLen (cell k j), srcLo k (winLo (cell k j) + t) ≤ j ∧
      j < srcLo k (winLo (cell k j) + t) + srcLen k (winLo (cell k j) + t)
  reach : ∀ e < nE, ∀ i < nM, ∀ s < 2, nearCount ≤ pLo e i s ∧ pLo e i s ≤ pHi e i s ∧ pHi e i s ≤ panelCount ∧
    (pLo e i s = nearCount ∨ brk (pLo e i s) ≤ mid e i s - 16) ∧ mid e i s + 16 ≤ brk (pHi e i s) ∧
    tLo e i s + tLen e i s ≤ off (pHi e i s) - off (pLo e i s)
  cuts : ∀ e < nE, levelCount e ≤ nS ∧ ∀ j < levelCount e, ∀ g < 3,
    cut e j g 0 ≤ cut e j g 1 ∧ cut e j g 1 ≤ cut e j g 2 ∧ cut e j g 2 ≤ cut e j g 3 ∧ cut e j g 3 ≤ nM
  columns : ∀ a < nX, ∑ k ∈ range nO, |LO k a| ≤ 1

lemma gauss0_eq : gauss0 = rho 0 := by simp [gauss0, rho]

lemma gauss_eq (v : ℝ) : gauss v = rho v := rfl

lemma near_trans {a b c δ ε : ℝ} (h1 : |a - b| ≤ δ) (h2 : |b - c| ≤ ε) : |a - c| ≤ δ + ε :=
  (abs_sub_le a b c).trans (add_le_add h1 h2)

lemma near_add {a b c d δ ε : ℝ} (h1 : |a - b| ≤ δ) (h2 : |c - d| ≤ ε) : |a + c - (b + d)| ≤ δ + ε := by
  rw [add_sub_add_comm]
  exact (abs_add_le _ _).trans (add_le_add h1 h2)

lemma near_mul {a b ε : ℝ} (c : ℝ) (h : |a - b| ≤ ε) : |c * a - c * b| ≤ |c| * ε := by
  rw [← mul_sub, abs_mul]
  gcongr

lemma near_mul_of_le {a b c C ε : ℝ} (hc : |c| ≤ C) (h : |a - b| ≤ ε) : |c * a - c * b| ≤ C * ε :=
  (near_mul c h).trans (mul_le_mul_of_nonneg_right hc ((abs_nonneg _).trans h))

lemma near_sum {s : Finset ℕ} {a b ε : ℕ → ℝ} (h : ∀ i ∈ s, |a i - b i| ≤ ε i) :
    |∑ i ∈ s, a i - ∑ i ∈ s, b i| ≤ ∑ i ∈ s, ε i := by
  rw [← sum_sub_distrib]
  exact (abs_sum_le_sum_abs _ _).trans (sum_le_sum h)

lemma near_congr {a b ε a' b' ε' : ℝ} (h : |a - b| ≤ ε) (ha : a = a') (hb : b = b') (hε : ε = ε') :
    |a' - b'| ≤ ε' := by
  rwa [← ha, ← hb, ← hε]

lemma sum_window {a n N : ℕ} (h : a + n ≤ N) (u : ℕ → ℝ) (hu : ∀ l < N, ¬(a ≤ l ∧ l < a + n) → u l = 0) :
    ∑ l ∈ range N, u l = ∑ t ∈ range n, u (a + t) := by
  rw [← sum_subset (s₁ := Ico a (a + n)) (fun l hl => mem_range.2 ((mem_Ico.1 hl).2.trans_le h))
    fun l h1 h2 => hu l (mem_range.1 h1) (mt mem_Ico.2 h2), sum_Ico_eq_sum_range, Nat.add_sub_cancel_left]

lemma sum_ite_window {a n N : ℕ} (h : a + n ≤ N) (u : ℕ → ℝ) :
    ∑ l ∈ range N, (if a ≤ l ∧ l < a + n then u l else 0) = ∑ t ∈ range n, u (a + t) :=
  (sum_window h _ fun _ _ hl => if_neg hl).trans (sum_congr rfl fun t ht => if_pos (by simpa using ht))

variable {B : ℝ} {s : Set ℝ} {f g : ℝ → ℝ} {φ : ℝ × ℝ → ℝ} {p q lo hi : ℕ}

namespace Grid

lemma pR_pos (G : Grid) (hp : p < panelCount) : 0 < pR p := by
  obtain ⟨-, h1, h2, h3, -⟩ := G.panel p hp
  --> h1 : pC p - pR p < brk p;  h2 : brk p < brk (p + 1);  h3 : brk (p + 1) < pC p + pR p
  linarith

lemma ordered (G : Grid) (h : lo ≤ hi) (hhi : hi ≤ panelCount) : off lo ≤ off hi ∧ brk lo ≤ brk hi ∧
    ∀ q ∈ Ico (off lo) (off hi), brk lo < qZ q ∧ qZ q < brk hi := by
  induction hi, h using Nat.le_induction with
  --> hhi : lo ≤ panelCount
  --> ⊢ off lo ≤ off lo ∧ brk lo ≤ brk lo ∧ ∀ q ∈ Ico (off lo) (off lo), brk lo < qZ q ∧ qZ q < brk lo
  | base => simp
  | succ p _ ih =>
    --> p : ℕ;  hmn✝ : lo ≤ p
    --> ih : p ≤ panelCount → off lo ≤ off p ∧ brk lo ≤ brk p ∧ ∀ q ∈ Ico (off lo) (off p), brk lo < qZ q ∧ qZ q < brk p
    --> hhi : p + 1 ≤ panelCount
    --> ⊢ off lo ≤ off (p + 1) ∧ brk lo ≤ brk (p + 1) ∧ ∀ q ∈ Ico (off lo) (off (p + 1)), brk lo < qZ q ∧ qZ q < brk (p + 1)
    obtain ⟨i1, i2, i3⟩ := ih (by omega)
    --> i1 : off lo ≤ off p;  i2 : brk lo ≤ brk p
    --> i3 : ∀ q ∈ Ico (off lo) (off p), brk lo < qZ q ∧ qZ q < brk p
    obtain ⟨h1, -, h2, -, -, h3⟩ := G.panel p hhi
    --> h1 : off p ≤ off (p + 1);  h2 : brk p < brk (p + 1)
    --> h3 : ∀ t < off (p + 1) - off p, brk p < qZ (off p + t) ∧ qZ (off p + t) < brk (p + 1) ∧ qZ (off p + t) ≠ 0
    refine ⟨i1.trans h1, i2.trans h2.le, fun q hq => ?_⟩
    --> q : ℕ;  hq : q ∈ Ico (off lo) (off (p + 1))
    rw [mem_Ico] at hq
    --> hq : off lo ≤ q ∧ q < off (p + 1)
    rcases lt_or_ge q (off p) with h | h
    --> h : q < off p
    · exact (i3 q (mem_Ico.2 ⟨hq.1, h⟩)).imp_right (·.trans h2)
    --> h : off p ≤ q
    · obtain ⟨t, rfl⟩ := Nat.exists_eq_add_of_le h
      --> t : ℕ;  hq : off lo ≤ off p + t ∧ off p + t < off (p + 1);  h : off p ≤ off p + t
      --> ⊢ brk lo < qZ (off p + t) ∧ qZ (off p + t) < brk (p + 1)
      exact (h3 t (by omega)).imp i2.trans_lt And.left

lemma quadrature (G : Grid) (hp : p < panelCount) (h : OnDisc (pC p) (pR p) B s f)
    (hs : Set.Ioo (brk p) (brk (p + 1)) ⊆ s) :
    |(∫ z in brk p..brk (p + 1), f z) - ∑ q ∈ Ico (off p) (off (p + 1)), qW q * f (qZ q)| ≤ B * taylorErr p := by
  obtain ⟨-, h1, h2, h3, -, h4⟩ := G.panel p hp
  --> h1 : pC p - pR p < brk p;  h2 : brk p < brk (p + 1);  h3 : brk (p + 1) < pC p + pR p
  --> h4 : ∀ t < off (p + 1) - off p, brk p < qZ (off p + t) ∧ qZ (off p + t) < brk (p + 1) ∧ qZ (off p + t) ≠ 0
  have hR := G.pR_pos hp
  --> hR : 0 < pR p
  rw [sum_Ico_eq_sum_range]
  --> ⊢ |… - ∑ k ∈ range (off (p + 1) - off p), qW (off p + k) * f (qZ (off p + k))| ≤ B * taylorErr p
  refine (h.mono le_rfl hs).quadrature hR h2 (le_max_left _ _) (le_max_right _ _) (max_lt ?_ ?_) _ (pTerms p)
    (fun t => qZ (off p + t)) (fun t => qW (off p + t)) fun t ht => (h4 t ht).imp_right And.left
  --> ⊢ |(brk p - pC p) / pR p| < 1
  all_goals
    rw [abs_div, abs_of_pos hR, div_lt_one hR, abs_lt]
    constructor <;> linarith

lemma panel_far (G : Grid) (hg : Ray g) (m : ℝ) (hn : nearCount ≤ p) (hp : p < panelCount) :
    |(∫ z in brk p..brk (p + 1), rho (m - z) * g (1 / z)) -
      ∑ q ∈ Ico (off p) (off (p + 1)), qW q * (rho (m - qZ q) * g (1 / qZ q))| ≤ panelErr p := by
  obtain ⟨-, h1, h2, h3, h4, -⟩ := G.panel p hp
  --> h1 : pC p - pR p < brk p;  h2 : brk p < brk (p + 1);  h3 : brk (p + 1) < pC p + pR p
  --> h4 : pR p < |pC p| ∨ pC p = -1 / 64 ∧ pR p = 3 / 64
  have h5 : 1 ≤ brk p := G.ends.2.2.2 ▸ (G.ordered hn hp.le).2.1
  have hc : pR p < pC p := by
    rw [lt_abs] at h4
    --> h4 : (pR p < pC p ∨ pR p < -pC p) ∨ pC p = -1 / 64 ∧ pR p = 3 / 64
    rcases h4 with (h | h) | ⟨h, h'⟩ <;> linarith
  refine (G.quadrature hp (onDisc_rho_mul (hg.onDisc_far (G.pR_pos hp) hc) m)
    fun z hz => h5.trans hz.1.le).trans_eq ?_
  --> ⊢ invBound (pC p) (pR p) * (1 + 1 / (pC p - pR p) ^ 4) * (rho 0 * Real.exp (pR p ^ 2 / 4)) * taylorErr p = panelErr p
  simp only [panelErr, if_pos hn, discBound, invBound, gauss0_eq]
  --> ⊢ Real.exp ((pR p / (pC p ^ 2 - pR p ^ 2)) ^ 2 / 4) * (|pC p| / √(pC p ^ 2 - pR p ^ 2)) * (1 + 1 / (pC p - pR p) ^ 4) * (rho 0 * Real.exp (pR p ^ 2 / 4)) * taylorErr p = Real.exp ((pR p / (pC p ^ 2 - pR p ^ 2)) ^ 2 / 4) * (|pC p| / √(pC p ^ 2 - pR p ^ 2)) * (1 + 1 / (pC p - pR p) ^ 4) * (rho 0 * Real.exp (pR p ^ 2 / 4) * taylorErr p)
  ring

lemma panel_near (G : Grid) (hφ : Nice φ) {s : ℝ} (hs : 1 ≤ s) (m : ℝ) (hn : p < nearCount) :
    |(∫ z in brk p..brk (p + 1), rho (m - z) * φ (1 / z, s * (1 / z) ^ 2)) -
      ∑ q ∈ Ico (off p) (off (p + 1)), qW q * (rho (m - qZ q) * φ (1 / qZ q, s * (1 / qZ q) ^ 2))| ≤
      panelErr p := by
  obtain ⟨e1, -, e2, e3⟩ := G.ends
  --> e1 : nearCount ≤ panelCount;  e2 : brk 0 = -1;  e3 : brk nearCount = 1
  have hp := hn.trans_le e1
  --> hp : p < panelCount
  obtain ⟨-, h1, h2, h3, h4, h5⟩ := G.panel p hp
  --> h1 : pC p - pR p < brk p;  h2 : brk p < brk (p + 1);  h3 : brk (p + 1) < pC p + pR p
  --> h4 : pR p < |pC p| ∨ pC p = -1 / 64 ∧ pR p = 3 / 64
  --> h5 : ∀ t < off (p + 1) - off p, brk p < qZ (off p + t) ∧ qZ (off p + t) < brk (p + 1) ∧ qZ (off p + t) ≠ 0
  simp only [panelErr, if_neg hn.not_ge, gauss0_eq]
  --> ⊢ … ≤ if pR p < |pC p| then discBound (pC p) (pR p) * (rho 0 * Real.exp (pR p ^ 2 / 4) * taylorErr p) else 5000 * (rho 0 * Real.exp (pR p ^ 2 / 4) * taylorErr p) + 2e-24 * rho 0 * pMass p
  split_ifs with hc
  --> hc : pR p < |pC p|
  --> ⊢ |(∫ (z : ℝ) in brk p..brk (p + 1), rho (m - z) * φ (1 / z, s * (1 / z) ^ 2)) - ∑ q ∈ Ico (off p) (off (p + 1)), qW q * (rho (m - qZ q) * φ (1 / qZ q, s * (1 / qZ q) ^ 2))| ≤ discBound (pC p) (pR p) * (rho 0 * Real.exp (pR p ^ 2 / 4) * taylorErr p)
  · have h6 : -1 ≤ brk p := e2 ▸ (G.ordered p.zero_le hp.le).2.1
    have h7 : brk (p + 1) ≤ 1 := e3 ▸ (G.ordered hn e1).2.1
    refine (G.quadrature hp (onDisc_rho_mul (onDisc_near hφ hs hc) m) (Set.Ioo_subset_Ioo h6 h7)).trans_eq ?_
    --> ⊢ invBound (pC p) (pR p) * (rho 0 * Real.exp (pR p ^ 2 / 4)) * taylorErr p = …
    simp only [discBound, invBound]
    --> ⊢ Real.exp ((pR p / (pC p ^ 2 - pR p ^ 2)) ^ 2 / 4) * (|pC p| / √(pC p ^ 2 - pR p ^ 2)) * (rho 0 * Real.exp (pR p ^ 2 / 4)) * taylorErr p = Real.exp ((pR p / (pC p ^ 2 - pR p ^ 2)) ^ 2 / 4) * (|pC p| / √(pC p ^ 2 - pR p ^ 2)) * …
    ring
  --> hc : ¬pR p < |pC p|
  --> ⊢ |(∫ (z : ℝ) in brk p..brk (p + 1), rho (m - z) * φ (1 / z, s * (1 / z) ^ 2)) - ∑ q ∈ Ico (off p) (off (p + 1)), qW q * (rho (m - qZ q) * φ (1 / qZ q, s * (1 / qZ q) ^ 2))| ≤ 5000 * (rho 0 * Real.exp (pR p ^ 2 / 4) * taylorErr p) + 2e-24 * rho 0 * pMass p
  obtain ⟨c1, c2⟩ := h4.resolve_left hc
  --> c1 : pC p = -1 / 64;  c2 : pR p = 3 / 64
  obtain ⟨f, f1, f2⟩ := onDisc_middle hφ hs
  --> f : ℝ → ℝ;  f1 : OnDisc (-1 / 64) (3 / 64) 5000 Set.univ f
  --> f2 : ∀ (z : ℝ), z ≠ 0 → -1 / 16 < z → z < 1 / 32 → |φ (1 / z, s * (1 / z) ^ 2) - f z| ≤ 2e-24
  rw [← c1, ← c2] at f1
  --> f1 : OnDisc (pC p) (pR p) 5000 Set.univ f
  have f3 := onDisc_rho_mul f1 m
  --> f3 : OnDisc (pC p) (pR p) (5000 * (rho 0 * Real.exp (pR p ^ 2 / 4))) Set.univ fun z => rho (m - z) * f z
  have f4 : ∀ z, z ≠ 0 → brk p < z → z ≤ brk (p + 1) →
      |rho (m - z) * φ (1 / z, s * (1 / z) ^ 2) - rho (m - z) * f z| ≤ rho 0 * 2e-24 := fun z h0 ha hb =>
    near_mul_of_le ((abs_of_pos (rho_pos _)).trans_le (rho_le_rho_zero _)) (f2 z h0 (by linarith) (by linarith))
  have k1 : |(∫ z in brk p..brk (p + 1), rho (m - z) * φ (1 / z, s * (1 / z) ^ 2)) -
      ∫ z in brk p..brk (p + 1), rho (m - z) * f z| ≤ rho 0 * 2e-24 * |brk (p + 1) - brk p| := by
    rw [← intervalIntegral.integral_sub ((ray_of_nice hφ hs).integrable m).intervalIntegrable
      (onDisc_intervalIntegrable f3 h2.le h1 h3), ← Real.norm_eq_abs]
    --> ⊢ ‖∫ (x : ℝ) in brk p..brk (p + 1), rho (m - x) * φ (1 / x, s * (1 / x) ^ 2) - rho (m - x) * f x‖ ≤ …
    refine intervalIntegral.norm_integral_le_of_norm_le_const_ae ?_
    --> ⊢ ∀ᵐ (x : ℝ), x ∈ Set.uIoc (brk p) (brk (p + 1)) → ‖…‖ ≤ rho 0 * 2e-24
    filter_upwards [Measure.ae_ne volume (0 : ℝ)] with z h0 hz
    --> z : ℝ;  h0 : z ≠ 0;  hz : z ∈ Set.uIoc (brk p) (brk (p + 1))
    --> ⊢ ‖rho (m - z) * φ (1 / z, s * (1 / z) ^ 2) - rho (m - z) * f z‖ ≤ rho 0 * 2e-24
    rw [Set.uIoc_of_le h2.le] at hz
    --> hz : z ∈ Set.Ioc (brk p) (brk (p + 1))
    exact f4 z h0 hz.1 hz.2
  have k2 := G.quadrature hp f3 (Set.subset_univ _)
  --> k2 : |(∫ (z : ℝ) in brk p..brk (p + 1), rho (m - z) * f z) - ∑ q ∈ Ico (off p) (off (p + 1)), qW q * (rho (m - qZ q) * f (qZ q))| ≤ 5000 * (rho 0 * Real.exp (pR p ^ 2 / 4)) * taylorErr p
  have k3 := near_sum fun t (ht : t ∈ range (off (p + 1) - off p)) =>
    have h := h5 t (mem_range.1 ht)
    near_mul (qW (off p + t)) (f4 _ h.2.2 h.1 h.2.1.le)
  --> k3 : |∑ i ∈ range (off (p + 1) - off p), qW (off p + i) * (rho (m - qZ (off p + i)) * φ (1 / qZ (off p + i), s * (1 / qZ (off p + i)) ^ 2)) - ∑ i ∈ range (off (p + 1) - off p), qW (off p + i) * (rho (m - qZ (off p + i)) * f (qZ (off p + i)))| ≤ ∑ i ∈ range (off (p + 1) - off p), |qW (off p + i)| * (rho 0 * 2e-24)
  rw [abs_sub_comm] at k3
  --> k3 : |… - ∑ i ∈ range (off (p + 1) - off p), qW (off p + i) * (rho (m - qZ (off p + i)) * φ (1 / qZ (off p + i), s * (1 / qZ (off p + i)) ^ 2))| ≤ …
  rw [sum_Ico_eq_sum_range] at k2 ⊢
  --> k2 : |… - ∑ k ∈ range (off (p + 1) - off p), qW (off p + k) * (rho (m - qZ (off p + k)) * f (qZ (off p + k)))| ≤ …
  --> ⊢ |… - ∑ k ∈ range (off (p + 1) - off p), qW (off p + k) * (rho (m - qZ (off p + k)) * φ (1 / qZ (off p + k), s * (1 / qZ (off p + k)) ^ 2))| ≤ …
  refine (near_trans (near_trans k1 k2) k3).trans_eq ?_
  --> ⊢ rho 0 * 2e-24 * |brk (p + 1) - brk p| + 5000 * (rho 0 * Real.exp (pR p ^ 2 / 4)) * taylorErr p + ∑ i ∈ range (off (p + 1) - off p), |qW (off p + i)| * (rho 0 * 2e-24) = …
  rw [pMass, ← sum_mul, abs_of_pos (sub_pos.2 h2)]
  --> ⊢ rho 0 * 2e-24 * (brk (p + 1) - brk p) + … + (∑ i ∈ range (off (p + 1) - off p), |qW (off p + i)|) * (rho 0 * 2e-24) = … + 2e-24 * rho 0 * (brk (p + 1) - brk p + ∑ t ∈ range (off (p + 1) - off p), |qW (off p + t)|)
  ring

lemma composite (G : Grid) (hf : Integrable f) (h : lo ≤ hi) (hhi : hi ≤ panelCount)
    (hp : ∀ p, lo ≤ p → p < hi →
      |(∫ z in brk p..brk (p + 1), f z) - ∑ q ∈ Ico (off p) (off (p + 1)), qW q * f (qZ q)| ≤ panelErr p) :
    |(∫ z in brk lo..brk hi, f z) - ∑ q ∈ Ico (off lo) (off hi), qW q * f (qZ q)| ≤ ∑ p ∈ Ico lo hi, panelErr p := by
  induction hi, h using Nat.le_induction with
  --> hhi : lo ≤ panelCount;  hp : ∀ (p : ℕ), lo ≤ p → p < lo → …
  --> ⊢ |(∫ (z : ℝ) in brk lo..brk lo, f z) - ∑ q ∈ Ico (off lo) (off lo), qW q * f (qZ q)| ≤ ∑ p ∈ Ico lo lo, panelErr p
  | base => simp
  | succ p h ih =>
    --> p : ℕ;  h : lo ≤ p
    --> ih : p ≤ panelCount → (∀ (p_1 : ℕ), lo ≤ p_1 → p_1 < p → |(∫ (z : ℝ) in brk p_1..brk (p_1 + 1), f z) - ∑ q ∈ Ico (off p_1) (off (p_1 + 1)), qW q * f (qZ q)| ≤ panelErr p_1) → |(∫ (z : ℝ) in brk lo..brk p, f z) - ∑ q ∈ Ico (off lo) (off p), qW q * f (qZ q)| ≤ ∑ p ∈ Ico lo p, panelErr p
    --> hhi : p + 1 ≤ panelCount
    --> hp : ∀ (p_1 : ℕ), lo ≤ p_1 → p_1 < p + 1 → |(∫ (z : ℝ) in brk p_1..brk (p_1 + 1), f z) - ∑ q ∈ Ico (off p_1) (off (p_1 + 1)), qW q * f (qZ q)| ≤ panelErr p_1
    --> ⊢ |(∫ (z : ℝ) in brk lo..brk (p + 1), f z) - ∑ q ∈ Ico (off lo) (off (p + 1)), qW q * f (qZ q)| ≤ ∑ p ∈ Ico lo (p + 1), panelErr p
    rw [← intervalIntegral.integral_add_adjacent_intervals (b := brk p) hf.intervalIntegrable hf.intervalIntegrable,
      ← sum_Ico_consecutive _ (G.ordered h (by omega)).1 (G.panel p hhi).1, sum_Ico_succ_top h]
    --> ⊢ |((∫ (x : ℝ) in brk lo..brk p, f x) + ∫ (x : ℝ) in brk p..brk (p + 1), f x) - (∑ i ∈ Ico (off lo) (off p), qW i * f (qZ i) + ∑ i ∈ Ico (off p) (off (p + 1)), qW i * f (qZ i))| ≤ ∑ k ∈ Ico lo p, panelErr k + panelErr p
    exact near_add (ih (by omega) fun r h1 h2 => hp r h1 (by omega)) (hp p h p.lt_succ_self)

lemma interpolation (G : Grid) {d : ℕ} (hd : d < 2) (h : OnDisc (dC d) (dR d) B {x | |x| ≤ 1} f) {x : ℝ}
    (h1 : |x| ≤ 1) (h2 : |x - dC d| < dR d) (h3 : dB d x ≠ 0) :
    |f x - ∑ a ∈ range (dN d), dB d x * dL d x a * f (dX d a)| ≤ B * |dB d x| := by
  refine h.interpolation (dN d) (dX d) (fun a ha => ?_) h1 h2
  --> a : ℕ;  ha : a < dN d
  --> ⊢ dX d a ∈ {x | |x| ≤ 1} ∧ |dX d a - dC d| < dR d ∧ x ≠ dX d a ∧ ∀ b < a, dX d b < dX d a
  obtain ⟨n1, n2, n3⟩ := G.nodes d hd a ha
  --> n1 : |dX d a| ≤ 1;  n2 : |dX d a - dC d| < dR d;  n3 : ∀ b < a, dX d b < dX d a
  exact ⟨n1, n2, fun h => h3 (prod_eq_zero (mem_range.2 ha) (by simp [h])), n3⟩

lemma interpolation_zero (G : Grid) (h : OnDisc 0 (dR 0) B {x | |x| ≤ 1} f) {x : ℝ} (h1 : |x| ≤ 1)
    (h3 : dB 0 x ≠ 0) : |f x - ∑ a ∈ range nX, dB 0 x * dL 0 x a * f (dX 0 a)| ≤ B * |dB 0 x| :=
  G.interpolation two_pos (by rwa [G.discs.1]) h1 (by rw [G.discs.1, sub_zero]; exact h1.trans_lt G.discs.2.1) h3

/-- The integral over `|z| ≤ 1`. -/
lemma near (G : Grid) (hφ : Nice φ) {s : ℝ} (hs : 1 ≤ s) (m : ℝ) :
    |(∫ z in (-1)..1, rho (m - z) * φ (1 / z, s * (1 / z) ^ 2)) -
      ∑ q ∈ range nO, (∑ a ∈ range nX, LO q a * rho (m - dX 0 a)) * φ (1 / qZ q, s * (1 / qZ q) ^ 2)| ≤
      errNear := by
  obtain ⟨e1, e0, e2, e3⟩ := G.ends
  --> e1 : nearCount ≤ panelCount;  e0 : off 0 = 0;  e2 : brk 0 = -1;  e3 : brk nearCount = 1
  have hg := ray_of_nice hφ hs
  --> hg : Ray fun x => φ (x, s * x ^ 2)
  have k1 := G.composite (hg.integrable m) nearCount.zero_le e1 fun p _ hp => G.panel_near hφ hs m hp
  --> k1 : |(∫ (z : ℝ) in brk 0..brk nearCount, rho (m - z) * φ (1 / z, s * (1 / z) ^ 2)) - ∑ q ∈ Ico (off 0) (off nearCount), qW q * (rho (m - qZ q) * φ (1 / qZ q, s * (1 / qZ q) ^ 2))| ≤ ∑ p ∈ Ico 0 nearCount, panelErr p
  have hq := (G.ordered nearCount.zero_le e1).2.2
  --> hq : ∀ q ∈ Ico (off 0) (off nearCount), brk 0 < qZ q ∧ qZ q < brk nearCount
  simp only [e0, e2, e3, ← range_eq_Ico] at k1 hq
  --> k1 : |(∫ (z : ℝ) in -1..1, …) - ∑ x ∈ range (off nearCount), qW x * (rho (m - qZ x) * φ (1 / qZ x, s * (1 / qZ x) ^ 2))| ≤ ∑ x ∈ range nearCount, panelErr x
  --> hq : ∀ q ∈ range (off nearCount), -1 < qZ q ∧ qZ q < 1
  have k2 := near_sum fun q (h : q ∈ range nO) => near_mul_of_le
    ((abs_mul _ _).trans_le (mul_le_mul_of_nonneg_left (hg.bound (1 / qZ q)) (abs_nonneg (qW q))))
    (G.interpolation_zero ((onDisc_rho 0 _ m).mono le_rfl (Set.subset_univ _)) (abs_lt.2 (hq q h)).le
      (G.apart.1 q (mem_range.1 h)))
  --> k2 : |∑ i ∈ range nO, qW i * φ (1 / qZ i, s * (1 / qZ i) ^ 2) * rho (m - qZ i) - ∑ i ∈ range nO, qW i * φ (1 / qZ i, s * (1 / qZ i) ^ 2) * ∑ a ∈ range nX, dB 0 (qZ i) * dL 0 (qZ i) a * rho (m - dX 0 a)| ≤ ∑ i ∈ range nO, |qW i| * 2 * (rho 0 * Real.exp (dR 0 ^ 2 / 4) * |dB 0 (qZ i)|)
  refine near_trans k1 (near_congr k2 (sum_congr rfl fun q _ => by ring) (sum_congr rfl fun q _ => ?_) ?_)
  --> q : ℕ;  x✝ : q ∈ range nO
  --> ⊢ qW q * φ (1 / qZ q, s * (1 / qZ q) ^ 2) * ∑ a ∈ range nX, dB 0 (qZ q) * dL 0 (qZ q) a * rho (m - dX 0 a) = …
  · rw [mul_sum, sum_mul]
    --> ⊢ ∑ i ∈ range nX, … * (dB 0 (qZ q) * dL 0 (qZ q) i * rho (m - dX 0 i)) = ∑ i ∈ range nX, LO q i * rho (m - dX 0 i) * φ (1 / qZ q, s * (1 / qZ q) ^ 2)
    exact sum_congr rfl fun a _ => by rw [LO]; /-> a : ℕ;  x✝ : a ∈ range nX  ⊢ … * (dB 0 (qZ q) * dL 0 (qZ q) a * rho (m - dX 0 a)) = qW q * (dB 0 (qZ q) * dL 0 (qZ q) a) * rho (m - dX 0 a) * φ (1 / qZ q, s * (1 / qZ q) ^ 2) -/ ring
  --> ⊢ ∑ i ∈ range nO, |qW i| * 2 * (rho 0 * Real.exp (dR 0 ^ 2 / 4) * |dB 0 (qZ i)|) = 2 * gauss0 * Real.exp (dR 0 ^ 2 / 4) * ∑ q ∈ range nO, |qW q| * |dB 0 (qZ q)|
  · rw [mul_sum, gauss0_eq]
    --> ⊢ … = ∑ i ∈ range nO, 2 * rho 0 * Real.exp (dR 0 ^ 2 / 4) * (|qW i| * |dB 0 (qZ i)|)
    exact sum_congr rfl fun a _ => by ring

/-- The integral over `1 < z`. -/
lemma far (G : Grid) (hg : Ray g) {m : ℝ} {a n : ℕ} (h : nearCount ≤ lo ∧ lo ≤ hi ∧ hi ≤ panelCount ∧
      (lo = nearCount ∨ brk lo ≤ m - 16) ∧ m + 16 ≤ brk hi ∧ a + n ≤ off hi - off lo)
    {u : ℕ → ℝ} (hu : ∀ t < off hi - off lo, u t = rho (m - qZ (off lo + t))) :
    |(∫ z in Set.Ioi 1, rho (m - z) * g (1 / z)) -
      ∑ k ∈ range nZ, (∑ t ∈ range n, u (a + t) * LZ k (off lo + (a + t))) * g (dX 1 k)| ≤
      1e-27 + ∑ t ∈ range (hi - lo), panelErr (lo + t) + ∑ t ∈ range (off hi - off lo),
        u t * if a ≤ t ∧ t < a + n then errZ (off lo + t) else |qW (off lo + t)| * 2 := by
  obtain ⟨h1, h2, h3, h4, h5, h6⟩ := h
  --> h1 : nearCount ≤ lo;  h2 : lo ≤ hi;  h3 : hi ≤ panelCount;  h4 : lo = nearCount ∨ brk lo ≤ m - 16
  --> h5 : m + 16 ≤ brk hi;  h6 : a + n ≤ off hi - off lo
  obtain ⟨-, -, d1, d2, d3⟩ := G.discs
  --> d1 : dR 1 < dC 1;  d2 : dC 1 - dR 1 < 1 / brk panelCount;  d3 : 1 < dC 1 + dR 1
  obtain ⟨a1, a2, -⟩ := G.ordered h1 (h2.trans h3)
  --> a1 : off nearCount ≤ off lo;  a2 : brk nearCount ≤ brk lo
  obtain ⟨-, b2, b3⟩ := G.ordered h2 h3
  --> b2 : brk lo ≤ brk hi;  b3 : ∀ q ∈ Ico (off lo) (off hi), brk lo < qZ q ∧ qZ q < brk hi
  obtain ⟨c1, c2, -⟩ := G.ordered h3 le_rfl
  --> c1 : off hi ≤ off panelCount;  c2 : brk hi ≤ brk panelCount
  have e3 := G.ends.2.2.2
  --> e3 : brk nearCount = 1
  rw [e3] at a2
  --> a2 : 1 ≤ brk lo
  have k1 : |(∫ z in Set.Ioi 1, rho (m - z) * g (1 / z)) - ∫ z in brk lo..brk hi, rho (m - z) * g (1 / z)| ≤
      1e-27 := by
    rw [intervalIntegral.integral_of_le b2, ← setIntegral_sdiff (s := Set.Ioi 1) measurableSet_Ioc
      (hg.integrable m).integrableOn fun z hz => a2.trans_lt hz.1]
    --> ⊢ |∫ (x : ℝ) in Set.Ioi 1 \ Set.Ioc (brk lo) (brk hi), rho (m - x) * g (1 / x)| ≤ 1e-27
    refine hg.tail (measurableSet_Ioi.diff measurableSet_Ioc) fun z ⟨(z1 : 1 < z), z2⟩ => ?_
    --> z : ℝ;  x✝ : z ∈ Set.Ioi 1 \ Set.Ioc (brk lo) (brk hi);  z1 : 1 < z
    --> z2 : z ∉ Set.Ioc (brk lo) (brk hi)  ⊢ z ≤ m - 16 ∨ m + 16 ≤ z
    contrapose! z2
    --> z2 : m - 16 < z ∧ z < m + 16  ⊢ z ∈ Set.Ioc (brk lo) (brk hi)
    refine ⟨?_, by linarith [z2.2]⟩
    --> ⊢ brk lo < z
    rcases h4 with rfl | h4 <;> linarith [z2.1]
  have k2 := G.composite (hg.integrable m) h2 h3 fun p p1 p2 => G.panel_far hg m (h1.trans p1) (p2.trans_le h3)
  --> k2 : |(∫ (z : ℝ) in brk lo..brk hi, rho (m - z) * g (1 / z)) - ∑ q ∈ Ico (off lo) (off hi), qW q * (rho (m - qZ q) * g (1 / qZ q))| ≤ ∑ p ∈ Ico lo hi, panelErr p
  have hR : 0 < dR 1 := by
    have : 1 / brk panelCount ≤ 1 := div_le_one_of_le₀ (by linarith) (by linarith)
    linarith
  have k3 : ∀ q ∈ Ico (off lo) (off hi), |qW q * g (1 / qZ q) - ∑ k ∈ range nZ, LZ k q * g (dX 1 k)| ≤ errZ q := by
    intro q hq
    --> q : ℕ;  hq : q ∈ Ico (off lo) (off hi)
    obtain ⟨q1, q2⟩ := b3 q hq
    --> q1 : brk lo < qZ q;  q2 : qZ q < brk hi
    have q0 : 0 < qZ q := by linarith
    have x1 : 1 / qZ q ≤ 1 := div_le_one_of_le₀ (by linarith) q0.le
    have x2 : 1 / brk panelCount ≤ 1 / qZ q := one_div_le_one_div_of_le q0 (by linarith)
    have x3 : BZ q ≠ 0 := by
      rw [mem_Ico] at hq
      --> hq : off lo ≤ q ∧ q < off hi
      obtain ⟨t, rfl⟩ := Nat.exists_eq_add_of_le (a1.trans hq.1)
      --> t : ℕ;  hq : off lo ≤ off nearCount + t ∧ off nearCount + t < off hi
      --> q1 : brk lo < qZ (off nearCount + t);  q2 : qZ (off nearCount + t) < brk hi
      --> q0 : 0 < qZ (off nearCount + t);  x1 : 1 / qZ (off nearCount + t) ≤ 1
      --> x2 : 1 / brk panelCount ≤ 1 / qZ (off nearCount + t)  ⊢ BZ (off nearCount + t) ≠ 0
      exact G.apart.2.1 t (by unfold nQ nO; /-> ⊢ t < off panelCount - off nearCount -/ omega)
    have := G.interpolation one_lt_two (hg.onDisc hR d1) (x := 1 / qZ q) (by rwa [abs_of_pos (by positivity)])
      (abs_lt.2 ⟨by linarith, by linarith⟩) x3
    --> this : |g (1 / qZ q) - ∑ a ∈ range (dN 1), dB 1 (1 / qZ q) * dL 1 (1 / qZ q) a * g (dX 1 a)| ≤ (1 + (dC 1 + dR 1) ^ 4) * Real.exp (dR 1 ^ 2 / 4) * (|dC 1| / √(dC 1 ^ 2 - dR 1 ^ 2)) * |dB 1 (1 / qZ q)|
    refine near_congr (near_mul (qW q) this) rfl ?_ rfl
    --> ⊢ qW q * ∑ a ∈ range (dN 1), dB 1 (1 / qZ q) * dL 1 (1 / qZ q) a * g (dX 1 a) = ∑ k ∈ range nZ, LZ k q * g (dX 1 k)
    rw [mul_sum]
    --> ⊢ ∑ i ∈ range (dN 1), qW q * (dB 1 (1 / qZ q) * dL 1 (1 / qZ q) i * g (dX 1 i)) = ∑ k ∈ range nZ, LZ k q * g (dX 1 k)
    exact sum_congr rfl fun k _ => by rw [LZ, BZ]; /-> k : ℕ;  x✝ : k ∈ range nZ  ⊢ qW q * (dB 1 (1 / qZ q) * dL 1 (1 / qZ q) k * g (dX 1 k)) = qW q * (dB 1 (1 / qZ q) * dL 1 (1 / qZ q) k) * g (dX 1 k) -/ ring
  rw [sum_Ico_eq_sum_range, sum_Ico_eq_sum_range] at k2
  --> k2 : |… - ∑ k ∈ range (off hi - off lo), qW (off lo + k) * (rho (m - qZ (off lo + k)) * g (1 / qZ (off lo + k)))| ≤ ∑ k ∈ range (hi - lo), panelErr (lo + k)
  refine near_trans (near_trans k1 k2) (near_congr (near_sum (b := fun t =>
    if a ≤ t ∧ t < a + n then u t * ∑ k ∈ range nZ, LZ k (off lo + t) * g (dX 1 k) else 0) fun t ht => ?_) rfl ?_ rfl)
  --> t : ℕ;  ht : t ∈ range (off hi - off lo)
  --> ⊢ |qW (off lo + t) * (rho (m - qZ (off lo + t)) * g (1 / qZ (off lo + t))) - if a ≤ t ∧ t < a + n then u t * ∑ k ∈ range nZ, LZ k (off lo + t) * g (dX 1 k) else 0| ≤ …
  · rw [mem_range] at ht
    --> ht : t < off hi - off lo
    rw [hu t ht, mul_left_comm, ← mul_ite_zero]
    --> ⊢ |rho (m - qZ (off lo + t)) * (qW (off lo + t) * g (1 / qZ (off lo + t))) - rho (m - qZ (off lo + t)) * if a ≤ t ∧ t < a + n then … else 0| ≤ rho (m - qZ (off lo + t)) * …
    refine near_mul_of_le (abs_of_pos (rho_pos _)).le ?_
    --> ⊢ |qW (off lo + t) * g (1 / qZ (off lo + t)) - …| ≤ …
    split_ifs
    --> h✝ : a ≤ t ∧ t < a + n  ⊢ |… - …| ≤ errZ (off lo + t)
    · exact k3 _ (mem_Ico.2 (by omega))
    --> h✝ : ¬(a ≤ t ∧ t < a + n)  ⊢ |qW (off lo + t) * g (1 / qZ (off lo + t)) - 0| ≤ |qW (off lo + t)| * 2
    · grw [sub_zero, abs_mul, hg.bound]
  --> ⊢ (∑ i ∈ range (off hi - off lo), if a ≤ i ∧ i < a + n then u i * ∑ k ∈ range nZ, LZ k (off lo + i) * g (dX 1 k) else 0) = …
  · simp only [sum_ite_window h6, sum_mul, mul_sum, mul_assoc]
    --> ⊢ ∑ t ∈ range n, ∑ i ∈ range nZ, u (a + t) * (LZ i (off lo + (a + t)) * g (dX 1 i)) = ∑ x ∈ range nZ, ∑ x_1 ∈ range n, u (a + x_1) * (LZ x (off lo + (a + x_1)) * g (dX 1 x))
    exact sum_comm

lemma abs_xK_le (G : Grid) {k : ℕ} (hk : k < nZ + nZ) : |xK (nO + k)| ≤ 1 := by
  rw [xK, if_neg (by omega), Nat.add_sub_cancel_left]
  --> ⊢ |if k < nZ then dX 1 k else -dX 1 (k - nZ)| ≤ 1
  split_ifs with h
  --> h : k < nZ  ⊢ |dX 1 k| ≤ 1
  · exact (G.nodes 1 one_lt_two k h).1
  --> h : ¬k < nZ  ⊢ |(-dX 1 (k - nZ))| ≤ 1
  · rw [abs_neg]
    --> ⊢ |dX 1 (k - nZ)| ≤ 1
    exact (G.nodes 1 one_lt_two (k - nZ) (show _ < nZ by omega)).1

/-- Moving a mass with `|x| ≤ 1` to the nodes of disc 0. -/
lemma moveX (G : Grid) (hφ : Nice φ) {k l : ℕ} (hk : k < nZ + nZ) (hl : l < nS) :
    |φ (xK (nO + k), sS l) - ∑ a ∈ range nX, LX a k * φ (dX 0 a, sS l)| ≤ errX k :=
  G.interpolation_zero (onDisc_inner hφ (G.levels l hl).2.1 _) (G.abs_xK_le hk) (G.apart.2.2 k hk)

/-- Moving a mass to the grid in `S`. -/
lemma moveS (G : Grid) (hφ : Nice φ) {k j : ℕ} (hk : k < nK) (hj : j < nS) :
    |φ (xK k, (1 + sS j) * xK k ^ 2) - ∑ l ∈ range nS, sT k l j * φ (xK k, sS l)| ≤ 2 * (4 * |sB k j|) := by
  obtain ⟨w1, w2, -, -⟩ := G.windows k hk j hj
  --> w1 : sB k j ≠ 0;  w2 : winLo (cell k j) + winLen (cell k j) ≤ nS
  have hS := (G.levels j hj).2.1
  --> hS : 0 ≤ sS j
  refine hφ.mix _ _ _ _ _ _ (by positivity) (fun l hl => (G.levels l hl).2.1) fun t h0 h1 => ?_
  --> t : ℝ;  h0 : 0 ≤ t;  h1 : t ≤ 1
  --> ⊢ |1 / (1 + t * ((1 + sS j) * xK k ^ 2)) - ∑ j_1 ∈ range nS, sT k j_1 j * (1 / (1 + t * sS j_1))| ≤ 4 * |sB k j|
  have hw : 0 < sW k j := Real.sqrt_pos.2 (by positivity)
  refine near_congr (halfPlane_interpolation hw h0 h1 (winLen (cell k j)) (fun a => sP (winLo (cell k j) + a))
    fun a ha => ?_) ?_ ?_ rfl
  --> a : ℕ;  ha : a < winLen (cell k j)
  --> ⊢ 0 < sP (winLo (cell k j) + a) ∧ sW k j ≠ sP (winLo (cell k j) + a) ∧ ∀ b < a, sP (winLo (cell k j) + b) < sP (winLo (cell k j) + a)
  · obtain ⟨l1, -, l2⟩ := G.levels (winLo (cell k j) + a) (by omega)
    --> l1 : 0 < sP (winLo (cell k j) + a);  l2 : ∀ l < winLo (cell k j) + a, sP l < sP (winLo (cell k j) + a)
    exact ⟨l1, fun h => w1 (prod_eq_zero (mem_range.2 ha) (by simp [h])), fun b hb => l2 _ (by omega)⟩
  --> ⊢ 1 / (1 + t * (sW k j ^ 2 - 3 / 4)) = 1 / (1 + t * ((1 + sS j) * xK k ^ 2))
  · rw [sW, Real.sq_sqrt (by positivity), add_sub_cancel_right]
  --> ⊢ ∑ a ∈ range (winLen (cell k j)), ((∏ b ∈ range (winLen (cell k j)), (sW k j - sP (winLo (cell k j) + b)) / (sW k j + sP (winLo (cell k j) + b))) * ∏ b ∈ range (winLen (cell k j)), (sP (winLo (cell k j) + a) + sP (winLo (cell k j) + b)) / if b = a then 1 else sP (winLo (cell k j) + a) - sP (winLo (cell k j) + b)) / (sW k j - sP (winLo (cell k j) + a)) * (1 / (1 + t * (sP (winLo (cell k j) + a) ^ 2 - 3 / 4))) = …
  · rw [sum_window w2 _ fun l _ hl => by rw [sT, if_neg hl, zero_mul]]
    --> ⊢ … = ∑ t_1 ∈ range (winLen (cell k j)), sT k (winLo (cell k j) + t_1) j * (1 / (1 + t * sS (winLo (cell k j) + t_1)))
    refine sum_congr rfl fun a ha => ?_
    --> a : ℕ;  ha : a ∈ range (winLen (cell k j))
    --> ⊢ … = sT k (winLo (cell k j) + a) j * (1 / (1 + t * sS (winLo (cell k j) + a)))
    rw [mem_range] at ha
    --> ha : a < winLen (cell k j)
    rw [sT, if_pos (by omega)]
    --> ⊢ … = sB k j * sD (cell k j) (winLo (cell k j) + a) / (sW k j - sP (winLo (cell k j) + a)) * …
    simp only [sD, sB, sS, Nat.add_left_cancel_iff]

lemma gather (G : Grid) {k l n : ℕ} (hk : k < nK) (hn : n ≤ nS) (u : ℕ → ℝ) : ∑ j ∈ range n, sT k l j * u j =
    ∑ t ∈ range (min (srcLen k l) (n - srcLo k l)), sT k l (srcLo k l + t) * u (srcLo k l + t) := by
  have h0 : ∀ j < n, ¬(srcLo k l ≤ j ∧ j < srcLo k l + srcLen k l) → sT k l j * u j = 0 := fun j hj h => by
    --> j : ℕ;  hj : j < n;  h : ¬(srcLo k l ≤ j ∧ j < srcLo k l + srcLen k l)  ⊢ sT k l j * u j = 0
    rw [sT, if_neg, zero_mul]
    --> ⊢ ¬(winLo (cell k j) ≤ l ∧ l < winLo (cell k j) + winLen (cell k j))
    rintro ⟨h1, h2⟩
    --> h1 : winLo (cell k j) ≤ l;  h2 : l < winLo (cell k j) + winLen (cell k j)  ⊢ False
    obtain ⟨t, rfl⟩ := Nat.exists_eq_add_of_le h1
    --> t : ℕ
    --> h : ¬(srcLo k (winLo (cell k j) + t) ≤ j ∧ j < srcLo k (winLo (cell k j) + t) + srcLen k (winLo (cell k j) + t))
    --> h1 : winLo (cell k j) ≤ winLo (cell k j) + t
    --> h2 : winLo (cell k j) + t < winLo (cell k j) + winLen (cell k j)
    exact h ((G.windows k hk j (hj.trans_le hn)).2.2.2 t (by omega))
  rcases le_total (srcLo k l) n with h | h
  --> h : srcLo k l ≤ n
  · exact sum_window (by omega) _ fun j hj h => h0 j hj (by omega)
  --> h : n ≤ srcLo k l
  · rw [Nat.sub_eq_zero_of_le h, Nat.min_zero, sum_range_zero]
    --> ⊢ ∑ j ∈ range n, sT k l j * u j = 0
    exact sum_eq_zero fun j hj => h0 j (mem_range.1 hj) (by rw [mem_range] at hj; /-> j : ℕ;  hj : j < n  ⊢ ¬(srcLo k l ≤ j ∧ j < srcLo k l + srcLen k l) -/ omega)

end Grid

end IPR.Cert

end

section -- Cert.Step


/-! The given masses are nearly stationary for the true chain, on `Nice` test functions.
The definitions down to `nodeErr_eq` repeat the inner tables of `Numerics.nodeErr`. -/

namespace IPR.Cert

open MeasureTheory Finset Numerics

noncomputable section

variable (e : ℕ)

def decoded (j a : ℕ) : ℝ := ∑ r ∈ range (rankAt a j), coef e r * Numerics.basis a j r

def outerW (k j : ℕ) : ℝ := ∑ a ∈ range nX, LO k a * decoded e j (nX + a)

def toLevel (k l : ℕ) (u : ℕ → ℝ) : ℝ :=
  ∑ t ∈ range (min (srcLen k l) (levelCount e - srcLo k l)), sT k l (srcLo k l + t) * u (srcLo k l + t)

/-- The mass at `(xM i, sS j)`. -/
def givenV (j i : ℕ) : ℝ := if i < nO then toLevel e i j (outerW e i) else decoded e j (i - nO)

def gaussAt (i s t : ℕ) : ℝ :=
  if t < off (pHi e i s) - off (pLo e i s) then gauss (mid e i s - qZ (off (pLo e i s) + t)) else 0

def farK (i s k : ℕ) : ℝ :=
  ∑ t ∈ range (tLen e i s), gaussAt e i s (tLo e i s + t) * LZ k (off (pLo e i s) + (tLo e i s + t))

def errFar (i s : ℕ) : ℝ := 1e-27 + ∑ t ∈ range (pHi e i s - pLo e i s), panelErr (pLo e i s + t) +
  ∑ t ∈ range (off (pHi e i s) - off (pLo e i s)), gaussAt e i s t *
    if tLo e i s ≤ t ∧ t < tLo e i s + tLen e i s then errZ (off (pLo e i s) + t) else |qW (off (pLo e i s) + t)| * 2

def errQ (i : ℕ) : ℝ := errNear + errFar e i 0 + errFar e i 1

def kerK (a i : ℕ) : ℝ :=
  if a < nX then gauss (mid e i 0 - dX 0 a) else if a - nX < nZ then farK e i 0 (a - nX) else farK e i 1 (a - nX - nZ)

def spanH (a j lo hi : ℕ) : ℝ := ∑ t ∈ range (hi - lo), kerK e a (lo + t) * givenV e j (lo + t)

def massH (a j : ℕ) : ℝ := spanH e a j (cut e j (rowGroup a) 0) (cut e j (rowGroup a) 1) +
  spanH e a j (cut e j (rowGroup a) 2) (cut e j (rowGroup a) 3)

def massW (k j : ℕ) : ℝ := if k < nO then outerW e k j else massH e (nX + (k - nO)) j

def massU (k l : ℕ) : ℝ := if k < nO then toLevel e k l (outerW e k) else toLevel e k l (massH e (nX + (k - nO)))

def massV (l i : ℕ) : ℝ := if i < nO then massU e i l else ∑ k ∈ range (nZ + nZ), LX (i - nO) k * massU e (nO + k) l

abbrev Used (j g i : ℕ) : Prop := cut e j g 0 ≤ i ∧ i < cut e j g 1 ∨ cut e j g 2 ≤ i ∧ i < cut e j g 3

def skipErr : ℝ := ∑ j ∈ range (levelCount e), ∑ i ∈ range nM, ∑ g ∈ range 3,
  if Used e j g i then 0 else (∑ a ∈ range nA, if rowGroup a = g then |kerK e a i| else 0) * |givenV e j i|

def totalV : ℝ := ∑ j ∈ range (levelCount e), ∑ i ∈ range nM, |givenV e j i|

def densityErr : ℝ := skipErr e + ∑ j ∈ range (levelCount e), ∑ a ∈ range nX, |massH e a j - decoded e j (nX + a)|

def stepErr : ℝ :=
  ∑ i ∈ range nM, errQ e i * ∑ j ∈ range (levelCount e), |givenV e j i| +
    2 * densityErr e +
    8 * ∑ k ∈ range nK, ∑ j ∈ range (levelCount e), |massW e k j| * |sB k j| +
    2 * ∑ t ∈ range (nS - levelCount e), ∑ k ∈ range nK, |massU e k (levelCount e + t)| +
    ∑ l ∈ range (levelCount e), ∑ k ∈ range (nZ + nZ), |massU e (nO + k) l| * errX k +
    2 * ∑ j ∈ range (levelCount e), ∑ i ∈ range nM, |massV e j i - givenV e j i|

def pairing (H : ℕ → ℕ → ℝ) : ℝ := ∑ j ∈ range (levelCount e), ∑ a ∈ range nX,
  givenV e j (nO + a) * ((1 + dX 0 a ^ 4) * ∑ l ∈ range (levelCount e), pairS j l * H a l)

def pairErr : ℝ := gauss0 * (2 + totalV e) *
  (750 * stepErr e + 2 * |∑ j ∈ range (levelCount e), ∑ i ∈ range nM, givenV e j i - 1| +
    2e-23 * ∑ j ∈ range (levelCount e), ∑ i ∈ range nM, |givenV e j i| * growth j) + 1e-22

lemma nodeErr_eq : nodeErr e = pairErr e + totalV e * (2 * skipErr e) + |pairing e (massH e) - claim e| := rfl

/-- `massH` with nothing left out. -/
def fullH (a j : ℕ) : ℝ := ∑ i ∈ range nM, kerK e a i * givenV e j i

/-- From the rows of the kernel to masses at the points `xK`. -/
def spread (H : ℕ → ℕ → ℝ) (k j : ℕ) : ℝ := if k < nO then ∑ a ∈ range nX, LO k a * H a j else H (nX + (k - nO)) j

lemma gaussAt_eq (i s t : ℕ) (ht : t < off (pHi e i s) - off (pLo e i s)) :
    gaussAt e i s t = rho (mid e i s - qZ (off (pLo e i s) + t)) := if_pos ht

lemma integral_split {f : ℝ → ℝ} (hf : Integrable f) :
    ∫ z, f z = (∫ z in (-1)..1, f z) + (∫ z in Set.Ioi 1, f z) + ∫ z in Set.Ioi 1, f (-z) := by
  rw [integral_comp_neg_Ioi, ← intervalIntegral.integral_Iic_sub_Iic hf.integrableOn hf.integrableOn,
    ← intervalIntegral.integral_Iic_add_Ioi (b := 1) hf.integrableOn hf.integrableOn]
  --> ⊢ ∫ (x : ℝ) in Set.Iic 1, f x ∂volume + ∫ (x : ℝ) in Set.Ioi 1, f x ∂volume = (∫ (x : ℝ) in Set.Iic 1, f x ∂volume - ∫ (x : ℝ) in Set.Iic (-1), f x ∂volume + ∫ (z : ℝ) in Set.Ioi 1, f z) + ∫ (x : ℝ) in Set.Iic (-1), f x
  ring

lemma not_add_lt (a b : ℕ) : ¬a + b < a := by omega

lemma spread_fullH (k j : ℕ) : spread (fullH e) k j = ∑ i ∈ range nM, spread (kerK e) k i * givenV e j i := by
  unfold spread fullH
  --> ⊢ (if k < nO then ∑ a ∈ range nX, LO k a * ∑ i ∈ range nM, kerK e a i * givenV e j i else ∑ i ∈ range nM, kerK e (nX + (k - nO)) i * givenV e j i) = ∑ i ∈ range nM, (if k < nO then ∑ a ∈ range nX, LO k a * kerK e a i else kerK e (nX + (k - nO)) i) * givenV e j i
  split_ifs
  --> h✝ : k < nO  ⊢ … = ∑ x ∈ range nM, (∑ a ∈ range nX, LO k a * kerK e a x) * givenV e j x
  · simp only [mul_sum, sum_mul, mul_assoc]
    --> ⊢ ∑ x ∈ range nX, ∑ i ∈ range nM, LO k x * (kerK e x i * givenV e j i) = ∑ x ∈ range nM, ∑ x_1 ∈ range nX, LO k x_1 * (kerK e x_1 x * givenV e j x)
    exact sum_comm
  --> h✝ : ¬k < nO  ⊢ … = ∑ i ∈ range nM, kerK e (nX + (k - nO)) i * givenV e j i
  · rfl

lemma massW_eq : massW e = spread fun a j => if a < nX then decoded e j (nX + a) else massH e a j := by
  ext k j
  --> k j : ℕ  ⊢ massW e k j = spread (fun a j => if a < nX then decoded e j (nX + a) else massH e a j) k j
  exact if_congr Iff.rfl (sum_congr rfl fun a ha => congrArg _ (if_pos (mem_range.1 ha)).symm)
    (if_neg (not_add_lt _ _)).symm

lemma massU_eq (k l : ℕ) : massU e k l = toLevel e k l (massW e k) := by
  unfold massU massW
  --> ⊢ (if k < nO then toLevel e k l (outerW e k) else toLevel e k l (massH e (nX + (k - nO)))) = toLevel e k l fun j => if k < nO then outerW e k j else massH e (nX + (k - nO)) j
  split_ifs <;> rfl

lemma rowGroup_lt (a : ℕ) : rowGroup a < 3 := by
  unfold rowGroup
  --> ⊢ (if a < nX then 0 else if a - nX < nZ then 1 else 2) < 3
  split_ifs <;> omega

lemma near_masses {m n : ℕ} {a b f : ℕ → ℕ → ℝ} (hf : ∀ j < m, ∀ i, |f j i| ≤ 2) :
    |∑ j ∈ range m, ∑ i ∈ range n, a j i * f j i - ∑ j ∈ range m, ∑ i ∈ range n, b j i * f j i| ≤
      2 * ∑ j ∈ range m, ∑ i ∈ range n, |a j i - b j i| := by
  simp only [mul_sum]
  --> ⊢ … ≤ ∑ x ∈ range m, ∑ i ∈ range n, 2 * |a x i - b x i|
  exact near_sum fun j hj => near_sum fun i _ =>
    near_congr (near_mul_of_le (hf j (mem_range.1 hj) i) le_rfl) (mul_comm _ _) (mul_comm _ _) rfl

variable {e} {φ : ℝ × ℝ → ℝ}

namespace Grid

lemma level_lt (G : Grid) (he : e < nE) {j : ℕ} (hj : j < levelCount e) : j < nS := hj.trans_le (G.cuts e he).1

lemma moveQ (G : Grid) (hφ : Nice φ) (he : e < nE) {i j : ℕ} (hi : i < nM) (hj : j < nS) :
    |P (e * 0.05) φ (xM i, sS j) - ∑ k ∈ range nK, spread (kerK e) k i * φ (xK k, (1 + sS j) * xK k ^ 2)| ≤
      errQ e i := by
  have hs : 1 ≤ 1 + sS j := le_add_of_nonneg_right (G.levels j hj).2.1
  have hg := ray_of_nice hφ hs
  --> hg : Ray fun x => φ (x, (1 + sS j) * x ^ 2)
  refine near_congr (near_add (near_add (G.near hφ hs (mid e i 0))
    (G.far hg (G.reach e he i hi 0 two_pos) (gaussAt_eq e i 0)))
    (G.far hg.neg (G.reach e he i hi 1 one_lt_two) (gaussAt_eq e i 1))) ?_ ?_ rfl
  --> ⊢ ((∫ (z : ℝ) in -1..1, rho (mid e i 0 - z) * φ (1 / z, (1 + sS j) * (1 / z) ^ 2)) + ∫ (z : ℝ) in Set.Ioi 1, rho (mid e i 0 - z) * φ (1 / z, (1 + sS j) * (1 / z) ^ 2)) + ∫ (z : ℝ) in Set.Ioi 1, rho (mid e i 1 - z) * φ (-(1 / z), (1 + sS j) * (-(1 / z)) ^ 2) = P (↑e * 5e-2) φ (xM i, sS j)
  · have : P (e * 0.05) φ (xM i, sS j) = ∫ z, rho (mid e i 0 - z) * φ (1 / z, (1 + sS j) * (1 / z) ^ 2) := by
      simp only [P, mid, one_div_pow, mul_one_div, if_true]
    rw [this, integral_split (hg.integrable _)]
    --> ⊢ … = ((∫ (z : ℝ) in -1..1, rho (mid e i 0 - z) * φ (1 / z, (1 + sS j) * (1 / z) ^ 2)) + ∫ (z : ℝ) in Set.Ioi 1, rho (mid e i 0 - z) * φ (1 / z, (1 + sS j) * (1 / z) ^ 2)) + ∫ (z : ℝ) in Set.Ioi 1, rho (mid e i 0 - -z) * φ (1 / -z, (1 + sS j) * (1 / -z) ^ 2)
    congr 2 with z
    --> z : ℝ
    --> ⊢ rho (mid e i 1 - z) * φ (-(1 / z), (1 + sS j) * (-(1 / z)) ^ 2) = rho (mid e i 0 - -z) * φ (1 / -z, (1 + sS j) * (1 / -z) ^ 2)
    rw [div_neg, ← rho_neg, mid, mid, if_neg one_ne_zero, if_pos rfl, neg_sub', neg_neg]
  · rw [nK, sum_range_add, sum_range_add, add_assoc]
    refine congrArg₂ _ (sum_congr rfl fun k hk => ?_)
      (congrArg₂ _ (sum_congr rfl fun k hk => ?_) (sum_congr rfl fun k hk => ?_)) <;>
    simp only [spread, xK, kerK, mem_range.1 hk, not_add_lt, Nat.add_sub_cancel_left, if_true, if_false, farK]
    --> k : ℕ;  hk : k ∈ range nO  ⊢ (long)
    congr 1
    --> ⊢ ∑ a ∈ range nX, LO k a * rho (mid e i 0 - dX 0 a) = ∑ a ∈ range nX, LO k a * if a < nX then gauss (mid e i 0 - dX 0 a) else if a - nX < nZ then ∑ t ∈ range (tLen e i 0), gaussAt e i 0 (tLo e i 0 + t) * LZ (a - nX) (off (pLo e i 0) + (tLo e i 0 + t)) else ∑ t ∈ range (tLen e i 1), gaussAt e i 1 (tLo e i 1 + t) * LZ (a - nX - nZ) (off (pLo e i 1) + (tLo e i 1 + t))
    exact sum_congr rfl fun a ha => by rw [if_pos (mem_range.1 ha), gauss_eq]

lemma stageQ (G : Grid) (hφ : Nice φ) (he : e < nE) :
    |∑ j ∈ range (levelCount e), ∑ i ∈ range nM, givenV e j i * P (e * 0.05) φ (xM i, sS j) -
      ∑ j ∈ range (levelCount e), ∑ k ∈ range nK, spread (fullH e) k j * φ (xK k, (1 + sS j) * xK k ^ 2)| ≤
      ∑ i ∈ range nM, errQ e i * ∑ j ∈ range (levelCount e), |givenV e j i| := by
  refine near_congr (near_sum fun j hj => near_sum fun i hi =>
    near_mul (givenV e j i) (G.moveQ hφ he (mem_range.1 hi) (G.level_lt he (mem_range.1 hj)))) rfl ?_ ?_
  --> ⊢ ∑ i ∈ range (levelCount e), ∑ i_1 ∈ range nM, givenV e i i_1 * ∑ k ∈ range nK, spread (kerK e) k i_1 * φ (xK k, (1 + sS i) * xK k ^ 2) = …
  · refine sum_congr rfl fun j _ => ?_
    --> j : ℕ;  x✝ : j ∈ range (levelCount e)
    --> ⊢ ∑ i ∈ range nM, givenV e j i * ∑ k ∈ range nK, spread (kerK e) k i * φ (xK k, (1 + sS j) * xK k ^ 2) = …
    simp only [spread_fullH, mul_sum, sum_mul]
    --> ⊢ ∑ x ∈ range nM, ∑ i ∈ range nK, givenV e j x * (spread (kerK e) i x * φ (xK i, (1 + sS j) * xK i ^ 2)) = ∑ x ∈ range nK, ∑ i ∈ range nM, spread (kerK e) x i * givenV e j i * φ (xK x, (1 + sS j) * xK x ^ 2)
    exact sum_comm.trans (sum_congr rfl fun k _ => sum_congr rfl fun i _ => by ring)
  --> ⊢ ∑ i ∈ range (levelCount e), ∑ i_1 ∈ range nM, |givenV e i i_1| * errQ e i_1 = …
  · exact sum_comm.trans (sum_congr rfl fun i _ => by rw [← sum_mul, mul_comm])

lemma massH_eq (G : Grid) (he : e < nE) {j : ℕ} (hj : j < levelCount e) (a : ℕ) :
    massH e a j = ∑ i ∈ range nM, if Used e j (rowGroup a) i then kerK e a i * givenV e j i else 0 := by
  have h := (G.cuts e he).2 j hj _ (rowGroup_lt a)
  --> h : cut e j (rowGroup a) 0 ≤ cut e j (rowGroup a) 1 ∧ cut e j (rowGroup a) 1 ≤ cut e j (rowGroup a) 2 ∧ cut e j (rowGroup a) 2 ≤ cut e j (rowGroup a) 3 ∧ cut e j (rowGroup a) 3 ≤ nM
  have hs (lo hi : ℕ) : spanH e a j lo hi = ∑ i ∈ Ico lo hi, kerK e a i * givenV e j i := by
    rw [sum_Ico_eq_sum_range, spanH]
  rw [massH, hs, hs, ← sum_filter, ← sum_union]
  --> ⊢ ∑ x ∈ Ico (cut e j (rowGroup a) 0) (cut e j (rowGroup a) 1) ∪ Ico (cut e j (rowGroup a) 2) (cut e j (rowGroup a) 3), kerK e a x * givenV e j x = ∑ a_1 ∈ range nM with Used e j (rowGroup a) a_1, kerK e a a_1 * givenV e j a_1
  · refine sum_congr (Finset.ext fun i => ?_) fun _ _ => rfl
    --> i : ℕ  ⊢ i ∈ … ↔ i ∈ {a_1 ∈ range nM | Used e j (rowGroup a) a_1}
    simp only [mem_union, mem_Ico, mem_filter, mem_range, Used]
    --> ⊢ cut e j (rowGroup a) 0 ≤ i ∧ i < cut e j (rowGroup a) 1 ∨ cut e j (rowGroup a) 2 ≤ i ∧ i < cut e j (rowGroup a) 3 ↔ i < nM ∧ (cut e j (rowGroup a) 0 ≤ i ∧ i < cut e j (rowGroup a) 1 ∨ cut e j (rowGroup a) 2 ≤ i ∧ i < cut e j (rowGroup a) 3)
    omega
  --> ⊢ Disjoint (Ico (cut e j (rowGroup a) 0) (cut e j (rowGroup a) 1)) (Ico (cut e j (rowGroup a) 2) (cut e j (rowGroup a) 3))
  · simp only [disjoint_left, mem_Ico]
    --> ⊢ ∀ ⦃a_1 : ℕ⦄, cut e j (rowGroup a) 0 ≤ a_1 ∧ a_1 < cut e j (rowGroup a) 1 → ¬(cut e j (rowGroup a) 2 ≤ a_1 ∧ a_1 < cut e j (rowGroup a) 3)
    omega

lemma skip_le (G : Grid) (he : e < nE) :
    ∑ j ∈ range (levelCount e), ∑ a ∈ range nA, |fullH e a j - massH e a j| ≤ skipErr e := by
  refine sum_le_sum fun j hj => ?_
  --> j : ℕ;  hj : j ∈ range (levelCount e)
  --> ⊢ … ≤ ∑ i ∈ range nM, ∑ g ∈ range 3, if Used e j g i then 0 else (∑ a ∈ range nA, if rowGroup a = g then |kerK e a i| else 0) * |givenV e j i|
  have h (a : ℕ) : |fullH e a j - massH e a j| ≤ ∑ i ∈ range nM, ∑ g ∈ range 3,
      if rowGroup a = g then (if Used e j g i then 0 else |kerK e a i| * |givenV e j i|) else 0 := by
    rw [G.massH_eq he (mem_range.1 hj)]
    --> ⊢ |fullH e a j - ∑ i ∈ range nM, if Used e j (rowGroup a) i then kerK e a i * givenV e j i else 0| ≤ …
    refine near_sum fun i _ => ?_
    --> i : ℕ;  x✝ : i ∈ range nM  ⊢ |kerK e a i * givenV e j i - …| ≤ …
    rw [sum_ite_eq, if_pos (mem_range.2 (rowGroup_lt a))]
    --> ⊢ … ≤ if Used e j (rowGroup a) i then 0 else |kerK e a i| * |givenV e j i|
    split_ifs <;> simp
  refine (sum_le_sum fun a _ => h a).trans_eq (sum_comm.trans (sum_congr rfl fun i _ =>
    sum_comm.trans (sum_congr rfl fun g _ => ?_)))
  --> i : ℕ;  x✝¹ : i ∈ range nM;  g : ℕ;  x✝ : g ∈ range 3
  --> ⊢ (∑ x ∈ range nA, if rowGroup x = g then if Used e j g i then 0 else |kerK e x i| * |givenV e j i| else 0) = …
  split_ifs <;> simp [sum_mul]

lemma spread_le (G : Grid) (H H' : ℕ → ℕ → ℝ) (j : ℕ) :
    ∑ k ∈ range nK, |spread H k j - spread H' k j| ≤ ∑ a ∈ range nA, |H a j - H' a j| := by
  rw [nK, nA, sum_range_add _ nO, sum_range_add _ nX]
  --> ⊢ ∑ x ∈ range nO, |spread H x j - spread H' x j| + ∑ x ∈ range (nZ + nZ), |spread H (nO + x) j - spread H' (nO + x) j| ≤ ∑ x ∈ range nX, |H x j - H' x j| + ∑ x ∈ range (nZ + nZ), |H (nX + x) j - H' (nX + x) j|
  refine add_le_add ?_ (by simp only [spread, not_add_lt, if_false, Nat.add_sub_cancel_left, le_rfl])
  --> ⊢ ∑ x ∈ range nO, |spread H x j - spread H' x j| ≤ ∑ x ∈ range nX, |H x j - H' x j|
  refine (sum_le_sum (g := fun k => ∑ a ∈ range nX, |LO k a| * |H a j - H' a j|) fun k hk => ?_).trans
    (sum_comm.trans_le (sum_le_sum fun a ha => ?_))
  --> k : ℕ;  hk : k ∈ range nO
  --> ⊢ |spread H k j - spread H' k j| ≤ ∑ a ∈ range nX, |LO k a| * |H a j - H' a j|
  · simp only [spread, if_pos (mem_range.1 hk)]
    --> ⊢ |∑ a ∈ range nX, LO k a * H a j - ∑ a ∈ range nX, LO k a * H' a j| ≤ …
    exact near_sum fun a _ => near_mul _ le_rfl
  --> a : ℕ;  ha : a ∈ range nX  ⊢ ∑ x ∈ range nO, |LO x a| * |H a j - H' a j| ≤ |H a j - H' a j|
  · grw [← sum_mul, G.columns a (mem_range.1 ha), one_mul]

lemma stageH (G : Grid) (hφ : Nice φ) (he : e < nE) :
    |∑ j ∈ range (levelCount e), ∑ k ∈ range nK, spread (fullH e) k j * φ (xK k, (1 + sS j) * xK k ^ 2) -
      ∑ j ∈ range (levelCount e), ∑ k ∈ range nK, massW e k j * φ (xK k, (1 + sS j) * xK k ^ 2)| ≤
      2 * densityErr e := by
  refine (near_masses fun j hj k => abs_le_two hφ _ ?_).trans (mul_le_mul_of_nonneg_left ?_ zero_le_two)
  --> j : ℕ;  hj : j < levelCount e;  k : ℕ  ⊢ 0 ≤ (1 + sS j) * xK k ^ 2
  · have := (G.levels j (G.level_lt he hj)).2.1
    --> this : 0 ≤ sS j
    positivity
  --> ⊢ ∑ j ∈ range (levelCount e), ∑ i ∈ range nK, |spread (fullH e) i j - massW e i j| ≤ densityErr e
  grw [densityErr, ← G.skip_le he, ← sum_add_distrib, massW_eq]
  --> ⊢ ∑ j ∈ range (levelCount e), ∑ i ∈ range nK, |spread (fullH e) i j - spread (fun a j => if a < nX then decoded e j (nX + a) else massH e a j) i j| ≤ ∑ x ∈ range (levelCount e), (∑ a ∈ range nA, |fullH e a x - massH e a x| + ∑ a ∈ range nX, |massH e a x - decoded e x (nX + a)|)
  refine sum_le_sum fun j _ => (G.spread_le _ _ j).trans ?_
  --> j : ℕ;  x✝ : j ∈ range (levelCount e)
  --> ⊢ ∑ a ∈ range nA, |fullH e a j - …| ≤ ∑ a ∈ range nA, |fullH e a j - massH e a j| + ∑ a ∈ range nX, |massH e a j - decoded e j (nX + a)|
  rw [nA, sum_range_add _ nX, sum_range_add _ nX, add_right_comm, ← sum_add_distrib]
  --> ⊢ ∑ x ∈ range nX, |fullH e x j - if x < nX then decoded e j (nX + x) else massH e x j| + ∑ x ∈ range (nZ + nZ), |fullH e (nX + x) j - if nX + x < nX then decoded e j (nX + (nX + x)) else massH e (nX + x) j| ≤ ∑ x ∈ range nX, (|fullH e x j - massH e x j| + |massH e x j - decoded e j (nX + x)|) + ∑ x ∈ range (nZ + nZ), |fullH e (nX + x) j - massH e (nX + x) j|
  refine add_le_add (sum_le_sum fun a ha => ?_) (by simp only [not_add_lt, if_false, le_rfl])
  --> a : ℕ;  ha : a ∈ range nX
  --> ⊢ |fullH e a j - if a < nX then decoded e j (nX + a) else massH e a j| ≤ |fullH e a j - massH e a j| + |massH e a j - decoded e j (nX + a)|
  rw [if_pos (mem_range.1 ha)]
  --> ⊢ |fullH e a j - decoded e j (nX + a)| ≤ |fullH e a j - massH e a j| + |massH e a j - decoded e j (nX + a)|
  exact abs_sub_le _ _ _

lemma stageS (G : Grid) (hφ : Nice φ) (he : e < nE) :
    |∑ j ∈ range (levelCount e), ∑ k ∈ range nK, massW e k j * φ (xK k, (1 + sS j) * xK k ^ 2) -
      ∑ l ∈ range nS, ∑ k ∈ range nK, massU e k l * φ (xK k, sS l)| ≤
      8 * ∑ k ∈ range nK, ∑ j ∈ range (levelCount e), |massW e k j| * |sB k j| := by
  refine near_congr (near_sum fun k hk => near_sum fun j hj =>
    near_mul (massW e k j) (G.moveS hφ (mem_range.1 hk) (G.level_lt he (mem_range.1 hj)))) sum_comm ?_ ?_
  --> ⊢ ∑ i ∈ range nK, ∑ i_1 ∈ range (levelCount e), massW e i i_1 * ∑ l ∈ range nS, sT i l i_1 * φ (xK i, sS l) = …
  · refine (sum_congr rfl fun k hk => ?_).trans sum_comm
    --> k : ℕ;  hk : k ∈ range nK
    --> ⊢ ∑ i ∈ range (levelCount e), massW e k i * ∑ l ∈ range nS, sT k l i * φ (xK k, sS l) = ∑ y ∈ range nS, massU e k y * φ (xK k, sS y)
    simp only [mul_sum]
    --> ⊢ ∑ x ∈ range (levelCount e), ∑ i ∈ range nS, massW e k x * (sT k i x * φ (xK k, sS i)) = …
    refine sum_comm.trans (sum_congr rfl fun l hl => ?_)
    --> l : ℕ;  hl : l ∈ range nS
    --> ⊢ ∑ x ∈ range (levelCount e), massW e k x * (sT k l x * φ (xK k, sS l)) = massU e k l * φ (xK k, sS l)
    rw [massU_eq, toLevel, ← G.gather (mem_range.1 hk) (G.cuts e he).1, sum_mul]
    --> ⊢ … = ∑ i ∈ range (levelCount e), sT k l i * massW e k i * φ (xK k, sS l)
    exact sum_congr rfl fun j _ => by ring
  --> ⊢ ∑ i ∈ range nK, ∑ i_1 ∈ range (levelCount e), |massW e i i_1| * (2 * (4 * |sB i i_1|)) = …
  · simp only [mul_sum]
    --> ⊢ … = ∑ x ∈ range nK, ∑ i ∈ range (levelCount e), 8 * (|massW e x i| * |sB x i|)
    exact sum_congr rfl fun k _ => sum_congr rfl fun j _ => by ring

lemma stageL (G : Grid) (hφ : Nice φ) {n : ℕ} (hn : n ≤ nS) (U : ℕ → ℕ → ℝ) :
    |∑ l ∈ range nS, ∑ k ∈ range nK, U k l * φ (xK k, sS l) - ∑ l ∈ range n, ∑ k ∈ range nK, U k l * φ (xK k, sS l)| ≤
      2 * ∑ t ∈ range (nS - n), ∑ k ∈ range nK, |U k (n + t)| := by
  rw [← sum_Ico_eq_sub _ hn, sum_Ico_eq_sum_range]
  --> ⊢ |∑ k ∈ range (nS - n), ∑ k_1 ∈ range nK, U k_1 (n + k) * φ (xK k_1, sS (n + k))| ≤ …
  simpa using near_masses (m := nS - n) (n := nK) (a := fun t k => U k (n + t)) (b := 0)
    fun t ht k => abs_le_two hφ (xK k) (G.levels (n + t) (by omega)).2.1

lemma stageX (G : Grid) (hφ : Nice φ) (he : e < nE) :
    |∑ l ∈ range (levelCount e), ∑ k ∈ range nK, massU e k l * φ (xK k, sS l) -
      ∑ l ∈ range (levelCount e), ∑ i ∈ range nM, massV e l i * φ (xM i, sS l)| ≤
      ∑ l ∈ range (levelCount e), ∑ k ∈ range (nZ + nZ), |massU e (nO + k) l| * errX k := by
  refine near_sum fun l hl => ?_
  --> l : ℕ;  hl : l ∈ range (levelCount e)
  --> ⊢ |∑ k ∈ range nK, massU e k l * φ (xK k, sS l) - ∑ i ∈ range nM, massV e l i * φ (xM i, sS l)| ≤ ∑ k ∈ range (nZ + nZ), |massU e (nO + k) l| * errX k
  have : ∑ i ∈ range nO, massV e l i * φ (xM i, sS l) = ∑ k ∈ range nO, massU e k l * φ (xK k, sS l) :=
    sum_congr rfl fun i hi => by simp only [massV, xM, xK, if_pos (mem_range.1 hi)]
  rw [nK, nM, sum_range_add _ nO, sum_range_add _ nO, this, add_sub_add_left_eq_sub]
  --> ⊢ |∑ x ∈ range (nZ + nZ), massU e (nO + x) l * φ (xK (nO + x), sS l) - ∑ x ∈ range nX, massV e l (nO + x) * φ (xM (nO + x), sS l)| ≤ …
  refine near_congr (near_sum fun k hk =>
    near_mul (massU e (nO + k) l) (G.moveX hφ (mem_range.1 hk) (G.level_lt he (mem_range.1 hl)))) rfl ?_ rfl
  --> ⊢ ∑ i ∈ range (nZ + nZ), massU e (nO + i) l * ∑ a ∈ range nX, LX a i * φ (dX 0 a, sS l) = …
  simp only [massV, xM, not_add_lt, if_false, Nat.add_sub_cancel_left, mul_sum, sum_mul]
  --> ⊢ ∑ x ∈ range (nZ + nZ), ∑ i ∈ range nX, massU e (nO + x) l * (LX i x * φ (dX 0 i, sS l)) = ∑ x ∈ range nX, ∑ i ∈ range (nZ + nZ), LX x i * massU e (nO + i) l * φ (dX 0 x, sS l)
  exact sum_comm.trans (sum_congr rfl fun a _ => sum_congr rfl fun k _ => by ring)

theorem step_error (G : Grid) (hφ : Nice φ) (he : e < nE) :
    |∑ j ∈ range (levelCount e), ∑ i ∈ range nM, givenV e j i * P (e * 0.05) φ (xM i, sS j) -
      ∑ j ∈ range (levelCount e), ∑ i ∈ range nM, givenV e j i * φ (xM i, sS j)| ≤ stepErr e :=
  have h1 := near_trans (near_trans (G.stageQ hφ he) (G.stageH hφ he)) (G.stageS hφ he)
  have h2 := near_trans (near_trans h1 (G.stageL hφ (G.cuts e he).1 (massU e))) (G.stageX hφ he)
  near_trans h2 (near_masses fun j hj i => abs_le_two hφ (xM i) (G.levels j (G.level_lt he hj)).2.1)

lemma qZ_ne_zero (G : Grid) {q : ℕ} : ∀ p ≤ panelCount, q < off p → qZ q ≠ 0
  | 0, _, h => by simp [G.ends.2.1] at h
  | p + 1, hp, h => by
    --> ⊢ qZ q ≠ 0
    rcases lt_or_ge q (off p) with h' | h'
    --> h' : q < off p
    · exact G.qZ_ne_zero p (by omega) h'
    --> h' : off p ≤ q
    · obtain ⟨t, rfl⟩ := Nat.exists_eq_add_of_le h'
      --> t : ℕ;  h : off p + t < off (p + 1);  h' : off p ≤ off p + t  ⊢ qZ (off p + t) ≠ 0
      exact ((G.panel p hp).2.2.2.2.2 t (by omega)).2.2

lemma theta_outer (G : Grid) {i : ℕ} (hi : i < nO) : theta (xM i) = 0 := by
  obtain ⟨e1, e0, e2, e3⟩ := G.ends
  --> e1 : nearCount ≤ panelCount;  e0 : off 0 = 0;  e2 : brk 0 = -1;  e3 : brk nearCount = 1
  have hq := (G.ordered nearCount.zero_le e1).2.2 i (mem_Ico.2 ⟨by omega, hi⟩)
  --> hq : brk 0 < qZ i ∧ qZ i < brk nearCount
  rw [e2, e3, ← abs_lt] at hq
  --> hq : |qZ i| < 1
  rw [xM, if_pos hi, theta, if_neg]
  --> ⊢ ¬|1 / qZ i| ≤ 1
  rw [not_le, abs_one_div]
  --> ⊢ 1 < 1 / |qZ i|
  exact one_lt_one_div (abs_pos.2 (G.qZ_ne_zero _ e1 hi)) hq

theorem pairing_eq (G : Grid) : ∑ j ∈ range (levelCount e), ∑ i ∈ range nM, givenV e j i * (theta (xM i) *
    ∑ l ∈ range (levelCount e), ∑ k ∈ range nM, givenV e l k * phi0 (e * 0.05) (xM i, sS j) (xM k, sS l)) =
    pairing e (fullH e) := by
  refine sum_congr rfl fun j _ => (sum_range_add _ nO nX).trans ?_
  --> j : ℕ;  x✝ : j ∈ range (levelCount e)  ⊢ (long)
  rw [sum_eq_zero fun i hi => by rw [G.theta_outer (mem_range.1 hi), zero_mul, mul_zero], zero_add]
  --> ⊢ ∑ x ∈ range nX, givenV e j (nO + x) * (theta (xM (nO + x)) * ∑ l ∈ range (levelCount e), ∑ k ∈ range nM, givenV e l k * phi0 (↑e * 5e-2) (xM (nO + x), sS j) (xM k, sS l)) = ∑ a ∈ range nX, givenV e j (nO + a) * ((1 + dX 0 a ^ 4) * ∑ l ∈ range (levelCount e), pairS j l * fullH e a l)
  refine sum_congr rfl fun a ha => ?_
  --> a : ℕ;  ha : a ∈ range nX
  --> ⊢ givenV e j (nO + a) * (theta (xM (nO + a)) * ∑ l ∈ range (levelCount e), ∑ k ∈ range nM, givenV e l k * phi0 (↑e * 5e-2) (xM (nO + a), sS j) (xM k, sS l)) = …
  rw [mem_range] at ha
  --> ha : a < nX
  rw [xM, if_neg (not_add_lt _ _), Nat.add_sub_cancel_left, theta, if_pos (G.nodes 0 two_pos a ha).1]
  --> ⊢ givenV e j (nO + a) * ((1 + dX 0 a ^ 4) * ∑ l ∈ range (levelCount e), ∑ k ∈ range nM, givenV e l k * phi0 (↑e * 5e-2) (dX 0 a, sS j) (xM k, sS l)) = …
  congr 3 with l
  --> l : ℕ
  --> ⊢ ∑ k ∈ range nM, givenV e l k * phi0 (↑e * 5e-2) (dX 0 a, sS j) (xM k, sS l) = pairS j l * fullH e a l
  simp only [fullH, kerK, if_pos ha, mul_sum, phi0, pairS, mid, if_true, gauss_eq]
  --> ⊢ ∑ k ∈ range nM, givenV e l k * (rho (↑e * 5e-2 - dX 0 a - xM k) / (1 + sS j + sS l)) = ∑ i ∈ range nM, 1 / (1 + sS j + sS l) * (rho (↑e * 5e-2 - xM i - dX 0 a) * givenV e l i)
  exact sum_congr rfl fun k _ => by rw [sub_right_comm]; /-> k : ℕ;  x✝ : k ∈ range nM  ⊢ givenV e l k * (rho (↑e * 5e-2 - xM k - dX 0 a) / (1 + sS j + sS l)) = 1 / (1 + sS j + sS l) * (rho (↑e * 5e-2 - xM k - dX 0 a) * givenV e l k) -/ ring

theorem pairing_error (G : Grid) (he : e < nE) :
    |pairing e (fullH e) - pairing e (massH e)| ≤ totalV e * (2 * skipErr e) := by
  have h0 : 0 ≤ skipErr e := le_trans (by positivity) (G.skip_le he)
  rw [totalV, sum_mul]
  --> ⊢ … ≤ ∑ i ∈ range (levelCount e), (∑ i_1 ∈ range nM, |givenV e i i_1|) * (2 * skipErr e)
  refine near_sum fun j hj => ?_
  --> j : ℕ;  hj : j ∈ range (levelCount e)
  --> ⊢ |∑ a ∈ range nX, givenV e j (nO + a) * ((1 + dX 0 a ^ 4) * ∑ l ∈ range (levelCount e), pairS j l * fullH e a l) - ∑ a ∈ range nX, givenV e j (nO + a) * ((1 + dX 0 a ^ 4) * ∑ l ∈ range (levelCount e), pairS j l * massH e a l)| ≤ (∑ i ∈ range nM, |givenV e j i|) * (2 * skipErr e)
  rw [sum_mul, nM, sum_range_add]
  --> ⊢ … ≤ ∑ x ∈ range nO, |givenV e j x| * (2 * skipErr e) + ∑ x ∈ range nX, |givenV e j (nO + x)| * (2 * skipErr e)
  refine le_add_of_nonneg_of_le (by positivity) (near_sum fun a ha => near_mul _ (near_mul_of_le ?_
    ((near_sum fun l hl => ?_).trans (G.skip_le he))))
  --> a : ℕ;  ha : a ∈ range nX  ⊢ |1 + dX 0 a ^ 4| ≤ 2
  · grw [abs_add_le, abs_pow, (G.nodes 0 two_pos a (mem_range.1 ha)).1]
    --> ⊢ |1| + 1 ^ 4 ≤ 2
    norm_num
  --> a : ℕ;  ha : a ∈ range nX;  l : ℕ;  hl : l ∈ range (levelCount e)
  --> ⊢ |pairS j l * fullH e a l - pairS j l * massH e a l| ≤ ∑ a ∈ range nA, |fullH e a l - massH e a l|
  · have h1 := (G.levels j (G.level_lt he (mem_range.1 hj))).2.1
    --> h1 : 0 ≤ sS j
    have h2 := (G.levels l (G.level_lt he (mem_range.1 hl))).2.1
    --> h2 : 0 ≤ sS l
    refine (near_mul_of_le ?_ (single_le_sum (f := fun a => |fullH e a l - massH e a l|) (fun _ _ => abs_nonneg _)
      (mem_range.2 (Nat.lt_add_right _ (mem_range.1 ha))))).trans_eq (one_mul _)
    --> ⊢ |pairS j l| ≤ 1
    rw [pairS, abs_of_pos (by positivity)]
    --> ⊢ 1 / (1 + sS j + sS l) ≤ 1
    exact div_le_one_of_le₀ (by linarith) (by positivity)

end Grid

end

end IPR.Cert

end

section -- Law.Flip



/-! Two symmetries of `dens`: negating the energy, and reflecting the chain in a bond. -/

namespace IPR

open MeasureTheory ProbabilityTheory

namespace Law

lemma chain_neg (E : ℝ) {n : ℕ} (v : Fin n → ℝ) :
    chain (-E) (fun i => -v i) = (-(chain E v).1, (chain E v).2) := by
  induction n with
  --> v : Fin 0 → ℝ
  | zero => simp
  | succ n ih =>
    --> ih : ∀ (v : Fin n → ℝ), (chain (-E) fun i => -v i) = (-(chain E v).1, (chain E v).2)
    --> v : Fin (n + 1) → ℝ
    refine (congrArg (step _) (ih (Fin.tail v))).trans ?_
    --> ⊢ step (-E - (fun i => -v i) 0) (-(chain E (Fin.tail v)).1, (chain E (Fin.tail v)).2) = (-(chain E v).1, (chain E v).2)
    simp only [chain_succ, step, ← neg_sub', neg_sq, div_neg]

lemma integral_comp_one_div (f : ℝ → ℝ) : ∫ z, f (1 / z) / z ^ 2 = ∫ z, f z := by
  have h := integral_image_eq_integral_abs_deriv_smul (s := {0}ᶜ) (by simp)
    (fun z hz => (hasDerivAt_inv hz).hasDerivWithinAt) inv_injective.injOn f
  --> h : ∫ (x : ℝ) in (fun y => y⁻¹) '' {0}ᶜ, f x = ∫ (x : ℝ) in {0}ᶜ, |(-(x ^ 2)⁻¹)| • f x⁻¹
  simpa [div_eq_inv_mul] using h.symm

/-- The part of `dens (n + 1) n E` that comes from the ratio `z` across the middle bond. -/
noncomputable def bond (n : ℕ) (E z : ℝ) : ℝ :=
  ∫ p, rho (E - p.1 - z) * ∫ q, phi0 E (1 / z, (1 + p.2) / z ^ 2) q ∂law E n ∂law E n

lemma integrable_kernel {C : ℝ} {φ : ℝ × ℝ → ℝ} (h : Bdd C φ) (E : ℝ) (n : ℕ) :
    Integrable (fun r : (ℝ × ℝ) × ℝ => rho (E - r.1.1 - r.2) * φ (1 / r.2, (1 + r.1.2) / r.2 ^ 2))
      ((law E n).prod volume) := by
  refine Integrable.mul_bdd (c := C) ?_ (h.measurable.comp (by fun_prop)).aestronglyMeasurable
    ((Measure.quasiMeasurePreserving_fst.ae (ae_law_snd_nonneg E n)).mono fun r hr =>
      h.le _ (by positivity))
  --> ⊢ Integrable (fun r => rho (E - r.1.1 - r.2)) ((law E n).prod ℙ)
  rw [integrable_prod_iff (by fun_prop)]
  --> ⊢ (∀ᵐ (x : ℝ × ℝ) ∂law E n, Integrable (fun y => rho (E - (x, y).1.1 - (x, y).2)) ℙ) ∧ Integrable (fun x => ∫ (y : ℝ), ‖rho (E - (x, y).1.1 - (x, y).2)‖) (law E n)
  simp [integrable_rho_sub, abs_of_pos (rho_pos _)]

lemma integrable_bond (n : ℕ) (E : ℝ) : Integrable (bond n E) :=
  (integrable_kernel (bdd_integral_phi0 E n) E n).integral_prod_right

lemma integral_mul_bond {w : ℝ → ℝ} {C : ℝ} (hm : Measurable w) (hw : ∀ x, |w x| ≤ C) (n : ℕ)
    (E : ℝ) :
    ∫ p, w p.1 * ∫ q, phi0 E p q ∂law E n ∂law E (n + 1) = ∫ z, w (1 / z) * bond n E z := by
  have h0 := bdd_integral_phi0 E n
  --> h0 : Bdd (rho 0) fun p => ∫ (q : ℝ × ℝ), phi0 E p q ∂law E n
  have h : Bdd (C * rho 0) fun p => w p.1 * ∫ q, phi0 E p q ∂law E n :=
    ⟨(hm.comp measurable_fst).mul h0.measurable, fun p hp => norm_mul_le_of_le (α := ℝ) (hw _) (h0.le p hp)⟩
  rw [h.integral_law_succ]
  --> ⊢ ∫ (p : ℝ × ℝ), P E (fun p => …) p ∂law E n = ∫ (z : ℝ), w (1 / z) * bond n E z
  refine (integral_integral_swap (integrable_kernel h E n)).trans ?_
  --> ⊢ ∫ (y : ℝ), ∫ (x : ℝ × ℝ), rho (E - x.1 - y) * … (1 / y, (1 + x.2) / y ^ 2) ∂law E n = ∫ (z : ℝ), w (1 / z) * bond n E z
  simp only [mul_left_comm _ (w _), integral_const_mul, bond]

lemma bond_one_div (n : ℕ) (E : ℝ) {z : ℝ} (hz : z ≠ 0) : bond n E (1 / z) = bond n E z / z ^ 2 := by
  simp only [bond, ← integral_const_mul, ← integral_div]
  --> ⊢ ∫ (p : ℝ × ℝ), ∫ (a : ℝ × ℝ), rho (E - p.1 - 1 / z) * phi0 E (1 / (1 / z), (1 + p.2) / (1 / z) ^ 2) a ∂law E n ∂law E n = ∫ (a : ℝ × ℝ), ∫ (a_1 : ℝ × ℝ), rho (E - a.1 - z) * phi0 E (1 / z, (1 + a.2) / z ^ 2) a_1 / z ^ 2 ∂law E n ∂law E n
  rw [integral_integral_swap]
  --> ⊢ ∫ (y : ℝ × ℝ), ∫ (x : ℝ × ℝ), rho (E - x.1 - 1 / z) * phi0 E (1 / (1 / z), (1 + x.2) / (1 / z) ^ 2) y ∂law E n ∂law E n = …
  · congr with p
    --> p : ℝ × ℝ
    --> ⊢ ∫ (x : ℝ × ℝ), rho (E - x.1 - 1 / z) * phi0 E … p ∂law E n = ∫ (a : ℝ × ℝ), rho (E - p.1 - z) * phi0 E (1 / z, (1 + p.2) / z ^ 2) a / z ^ 2 ∂law E n
    congr with q
    --> q : ℝ × ℝ
    --> ⊢ rho (E - q.1 - 1 / z) * phi0 E (1 / (1 / z), (1 + q.2) / (1 / z) ^ 2) p = rho (E - p.1 - z) * phi0 E (1 / z, (1 + p.2) / z ^ 2) q / z ^ 2
    simp only [phi0, one_div_one_div, sub_right_comm E z, sub_right_comm E (1 / z)]
    --> ⊢ rho (E - q.1 - 1 / z) * (rho (E - p.1 - z) / (1 + (1 + q.2) / (1 / z) ^ 2 + p.2)) = rho (E - p.1 - z) * (rho (E - q.1 - 1 / z) / (1 + (1 + p.2) / z ^ 2 + q.2)) / z ^ 2
    generalize rho (E - q.1 - 1 / z) = a
    --> a : ℝ  ⊢ a * … = rho (E - p.1 - z) * (a / (1 + (1 + p.2) / z ^ 2 + q.2)) / z ^ 2
    field_simp
    --> ⊢ a * rho (E - p.1 - z) / (1 + z ^ 2 * (1 + q.2) + p.2) = a * rho (E - p.1 - z) / (z ^ 2 + (1 + p.2) + z ^ 2 * q.2)
    ring
  --> ⊢ Integrable (Function.uncurry fun p a => …) ((law E n).prod (law E n))
  · exact .of_bound (Measurable.aestronglyMeasurable (by fun_prop)) (1 * rho 0)
      ((ae_law_prod E n n).mono fun r ⟨h1, h2⟩ => norm_mul_le_of_le
        ((abs_of_pos (rho_pos _)).trans_le (rho_le_one _)) (abs_phi0_le E (by positivity) h2))

@[fun_prop] lemma measurable_theta : Measurable theta :=
  .ite (measurableSet_le (by fun_prop) (by fun_prop)) (by fun_prop) (by fun_prop)

lemma abs_theta_le (x : ℝ) : |theta x| ≤ 2 := by
  unfold theta
  --> ⊢ |if |x| ≤ 1 then 1 + x ^ 4 else 0| ≤ 2
  split_ifs with h
  --> h : |x| ≤ 1  ⊢ |1 + x ^ 4| ≤ 2
  · grw [abs_add_le, abs_pow, h]; /-> ⊢ |1| + 1 ^ 4 ≤ 2 -/ norm_num
  --> h : ¬|x| ≤ 1  ⊢ |0| ≤ 2
  · simp

end Law

open Law

theorem dens_neg (L R : ℕ) (E : ℝ) : dens L R (-E) = dens L R E := by
  have h (n) : MeasurePreserving (fun v i => -v i) (gaussPi (Fin n)) (gaussPi (Fin n)) :=
    measurePreserving_pi _ _ fun _ => ⟨measurable_neg, by simpa using gaussianReal_map_neg (μ := 0)⟩
  have h := (h L).prod (h R)
  --> h : MeasurePreserving (Prod.map (fun v i => -v i) fun v i => -v i) ((gaussPi (Fin L)).prod (gaussPi (Fin R))) ((gaussPi (Fin L)).prod (gaussPi (Fin R)))
  rw [dens_eq_pi, ← h.map_eq, dens_eq_pi,
    integral_map h.aemeasurable (Measurable.aestronglyMeasurable (by fun_prop))]
  --> ⊢ ∫ (x : (Fin L → ℝ) × (Fin R → ℝ)), phi0 (-E) (chain (-E) (Prod.map (fun v i => -v i) (fun v i => -v i) x).1) (chain (-E) (Prod.map (fun v i => -v i) (fun v i => -v i) x).2) ∂(gaussPi (Fin L)).prod (gaussPi (Fin R)) = ∫ (v : (Fin L → ℝ) × (Fin R → ℝ)), phi0 E (chain E v.1) (chain E v.2) ∂(gaussPi (Fin L)).prod (gaussPi (Fin R))
  simp only [Prod.map, chain_neg, phi0, ← neg_sub', rho_neg]

theorem dens_flip (n : ℕ) (E : ℝ) :
    dens (n + 1) n E = ∫ p, theta p.1 * ∫ q, phi0 E p q ∂law E n ∂law E (n + 1) := by
  have hi := integrable_bond n E
  --> hi : Integrable (bond n E) ℙ
  have hs : MeasurableSet {z : ℝ | 1 ≤ |z|} := measurableSet_le (by fun_prop) (by fun_prop)
  have h1 := integral_mul_bond (w := fun _ => 1) measurable_const (fun _ => le_rfl) n E
  --> h1 : ∫ (p : ℝ × ℝ), 1 * ∫ (q : ℝ × ℝ), phi0 E p q ∂law E n ∂law E (n + 1) = ∫ (z : ℝ), 1 * bond n E z
  simp only [one_mul] at h1
  --> h1 : ∫ (p : ℝ × ℝ), ∫ (q : ℝ × ℝ), phi0 E p q ∂law E n ∂law E (n + 1) = ∫ (z : ℝ), bond n E z
  rw [dens, h1, integral_mul_bond measurable_theta abs_theta_le,
    ← sub_left_inj (a := ∫ z, {z : ℝ | 1 ≤ |z|}.indicator (bond n E) z),
    ← integral_sub hi (hi.indicator hs), ← integral_comp_one_div,
    ← integral_sub (hi.bdd_mul (Measurable.aestronglyMeasurable (by fun_prop))
      (ae_of_all _ fun z => abs_theta_le (1 / z))) (hi.indicator hs)]
  --> ⊢ ∫ (z : ℝ), (bond n E (1 / z) - {z | 1 ≤ |z|}.indicator (bond n E) (1 / z)) / z ^ 2 = ∫ (a : ℝ), theta (1 / a) * bond n E a - {z | 1 ≤ |z|}.indicator (bond n E) a
  refine integral_congr_ae ?_
  --> ⊢ (fun z => …) =ᵐ[ℙ] fun a => …
  filter_upwards [volume.ae_ne (0 : ℝ), volume.ae_ne (1 : ℝ), volume.ae_ne (-1 : ℝ)] with z h0 h1 h2
  --> z : ℝ;  h0 : z ≠ 0;  h1 : z ≠ 1;  h2 : z ≠ -1
  --> ⊢ … = theta (1 / z) * bond n E z - {z | 1 ≤ |z|}.indicator (bond n E) z
  have hz := abs_pos.2 h0
  --> hz : 0 < |z|
  simp only [Set.indicator_apply, Set.mem_ofPred_eq, bond_one_div n E h0, theta, abs_div, abs_one,
    div_le_one hz, one_le_div hz]
  --> ⊢ (bond n E z / z ^ 2 - if |z| ≤ 1 then bond n E z / z ^ 2 else 0) / z ^ 2 = (if 1 ≤ |z| then 1 + (1 / z) ^ 4 else 0) * bond n E z - if 1 ≤ |z| then bond n E z else 0
  obtain h | h := lt_or_gt_of_ne (show |z| ≠ 1 by simp [abs_eq, h1, h2]) <;>
    simp only [h.le, h.not_ge, if_true, if_false] <;> ring

end IPR

end

section -- Weak.PairCore


/-! A finite signed measure that is nearly stationary on `Nice` functions nearly computes `dens`. -/

namespace IPR.Pair

open MeasureTheory Finset

variable {E M δ : ℝ} {φ : ℝ × ℝ → ℝ}

lemma bdd_of_tame (h : Tame M φ) : Bdd M φ := ⟨h.meas.measurable, fun p => h.bound p.1 p.2⟩

lemma tame_div {w : ℝ → ℝ} {A : ℝ} (hm : Measurable w) (hw : ∀ x, |w x| ≤ M) (hA : 0 ≤ A) :
    Tame M fun p => w p.1 / (1 + p.2 + A) := by
  refine ⟨Measurable.stronglyMeasurable (by fun_prop), fun x S hS => ?_, fun x S T hS hT => ?_⟩
  --> x S : ℝ;  hS : 0 ≤ S  ⊢ ‖w (x, S).1 / (1 + (x, S).2 + A)‖ ≤ M
  · rw [norm_div]
    --> ⊢ ‖w (x, S).1‖ / ‖1 + (x, S).2 + A‖ ≤ M
    exact (div_le_self (norm_nonneg _) (le_trans (by linarith) (le_abs_self _))).trans (hw x)
  --> x S T : ℝ;  hS : 0 ≤ S;  hT : S ≤ T
  --> ⊢ ‖w (x, T).1 / (1 + (x, T).2 + A) - w (x, S).1 / (1 + (x, S).2 + A)‖ ≤ M * ((T - S) / (1 + T))
  · have := hS.trans hT
    --> this : 0 ≤ T
    have := sub_nonneg.2 hT
    --> this : 0 ≤ T - S
    rw [show w x / (1 + T + A) - w x / (1 + S + A) = -(w x * ((T - S) / (1 + T + A) / (1 + S + A))) by
      field_simp; ring, norm_neg]
    --> ⊢ ‖w x * ((T - S) / (1 + T + A) / (1 + S + A))‖ ≤ M * ((T - S) / (1 + T))
    refine norm_mul_le_of_le (hw x) ?_
    --> ⊢ ‖(T - S) / (1 + T + A) / (1 + S + A)‖ ≤ (T - S) / (1 + T)
    grw [Real.norm_of_nonneg (by positivity), ← hA, div_le_self (by positivity) (by linarith), add_zero]

lemma tame_mul_phi0 {w : ℝ → ℝ} (hm : Measurable w) (hw : ∀ x, |w x| ≤ M) (E : ℝ) {q : ℝ × ℝ}
    (hq : 0 ≤ q.2) : Tame M fun p => w p.1 * phi0 E p q / rho 0 := by
  convert tame_div (w := fun x => w x * (rho (E - x - q.1) / rho 0)) (M := M) (by fun_prop)
    (fun x => ?_) hq using 2
  --> ⊢ w x✝.1 * phi0 E x✝ q / rho 0 = w x✝.1 * (rho (E - x✝.1 - q.1) / rho 0) / (1 + x✝.2 + q.2)
  · rw [phi0]; /-> ⊢ w x✝.1 * (rho (E - x✝.1 - q.1) / (1 + x✝.2 + q.2)) / rho 0 = … -/ ring
  --> x : ℝ  ⊢ |w x * (rho (E - x - q.1) / rho 0)| ≤ M
  · grw [abs_mul, abs_of_pos (div_pos (rho_pos _) (rho_pos _)),
      (div_le_one (rho_pos 0)).2 (rho_le_rho_zero _), mul_one, hw]

lemma tame_phi0 (E : ℝ) {p : ℝ × ℝ} (hp : 0 ≤ p.2) : Tame 1 fun q => phi0 E p q / rho 0 := by
  simpa [phi0_comm] using tame_mul_phi0 (w := fun _ => 1) measurable_const (fun _ => le_rfl) E hp

lemma abs_integral_sub_le {ψ : ℝ × ℝ → ℝ} {n : ℕ} (hφ : Integrable φ (law E n))
    (hψ : Integrable ψ (law E n)) (h : ∀ p, 0 ≤ p.2 → |φ p - ψ p| ≤ δ) :
    |∫ p, φ p ∂law E n - ∫ p, ψ p ∂law E n| ≤ δ := by
  simpa [integral_sub hφ hψ] using
    norm_integral_le_of_norm_le_const (f := fun p => φ p - ψ p) ((ae_law_snd_nonneg E n).mono h)

lemma abs_sub_le_of_div {a b : ℝ} (h : |a / rho 0 - b / rho 0| ≤ δ) : |a - b| ≤ rho 0 * δ := by
  rwa [← sub_div, abs_div, abs_of_pos (rho_pos 0), div_le_iff₀' (rho_pos 0)] at h

/-- After `N` steps the chain has forgotten its start, up to `η`. -/
def Mixes (E : ℝ) (N : ℕ) (η : ℝ) : Prop :=
  ∀ ⦃φ : ℝ × ℝ → ℝ⦄ ⦃M : ℝ⦄, Tame M φ → ∀ x S : ℝ, 0 ≤ S → ∀ ⦃k l : ℕ⦄, N ≤ k → N ≤ l →
    |(P E)^[k] φ (x, S) - (P E)^[l] φ (0, 0)| ≤ M * η * (1 + Real.sqrt S)

variable {N : ℕ} {η : ℝ}

lemma Mixes.dens_right (hm : Mixes E N η) (L : ℕ) {R R' : ℕ} (hR : N ≤ R) (hR' : N ≤ R') :
    |dens L R E - dens L R' E| ≤ rho 0 * η := by
  refine abs_integral_sub_le ((bdd_integral_phi0 E R).integrable_law E L)
    ((bdd_integral_phi0 E R').integrable_law E L) fun p hp => abs_sub_le_of_div ?_
  --> p : ℝ × ℝ;  hp : 0 ≤ p.2
  --> ⊢ |(∫ (q : ℝ × ℝ), phi0 E p q ∂law E R) / rho 0 - (∫ (q : ℝ × ℝ), phi0 E p q ∂law E R') / rho 0| ≤ η
  simpa [← (bdd_of_tame (tame_phi0 E hp)).integral_law, integral_div] using
    hm (tame_phi0 E hp) 0 0 le_rfl hR hR'

variable {ι : Type} {s : Finset ι} {V : ι → ℝ} {ξ : ι → ℝ × ℝ}

lemma abs_sum_sub_le {a b c : ι → ℝ} (h : ∀ i ∈ s, |a i - b i| ≤ c i) :
    |∑ i ∈ s, V i * a i - ∑ i ∈ s, V i * b i| ≤ ∑ i ∈ s, |V i| * c i := by
  grw [← sum_sub_distrib, abs_sum_le_sum_abs]
  --> ⊢ ∑ i ∈ s, |V i * a i - V i * b i| ≤ ∑ i ∈ s, |V i| * c i
  exact sum_le_sum fun i hi => by grw [← mul_sub, abs_mul, h i hi]

lemma Mixes.integral_near (hm : Mixes E N η) (hξ : ∀ i ∈ s, 0 ≤ (ξ i).2)
    (h : ∀ φ, Nice φ → |∑ i ∈ s, V i * P E φ (ξ i) - ∑ i ∈ s, V i * φ (ξ i)| ≤ δ)
    (hφ : Tame M φ) (hn : ∀ k, Nice ((P E)^[k] φ)) {l : ℕ} (hl : N ≤ l) :
    |∫ p, φ p ∂law E l - ∑ i ∈ s, V i * φ (ξ i)| ≤
      N * δ + M * (|∑ i ∈ s, V i - 1| + η * ∑ i ∈ s, |V i| * (1 + Real.sqrt (ξ i).2)) := by
  have hb := bdd_of_tame hφ
  --> hb : Bdd M φ
  have h1 (k : ℕ) : |∑ i ∈ s, V i * (P E)^[k] φ (ξ i) - ∑ i ∈ s, V i * φ (ξ i)| ≤ k * δ := by
    induction k with
    --> ⊢ |∑ i ∈ s, V i * (P E)^[0] φ (ξ i) - ∑ i ∈ s, V i * φ (ξ i)| ≤ ↑0 * δ
    | zero => simp
    | succ k ih =>
      --> ih : |∑ i ∈ s, V i * (P E)^[k] φ (ξ i) - ∑ i ∈ s, V i * φ (ξ i)| ≤ ↑k * δ
      --> ⊢ |∑ i ∈ s, V i * (P E)^[k + 1] φ (ξ i) - ∑ i ∈ s, V i * φ (ξ i)| ≤ ↑(k + 1) * δ
      grw [Function.iterate_succ_apply', abs_sub_le _ (∑ i ∈ s, V i * (P E)^[k] φ (ξ i)), ih, h _ (hn k)]
      --> ⊢ δ + ↑k * δ ≤ ↑(k + 1) * δ
      push_cast
      --> ⊢ δ + ↑k * δ ≤ (↑k + 1) * δ
      linarith
  have h2 := abs_sum_sub_le (V := V) fun i hi => hm hφ (ξ i).1 _ (hξ i hi) le_rfl hl
  --> h2 : |∑ i ∈ s, V i * (P E)^[N] φ ((ξ i).1, (ξ i).2) - ∑ i ∈ s, V i * (P E)^[l] φ (0, 0)| ≤ ∑ i ∈ s, |V i| * (M * η * (1 + √(ξ i).2))
  have h3 := mul_le_mul_of_nonneg_left (hb.abs_integral_law_le E l) (abs_nonneg (∑ i ∈ s, V i - 1))
  --> h3 : |∑ i ∈ s, V i - 1| * |∫ (p : ℝ × ℝ), φ p ∂law E l| ≤ |∑ i ∈ s, V i - 1| * M
  simp only [← hb.integral_law, mul_left_comm _ (M * η), ← mul_sum, ← sum_mul, Prod.mk.eta] at h2
  --> h2 : |∑ x ∈ s, V x * (P E)^[N] φ (ξ x) - (∑ i ∈ s, V i) * ∫ (p : ℝ × ℝ), φ p ∂law E l| ≤ M * η * ∑ i ∈ s, |V i| * (1 + √(ξ i).2)
  rw [← abs_mul] at h3
  --> h3 : |(∑ i ∈ s, V i - 1) * ∫ (p : ℝ × ℝ), φ p ∂law E l| ≤ |∑ i ∈ s, V i - 1| * M
  have h1 := h1 N
  --> h1 : |∑ i ∈ s, V i * (P E)^[N] φ (ξ i) - ∑ i ∈ s, V i * φ (ξ i)| ≤ ↑N * δ
  rw [abs_le] at h1 h2 h3 ⊢
  --> h3 : -(|∑ i ∈ s, V i - 1| * M) ≤ … ∧ (∑ i ∈ s, V i - 1) * ∫ (p : ℝ × ℝ), φ p ∂law E l ≤ |∑ i ∈ s, V i - 1| * M
  --> h2 : -(M * η * ∑ i ∈ s, |V i| * (1 + √(ξ i).2)) ≤ … ∧ ∑ x ∈ s, V x * (P E)^[N] φ (ξ x) - (∑ i ∈ s, V i) * ∫ (p : ℝ × ℝ), φ p ∂law E l ≤ …
  --> h1 : -(↑N * δ) ≤ … ∧ ∑ i ∈ s, V i * (P E)^[N] φ (ξ i) - ∑ i ∈ s, V i * φ (ξ i) ≤ ↑N * δ
  --> ⊢ -(↑N * δ + …) ≤ ∫ (p : ℝ × ℝ), φ p ∂law E l - ∑ i ∈ s, V i * φ (ξ i) ∧ ∫ (p : ℝ × ℝ), φ p ∂law E l - ∑ i ∈ s, V i * φ (ξ i) ≤ ↑N * δ + M * (|∑ i ∈ s, V i - 1| + η * ∑ i ∈ s, |V i| * (1 + √(ξ i).2))
  constructor <;> linarith

theorem Mixes.dens_near (hm : Mixes E N η) (hη : 0 ≤ η) (hξ : ∀ i ∈ s, 0 ≤ (ξ i).2)
    (h : ∀ φ, Nice φ → |∑ i ∈ s, V i * P E φ (ξ i) - ∑ i ∈ s, V i * φ (ξ i)| ≤ δ)
    (hl : ∀ q, 0 ≤ q.2 → ∀ k, Nice ((P E)^[k] fun p => theta p.1 * phi0 E p q / rho 0))
    (hr : ∀ p, |p.1| ≤ 1 → 0 ≤ p.2 → ∀ k, Nice ((P E)^[k] fun q => phi0 E p q / rho 0))
    {L R : ℕ} (hL : N ≤ L) (hR : N ≤ R) :
    |dens L R E - ∑ i ∈ s, V i * (theta (ξ i).1 * ∑ j ∈ s, V j * phi0 E (ξ i) (ξ j))| ≤
      rho 0 * (2 + ∑ i ∈ s, |V i|) *
        (N * δ + 2 * (|∑ i ∈ s, V i - 1| + η * ∑ i ∈ s, |V i| * (1 + Real.sqrt (ξ i).2))) +
          2 * rho 0 * η := by
  set ε := N * δ + 2 * (|∑ i ∈ s, V i - 1| + η * ∑ i ∈ s, |V i| * (1 + Real.sqrt (ξ i).2))
  --> ⊢ … ≤ rho 0 * (2 + ∑ i ∈ s, |V i|) * ε + 2 * rho 0 * η
  have hθ {f : ℝ × ℝ → ℝ} (hf : Bdd (rho 0) f) : Integrable (fun p => theta p.1 * f p) (law E (N + 1)) :=
    (hf.integrable_law E _).bdd_mul (Measurable.aestronglyMeasurable (by fun_prop))
      (ae_of_all _ fun p => Law.abs_theta_le p.1)
  have ht (j) (hj : j ∈ s) := tame_mul_phi0 Law.measurable_theta Law.abs_theta_le E (hξ j hj)
  --> ht : ∀ j ∈ s, Tame 2 fun p => theta p.1 * phi0 E p (ξ j) / rho 0
  have hi (j) (hj : j ∈ s) := (hθ (f := fun p => phi0 E p (ξ j))
    ⟨by fun_prop, fun p hp => abs_phi0_le E hp (hξ j hj)⟩).const_mul (V j)
  --> hi : ∀ j ∈ s, Integrable (fun x => V j * (theta x.1 * phi0 E x (ξ j))) (law E (N + 1))
  have h1 := hm.dens_right L hR le_rfl
  --> h1 : |dens L R E - dens L N E| ≤ rho 0 * η
  have h2 := hm.dens_right N hL (N.le_add_right 1)
  --> h2 : |dens N L E - dens N (N + 1) E| ≤ rho 0 * η
  rw [dens_comm N, dens_comm N] at h2
  --> h2 : |dens L N E - dens (N + 1) N E| ≤ rho 0 * η
  have h3 := abs_integral_sub_le (δ := 2 * (rho 0 * ε)) (hθ (bdd_integral_phi0 E N))
    (integrable_finsetSum s hi) fun p hp => by
      --> p : ℝ × ℝ;  hp : 0 ≤ p.2
      --> ⊢ |theta p.1 * ∫ (q : ℝ × ℝ), phi0 E p q ∂law E N - ∑ i ∈ s, V i * (theta p.1 * phi0 E p (ξ i))| ≤ 2 * (rho 0 * ε)
      have key (p : ℝ × ℝ) (hx : |p.1| ≤ 1) (hp : 0 ≤ p.2) :
          |∫ q, phi0 E p q ∂law E N - ∑ j ∈ s, V j * phi0 E p (ξ j)| ≤ rho 0 * ε := by
        have := hm.integral_near hξ h (tame_phi0 E hp) (hr p hx hp) le_rfl
        --> this : |∫ (p_1 : ℝ × ℝ), phi0 E p p_1 / rho 0 ∂law E N - ∑ i ∈ s, V i * (phi0 E p (ξ i) / rho 0)| ≤ ↑N * δ + 1 * (|∑ i ∈ s, V i - 1| + η * ∑ i ∈ s, |V i| * (1 + √(ξ i).2))
        simp only [integral_div, ← mul_div_assoc, ← sum_div] at this
        --> this : |(∫ (a : ℝ × ℝ), phi0 E p a ∂law E N) / rho 0 - (∑ i ∈ s, V i * phi0 E p (ξ i)) / rho 0| ≤ …
        exact abs_sub_le_of_div (this.trans (by unfold ε; gcongr; /-> ⊢ 1 ≤ 2 -/ norm_num))
      simp only [mul_left_comm (V _), ← mul_sum, ← mul_sub, abs_mul]
      --> ⊢ |theta p.1| * |∫ (q : ℝ × ℝ), phi0 E p q ∂law E N - ∑ i ∈ s, V i * phi0 E p (ξ i)| ≤ 2 * (rho 0 * ε)
      by_cases hx : |p.1| ≤ 1
      --> hx : |p.1| ≤ 1
      · grw [Law.abs_theta_le, key p hx hp]
      --> hx : ¬|p.1| ≤ 1
      · simpa [theta, hx] using (abs_nonneg _).trans (key 0 (by simp) le_rfl)
  --> h3 : |∫ (p : ℝ × ℝ), theta p.1 * ∫ (q : ℝ × ℝ), phi0 E p q ∂law E N ∂law E (N + 1) - ∫ (p : ℝ × ℝ), ∑ i ∈ s, V i * (theta p.1 * phi0 E p (ξ i)) ∂law E (N + 1)| ≤ 2 * (rho 0 * ε)
  rw [← dens_flip, integral_finsetSum s hi] at h3
  --> h3 : |dens (N + 1) N E - ∑ i ∈ s, ∫ (a : ℝ × ℝ), V i * (theta a.1 * phi0 E a (ξ i)) ∂law E (N + 1)| ≤ 2 * (rho 0 * ε)
  simp only [integral_const_mul] at h3
  --> h3 : |dens (N + 1) N E - ∑ x ∈ s, V x * ∫ (a : ℝ × ℝ), theta a.1 * phi0 E a (ξ x) ∂law E (N + 1)| ≤ 2 * (rho 0 * ε)
  have h4 := abs_sum_sub_le (V := V) fun j hj => abs_sub_le_of_div (δ := ε)
    (a := ∫ p, theta p.1 * phi0 E p (ξ j) ∂law E (N + 1))
    (b := ∑ i ∈ s, V i * (theta (ξ i).1 * phi0 E (ξ i) (ξ j))) <| by
      --> j : ι;  hj : j ∈ ?m.727
      --> ⊢ |(∫ (p : ℝ × ℝ), theta p.1 * phi0 E p (ξ j) ∂law E (N + 1)) / rho 0 - (∑ i ∈ s, V i * (theta (ξ i).1 * phi0 E (ξ i) (ξ j))) / rho 0| ≤ ε
      simpa only [integral_div, ← mul_div_assoc, ← sum_div] using
        hm.integral_near hξ h (ht j hj) (hl _ (hξ j hj)) (N.le_add_right 1)
  --> h4 : |∑ i ∈ s, V i * ∫ (p : ℝ × ℝ), theta p.1 * phi0 E p (ξ i) ∂law E (N + 1) - ∑ i ∈ s, V i * ∑ i_1 ∈ s, V i_1 * (theta (ξ i_1).1 * phi0 E (ξ i_1) (ξ i))| ≤ ∑ i ∈ s, |V i| * (rho 0 * ε)
  have e : ∑ i ∈ s, V i * (theta (ξ i).1 * ∑ j ∈ s, V j * phi0 E (ξ i) (ξ j)) =
      ∑ j ∈ s, V j * ∑ i ∈ s, V i * (theta (ξ i).1 * phi0 E (ξ i) (ξ j)) := by
    simp only [mul_sum]
    --> ⊢ ∑ x ∈ s, ∑ i ∈ s, V x * (theta (ξ x).1 * (V i * phi0 E (ξ x) (ξ i))) = ∑ x ∈ s, ∑ i ∈ s, V x * (V i * (theta (ξ i).1 * phi0 E (ξ i) (ξ x)))
    exact sum_comm.trans (sum_congr rfl fun _ _ => sum_congr rfl fun _ _ => by ring)
  rw [← sum_mul] at h4
  --> h4 : … ≤ (∑ i ∈ s, |V i|) * (rho 0 * ε)
  rw [abs_le] at h1 h2 h3 h4 ⊢
  --> h1 : -(rho 0 * η) ≤ dens L R E - dens L N E ∧ dens L R E - dens L N E ≤ rho 0 * η
  --> h2 : -(rho 0 * η) ≤ dens L N E - dens (N + 1) N E ∧ dens L N E - dens (N + 1) N E ≤ rho 0 * η
  --> h3 : -(2 * (rho 0 * ε)) ≤ … ∧ dens (N + 1) N E - ∑ x ∈ s, V x * ∫ (a : ℝ × ℝ), theta a.1 * phi0 E a (ξ x) ∂law E (N + 1) ≤ 2 * (rho 0 * ε)
  --> h4 : -((∑ i ∈ s, |V i|) * (rho 0 * ε)) ≤ … ∧ ∑ i ∈ s, V i * ∫ (p : ℝ × ℝ), theta p.1 * phi0 E p (ξ i) ∂law E (N + 1) - ∑ i ∈ s, V i * ∑ i_1 ∈ s, V i_1 * (theta (ξ i_1).1 * phi0 E (ξ i_1) (ξ i)) ≤ (∑ i ∈ s, |V i|) * (rho 0 * ε)
  --> ⊢ -(rho 0 * (2 + ∑ i ∈ s, |V i|) * ε + 2 * rho 0 * η) ≤ … ∧ dens L R E - ∑ i ∈ s, V i * (theta (ξ i).1 * ∑ j ∈ s, V j * phi0 E (ξ i) (ξ j)) ≤ …
  constructor <;> linarith

theorem dens_near_of (hm : Mixes E 750 1e-23)
    (hl : ∀ q, 0 ≤ q.2 → ∀ k, Nice ((P E)^[k] fun p => theta p.1 * phi0 E p q / rho 0))
    (hr : ∀ p, |p.1| ≤ 1 → 0 ≤ p.2 → ∀ k, Nice ((P E)^[k] fun q => phi0 E p q / rho 0))
    (hξ : ∀ i ∈ s, 0 ≤ (ξ i).2)
    (h : ∀ φ, Nice φ → |∑ i ∈ s, V i * P E φ (ξ i) - ∑ i ∈ s, V i * φ (ξ i)| ≤ δ)
    {L R : ℕ} (hL : 750 ≤ L) (hR : 750 ≤ R) :
    |dens L R E - ∑ i ∈ s, V i * (theta (ξ i).1 * ∑ j ∈ s, V j * phi0 E (ξ i) (ξ j))| ≤
      rho 0 * (2 + ∑ i ∈ s, |V i|) *
        (750 * δ + 2 * |∑ i ∈ s, V i - 1| + 2e-23 * ∑ i ∈ s, |V i| * (1 + Real.sqrt (ξ i).2)) + 1e-22 :=
  (hm.dens_near (by norm_num) hξ h hl hr hL hR).trans
    (add_le_add (mul_le_mul_of_nonneg_left (by linarith) (mul_nonneg (rho_nonneg 0) (by positivity)))
      (by linarith [rho_le 0]))

end IPR.Pair

end

section -- Weak.Holo


/-! A dominated parametric integral of holomorphic functions is holomorphic. -/

namespace IPR

open MeasureTheory Metric Filter Topology

theorem differentiableAt_integral_of_locally_dominated {α : Type*} [MeasurableSpace α]
    {μ : Measure α} {F : ℂ → α → ℂ} {g : α → ℝ} {z₀ : ℂ} {U : Set ℂ} (hU : U ∈ 𝓝 z₀)
    (hm : ∀ z, AEStronglyMeasurable (F z) μ) (hg : Integrable g μ)
    (h : ∀ᵐ a ∂μ, ∀ z ∈ U, DifferentiableAt ℂ (F · a) z ∧ ‖F z a‖ ≤ g a) :
    DifferentiableAt ℂ (fun z => ∫ a, F z a ∂μ) z₀ := by
  obtain ⟨ε, hε, hεU⟩ := Metric.mem_nhds_iff.1 hU
  --> ε : ℝ;  hε : ε > 0;  hεU : ball z₀ ε ⊆ U
  have h₀ := h.mono fun a ha => ha z₀ (mem_of_mem_nhds hU)
  --> h₀ : ∀ᵐ (x : α) ∂μ, DifferentiableAt ℂ (fun x_1 => F x_1 x) z₀ ∧ ‖F z₀ x‖ ≤ g x
  refine (hasDerivAt_integral_of_dominated_loc_of_deriv_le (F' := fun z a => deriv (F · a) z)
    (ball_mem_nhds z₀ (half_pos hε)) (.of_forall hm) (hg.mono' (hm z₀) (h₀.mono fun _ => And.right))
    ?_ ?_ (hg.div_const (ε / 2)) ?_).2.differentiableAt
  --> ⊢ AEStronglyMeasurable (fun a => deriv (fun x => F x a) z₀) μ
  · exact aestronglyMeasurable_of_tendsto_ae (𝓝[≠] z₀) (f := fun z a => slope (F · a) z₀ z)
      (fun z => ((hm z).sub (hm z₀)).const_smul (z - z₀)⁻¹)
      (h₀.mono fun a ha => ha.1.hasDerivAt.tendsto_slope)
  --> ⊢ ∀ᵐ (a : α) ∂μ, ∀ x ∈ ball z₀ (ε / 2), ‖deriv (fun x => F x a) x‖ ≤ g a / (ε / 2)
  · filter_upwards [h] with a ha z hz
    --> a : α;  ha : ∀ z ∈ U, DifferentiableAt ℂ (fun x => F x a) z ∧ ‖F z a‖ ≤ g a;  z : ℂ
    --> hz : z ∈ ball z₀ (ε / 2)  ⊢ ‖deriv (fun x => F x a) z‖ ≤ g a / (ε / 2)
    have hsub : closedBall z (ε / 2) ⊆ U :=
      (closedBall_subset_ball' (by linarith [mem_ball.1 hz])).trans hεU
    exact Complex.norm_deriv_le_of_forall_mem_sphere_norm_le (half_pos hε)
      (DifferentiableOn.diffContOnCl_ball (fun w hw => (ha w hw).1.differentiableWithinAt) hsub)
      fun w hw => (ha w (hsub (sphere_subset_closedBall hw))).2
  --> ⊢ ∀ᵐ (a : α) ∂μ, ∀ x ∈ ball z₀ (ε / 2), HasDerivAt (fun x => F x a) (deriv (fun x => F x a) x) x
  · filter_upwards [h] with a ha z hz
    --> a : α;  ha : ∀ z ∈ U, DifferentiableAt ℂ (fun x => F x a) z ∧ ‖F z a‖ ≤ g a;  z : ℂ
    --> hz : z ∈ ball z₀ (ε / 2)  ⊢ HasDerivAt (fun x => F x a) (deriv (fun x => F x a) z) z
    exact (ha z (hεU (ball_subset_ball (half_le_self hε.le) hz))).1.hasDerivAt

end IPR

end

section -- Weak.Mixture



/-! Positive combinations of the functions `rho (m - x) / (1 + t * S)`, and their holomorphic
extensions. -/

namespace IPR

open MeasureTheory Filter Topology

noncomputable section

/-- A positive combination of the functions `rho (m - x) / (1 + t * S)` that is at most 1. -/
structure Mixture where
  α : Type
  [measurableSpace : MeasurableSpace α]
  μ : Measure α
  [sFinite : SFinite μ]
  w : α → ℝ
  m : α → ℝ
  t : α → ℝ
  measurable_w : Measurable w
  measurable_m : Measurable m
  measurable_t : Measurable t
  w_nonneg : ∀ a, 0 ≤ w a
  t_nonneg : ∀ a, 0 ≤ t a
  t_le_one : ∀ a, t a ≤ 1
  integrable : ∀ x, Integrable (fun a => w a * rho (m a - x)) μ
  integral_le_one : ∀ x, ∫ a, w a * rho (m a - x) ∂μ ≤ 1

namespace Mixture

attribute [instance] measurableSpace sFinite
attribute [fun_prop] measurable_w measurable_m measurable_t

variable (M : Mixture)

def term (x S : ℝ) (a : M.α) : ℝ := M.w a * rho (M.m a - x) * (1 / (1 + M.t a * S))

def eval (x S : ℝ) : ℝ := ∫ a, M.term x S a ∂M.μ

lemma mass_nonneg (x : ℝ) (a : M.α) : 0 ≤ M.w a * rho (M.m a - x) :=
  mul_nonneg (M.w_nonneg a) (rho_nonneg _)

lemma norm_integral_le {F : Type*} [NormedAddCommGroup F] [NormedSpace ℝ F] {f : M.α → F} {B : ℝ}
    (x : ℝ) (hB : 0 ≤ B) (h : ∀ a, ‖f a‖ ≤ M.w a * rho (M.m a - x) * B) : ‖∫ a, f a ∂M.μ‖ ≤ B := by
  refine (norm_integral_le_of_norm_le ((M.integrable x).mul_const B) (ae_of_all _ h)).trans ?_
  --> ⊢ ∫ (x_1 : M.α), M.w x_1 * rho (M.m x_1 - x) * B ∂M.μ ≤ B
  rw [integral_mul_const]
  --> ⊢ (∫ (a : M.α), M.w a * rho (M.m a - x) ∂M.μ) * B ≤ B
  exact mul_le_of_le_one_left hB (M.integral_le_one x)

lemma term_nonneg (x : ℝ) {S : ℝ} (hS : 0 ≤ S) (a : M.α) : 0 ≤ M.term x S a :=
  have := M.t_nonneg a
  mul_nonneg (M.mass_nonneg x a) (by positivity)

lemma norm_term_le (x : ℝ) {S : ℝ} (hS : 0 ≤ S) (a : M.α) :
    ‖M.term x S a‖ ≤ M.w a * rho (M.m a - x) := by
  have := mul_nonneg (M.t_nonneg a) hS
  --> this : 0 ≤ M.t a * S
  rw [Real.norm_of_nonneg (M.term_nonneg x hS a)]
  --> ⊢ M.term x S a ≤ M.w a * rho (M.m a - x)
  exact mul_le_of_le_one_right (M.mass_nonneg x a) (div_le_self zero_le_one (by linarith))

lemma integrable_term (x : ℝ) {S : ℝ} (hS : 0 ≤ S) : Integrable (M.term x S) M.μ :=
  (M.integrable x).mono' (Measurable.aestronglyMeasurable (by unfold term; /-> ⊢ Measurable fun a => M.w a * rho (M.m a - x) * (1 / (1 + M.t a * S)) -/ fun_prop))
    (ae_of_all _ (M.norm_term_le x hS))

lemma abs_eval_le (x : ℝ) {S : ℝ} (hS : 0 ≤ S) : |M.eval x S| ≤ 1 :=
  M.norm_integral_le x zero_le_one fun a => (M.norm_term_le x hS a).trans_eq (mul_one _).symm

/-- An interpolation formula in `S` for every `1 / (1 + t * S)` holds for a mixture. -/
lemma abs_eval_sub_sum_le (x : ℝ) {S₀ ε : ℝ} {s : Finset ℕ} {c S : ℕ → ℝ} (h₀ : 0 ≤ S₀)
    (hS : ∀ j ∈ s, 0 ≤ S j)
    (h : ∀ t : ℝ, 0 ≤ t → t ≤ 1 → |1 / (1 + t * S₀) - ∑ j ∈ s, c j * (1 / (1 + t * S j))| ≤ ε) :
    |M.eval x S₀ - ∑ j ∈ s, c j * M.eval x (S j)| ≤ ε := by
  have hi := fun j hj => (M.integrable_term x (hS j hj)).const_mul (c j)
  --> hi : ∀ j ∈ s, Integrable (fun x_1 => c j * M.term x (S j) x_1) M.μ
  simp only [eval, ← integral_const_mul]
  --> ⊢ |∫ (a : M.α), M.term x S₀ a ∂M.μ - ∑ j ∈ s, ∫ (a : M.α), c j * M.term x (S j) a ∂M.μ| ≤ ε
  rw [← integral_finsetSum _ hi,
    ← integral_sub (M.integrable_term x h₀) (integrable_finsetSum _ hi)]
  --> ⊢ |∫ (a : M.α), M.term x S₀ a - ∑ i ∈ s, c i * M.term x (S i) a ∂M.μ| ≤ ε
  refine M.norm_integral_le (F := ℝ) x ((abs_nonneg _).trans (h 0 le_rfl zero_le_one)) fun a => ?_
  --> a : M.α  ⊢ ‖M.term x S₀ a - ∑ i ∈ s, c i * M.term x (S i) a‖ ≤ M.w a * rho (M.m a - x) * ε
  simp only [term, mul_left_comm (c _), ← Finset.mul_sum, ← mul_sub]
  --> ⊢ ‖M.w a * rho (M.m a - x) * (1 / (1 + M.t a * S₀) - ∑ i ∈ s, c i * (1 / (1 + M.t a * S i)))‖ ≤ M.w a * rho (M.m a - x) * ε
  rw [norm_mul, Real.norm_of_nonneg (M.mass_nonneg x a)]
  --> ⊢ M.w a * rho (M.m a - x) * ‖1 / (1 + M.t a * S₀) - …‖ ≤ M.w a * rho (M.m a - x) * ε
  exact mul_le_mul_of_nonneg_left (h _ (M.t_nonneg a) (M.t_le_one a)) (M.mass_nonneg x a)

/-! ### The complex extension -/

def cgauss (u : ℂ) : ℂ := rho 0 * Complex.exp (-u ^ 2 / 4)

@[fun_prop] lemma differentiable_cgauss : Differentiable ℂ cgauss := by unfold cgauss; /-> ⊢ Differentiable ℂ fun u => ↑(rho 0) * Complex.exp (-u ^ 2 / 4) -/ fun_prop

@[fun_prop] lemma measurable_cgauss : Measurable cgauss :=
  differentiable_cgauss.continuous.measurable

lemma ofReal_rho (u : ℝ) : (rho u : ℂ) = cgauss u := by
  rw [rho_eq_mul_exp, cgauss]; push_cast; /-> ⊢ ↑(rho 0) * Complex.exp (-↑u ^ 2 / 4) = ↑(rho 0) * Complex.exp (-↑u ^ 2 / 4) -/ rfl

lemma norm_cgauss_sub (m : ℝ) (x : ℂ) :
    ‖cgauss (m - x)‖ = rho (m - x.re) * Real.exp (x.im ^ 2 / 4) := by
  rw [rho_eq_mul_exp, cgauss, norm_mul, Complex.norm_of_nonneg (rho_nonneg 0), Complex.norm_exp,
    mul_assoc, ← Real.exp_add]
  --> ⊢ rho 0 * Real.exp (-(↑m - x) ^ 2 / 4).re = rho 0 * Real.exp (-(m - x.re) ^ 2 / 4 + x.im ^ 2 / 4)
  congr 2
  --> ⊢ (-(↑m - x) ^ 2 / 4).re = -(m - x.re) ^ 2 / 4 + x.im ^ 2 / 4
  simp [sq]
  --> ⊢ (x.im * x.im - (m - x.re) * (m - x.re)) / 4 = -((m - x.re) * (m - x.re)) / 4 + x.im * x.im / 4
  ring

lemma rho_sub_le_of_near (m : ℝ) {x a : ℝ} (h₁ : a - 1 ≤ x) (h₂ : x ≤ a + 1) :
    rho (m - x) ≤ (rho (m - (a + 1)) + rho (m - (a - 1))) * Real.exp 1 := by
  have key : ∀ b, (m - b) ^ 2 ≤ (m - x) ^ 2 + 4 → rho (m - x) ≤ rho (m - b) * Real.exp 1 := by
    intro b hb
    --> b : ℝ;  hb : (m - b) ^ 2 ≤ (m - x) ^ 2 + 4
    rw [rho, rho, mul_assoc, ← Real.exp_add]
    --> ⊢ 1 / √(4 * Real.pi) * Real.exp (-(m - x) ^ 2 / 4) ≤ 1 / √(4 * Real.pi) * Real.exp (-(m - b) ^ 2 / 4 + 1)
    exact mul_le_mul_of_nonneg_left (Real.exp_le_exp.2 (by linarith)) (by positivity)
  have pos := fun b => mul_pos (rho_pos (m - b)) (Real.exp_pos 1)
  --> pos : ∀ (b : ℝ), 0 < rho (m - b) * Real.exp 1
  rcases le_total a m with h | h
  --> h : a ≤ m
  · linarith [key (a + 1) (by nlinarith [sq_nonneg (x - a)]), pos (a - 1)]
  --> h : m ≤ a
  · linarith [key (a - 1) (by nlinarith [sq_nonneg (x - a)]), pos (a + 1)]

def cterm (x S : ℂ) (a : M.α) : ℂ := M.w a * cgauss (M.m a - x) * (1 / (1 + M.t a * S))

def ceval (x S : ℂ) : ℂ := ∫ a, M.cterm x S a ∂M.μ

@[simp, push_cast] lemma ofReal_eval (x S : ℝ) : (M.eval x S : ℂ) = M.ceval x S := by
  rw [eval, ← integral_complex_ofReal]
  --> ⊢ ∫ (x_1 : M.α), ↑(M.term x S x_1) ∂M.μ = M.ceval ↑x ↑S
  simp [ceval, cterm, term, ofReal_rho]

@[fun_prop] lemma measurable_ceval {β : Type*} [MeasurableSpace β] {x S : β → ℂ}
    (hx : Measurable x) (hS : Measurable S) : Measurable fun b => M.ceval (x b) (S b) :=
  (StronglyMeasurable.integral_prod_right
    (Measurable.stronglyMeasurable (by unfold cterm; fun_prop))).measurable

/-- `S` is far enough from the negative axis that `‖1 / (1 + t * S)‖ ≤ B` for all `t ≥ 0`. -/
def Sector (S : ℂ) (B : ℝ) : Prop := ∀ t : ℝ, 0 ≤ t → 1 ≤ B * ‖1 + t * S‖

lemma Sector.nonneg {S : ℂ} {B : ℝ} (h : Sector S B) : 0 ≤ B :=
  zero_le_one.trans (by simpa using h 0 le_rfl)

lemma Sector.mono {S : ℂ} {B C : ℝ} (h : Sector S B) (hC : B ≤ C) : Sector S C :=
  fun t ht => (h t ht).trans (by gcongr)

lemma Sector.ne_zero {S : ℂ} {B t : ℝ} (h : Sector S B) (ht : 0 ≤ t) : 1 + t * S ≠ 0 := by
  intro h0
  --> h0 : 1 + ↑t * S = 0  ⊢ False
  have := h t ht
  --> this : 1 ≤ B * ‖1 + ↑t * S‖
  norm_num [h0] at this

lemma sector_div {a c : ℂ} (hc : c.re ≠ 0) (h : 0 ≤ a.re * c.re) :
    Sector (a / c) (‖c‖ / |c.re|) := by
  intro t ht
  --> t : ℝ;  ht : 0 ≤ t  ⊢ 1 ≤ ‖c‖ / |c.re| * ‖1 + ↑t * (a / c)‖
  have hc0 : c ≠ 0 := fun h => hc (by simp [h])
  rw [div_mul_eq_mul_div, one_le_div (abs_pos.2 hc), ← norm_mul,
    show c * (1 + t * (a / c)) = c + t * a by field_simp]
  --> ⊢ |c.re| ≤ ‖c + ↑t * a‖
  refine le_trans (sq_le_sq.1 ?_) (Complex.abs_re_le_norm _)
  --> ⊢ c.re ^ 2 ≤ (c + ↑t * a).re ^ 2
  rw [Complex.add_re, Complex.re_ofReal_mul]
  --> ⊢ c.re ^ 2 ≤ (c.re + t * a.re) ^ 2
  linarith [mul_nonneg ht h, sq_nonneg (t * a.re)]

lemma sector_ofReal {S : ℝ} (hS : 0 ≤ S) : Sector S 1 := by
  simpa using sector_div (a := S) (c := 1) (by simp) (by simpa)

lemma sector_mul_sq {s : ℝ} (hs : 0 ≤ s) {x : ℂ} (hx : x.re ≠ 0) :
    Sector (s * x ^ 2) (‖x‖ / |x.re|) := by
  have hn : 0 < ‖x‖ := (abs_pos.2 hx).trans_le (Complex.abs_re_le_norm x)
  have hre : x⁻¹.re = x.re / ‖x‖ ^ 2 := by rw [Complex.inv_re, Complex.sq_norm]
  have h := sector_div (a := s * x) (c := x⁻¹) (by rw [hre]; /-> ⊢ x.re / ‖x‖ ^ 2 ≠ 0 -/ positivity)
    (by rw [hre, Complex.re_ofReal_mul, mul_assoc, mul_div_assoc', ← sq]; /-> ⊢ 0 ≤ s * (x.re ^ 2 / ‖x‖ ^ 2) -/ positivity)
  --> h : Sector (↑s * x / x⁻¹) (‖x⁻¹‖ / |x⁻¹.re|)
  rw [div_inv_eq_mul, mul_assoc, ← sq, hre, abs_div, abs_sq, norm_inv] at h
  --> h : Sector (↑s * x ^ 2) (‖x‖⁻¹ / (|x.re| / ‖x‖ ^ 2))
  exact h.mono (le_of_eq (by field_simp))

lemma norm_cterm_le (x : ℂ) {S : ℂ} {B : ℝ} (h : Sector S B) (a : M.α) :
    ‖M.cterm x S a‖ ≤ M.w a * rho (M.m a - x.re) * (Real.exp (x.im ^ 2 / 4) * B) := by
  have := M.mass_nonneg x.re a
  --> this : 0 ≤ M.w a * rho (M.m a - x.re)
  rw [cterm, norm_mul, norm_mul, norm_cgauss_sub, Complex.norm_of_nonneg (M.w_nonneg a),
    ← mul_assoc, ← mul_assoc]
  --> ⊢ M.w a * rho (M.m a - x.re) * Real.exp (x.im ^ 2 / 4) * ‖1 / (1 + ↑(M.t a) * S)‖ ≤ M.w a * rho (M.m a - x.re) * Real.exp (x.im ^ 2 / 4) * B
  gcongr
  --> ⊢ ‖1 / (1 + ↑(M.t a) * S)‖ ≤ B
  rw [norm_div, norm_one]
  --> ⊢ 1 / ‖1 + ↑(M.t a) * S‖ ≤ B
  exact div_le_of_le_mul₀ (norm_nonneg _) h.nonneg (h _ (M.t_nonneg a))

lemma norm_ceval_le (x : ℂ) {S : ℂ} {B : ℝ} (h : Sector S B) :
    ‖M.ceval x S‖ ≤ Real.exp (x.im ^ 2 / 4) * B :=
  M.norm_integral_le x.re (mul_nonneg (Real.exp_nonneg _) h.nonneg) (M.norm_cterm_le x h)

lemma differentiableAt_ceval {X S : ℂ → ℂ} {B : ℂ → ℝ} {z₀ : ℂ} (hX : AnalyticAt ℂ X z₀)
    (hS : AnalyticAt ℂ S z₀) (hB : ContinuousAt B z₀) (h : ∀ᶠ z in 𝓝 z₀, Sector (S z) (B z)) :
    DifferentiableAt ℂ (fun z => M.ceval (X z) (S z)) z₀ := by
  have hc := hX.continuousAt
  --> hc : ContinuousAt X z₀
  have hre : ContinuousAt (fun z => (X z).re) z₀ := by fun_prop
  have hC : ContinuousAt (fun z => Real.exp ((X z).im ^ 2 / 4) * B z) z₀ := by fun_prop
  obtain ⟨C, hC⟩ : ∃ C, ∀ᶠ z in 𝓝 z₀, Real.exp ((X z).im ^ 2 / 4) * B z ≤ C :=
    hC.tendsto.isBoundedUnder_le
  refine differentiableAt_integral_of_locally_dominated
    (h.and <| hC.and <| hX.eventually_analyticAt.and <| hS.eventually_analyticAt.and <|
      hre.eventually_mem (Icc_mem_nhds (sub_one_lt _) (lt_add_one _)))
    (fun z => Measurable.aestronglyMeasurable (by unfold cterm; /-> z : ℂ  ⊢ Measurable fun a => ↑(M.w a) * cgauss (↑(M.m a) - X z) * (1 / (1 + ↑(M.t a) * S z)) -/ fun_prop))
    (((M.integrable ((X z₀).re + 1)).fun_add (M.integrable ((X z₀).re - 1))).mul_const
      (Real.exp 1 * C)) (ae_of_all _ ?_)
  --> ⊢ ∀ (a : M.α), ∀ z ∈ {x | (fun x => Sector (S x) (B x) ∧ Real.exp ((X x).im ^ 2 / 4) * B x ≤ C ∧ AnalyticAt ℂ X x ∧ AnalyticAt ℂ S x ∧ (X x).re ∈ Set.Icc ((X z₀).re - 1) ((X z₀).re + 1)) x}, DifferentiableAt ℂ (fun x => M.cterm (X x) (S x) a) z ∧ ‖M.cterm (X z) (S z) a‖ ≤ (M.w a * rho (M.m a - ((X z₀).re + 1)) + M.w a * rho (M.m a - ((X z₀).re - 1))) * (Real.exp 1 * C)
  rintro a z ⟨hz, hC, hX, hS, h₁, h₂⟩
  --> a : M.α;  z : ℂ;  hz : Sector (S z) (B z);  hC : Real.exp ((X z).im ^ 2 / 4) * B z ≤ C
  --> hX : AnalyticAt ℂ X z;  hS : AnalyticAt ℂ S z;  h₁ : (X z₀).re - 1 ≤ (X z).re
  --> h₂ : (X z).re ≤ (X z₀).re + 1
  constructor
  --> ⊢ DifferentiableAt ℂ (fun x => M.cterm (X x) (S x) a) z
  · have := hz.ne_zero (M.t_nonneg a)
    --> this : 1 + ↑(M.t a) * S z ≠ 0
    have := hX.differentiableAt
    --> this : DifferentiableAt ℂ X z
    have := hS.differentiableAt
    --> this : DifferentiableAt ℂ S z
    unfold cterm
    --> ⊢ DifferentiableAt ℂ (fun x => ↑(M.w a) * cgauss (↑(M.m a) - X x) * (1 / (1 + ↑(M.t a) * S x))) z
    fun_prop (disch := assumption)
  --> ⊢ ‖M.cterm (X z) (S z) a‖ ≤ (M.w a * rho (M.m a - ((X z₀).re + 1)) + M.w a * rho (M.m a - ((X z₀).re - 1))) * (Real.exp 1 * C)
  · refine (M.norm_cterm_le _ hz a).trans (le_of_le_of_eq (mul_le_mul_of_nonneg
      (mul_le_mul_of_nonneg_left (rho_sub_le_of_near _ h₁ h₂) (M.w_nonneg a)) hC
      (M.mass_nonneg _ a) ((mul_nonneg (Real.exp_nonneg _) hz.nonneg).trans hC)) ?_)
    --> ⊢ M.w a * ((rho (M.m a - ((X z₀).re + 1)) + rho (M.m a - ((X z₀).re - 1))) * Real.exp 1) * C = …
    ring

lemma differentiableOn_ceval_mul_sq {s : ℝ} (hs : 0 ≤ s) :
    DifferentiableOn ℂ (fun x => M.ceval x (s * x ^ 2)) {x | x.re ≠ 0} := fun x hx =>
  have : |x.re| ≠ 0 := abs_ne_zero.2 hx
  (M.differentiableAt_ceval (B := fun x => ‖x‖ / |x.re|) (by fun_prop) (by fun_prop)
    (by fun_prop (disch := assumption))
    ((Complex.continuous_re.continuousAt.eventually_ne hx).mono
      fun _ => sector_mul_sq hs)).differentiableWithinAt

lemma differentiable_ceval {S : ℝ} (hS : 0 ≤ S) : Differentiable ℂ fun x => M.ceval x S := fun _ =>
  M.differentiableAt_ceval analyticAt_id analyticAt_const continuousAt_const
    (.of_forall fun _ => sector_ofReal hS)

end Mixture

end

end IPR

end

section -- Weak.Nice



/-! The iterates of `P` on the two test functions are mixtures, and so they are `Nice`. -/

namespace IPR

open MeasureTheory ProbabilityTheory Metric

noncomputable section

namespace Mixture

/-- `weight 0 = 1` and `weight 1 = theta`. -/
def weight (κ x : ℝ) : ℝ := if |x| ≤ 1 then 1 + κ * x ^ 4 else 1 - κ

@[simp] lemma weight_zero (x : ℝ) : weight 0 x = 1 := by simp [weight]

@[simp] lemma weight_one (x : ℝ) : weight 1 x = theta x := by simp [weight, theta]

@[fun_prop] lemma measurable_weight (κ : ℝ) : Measurable (weight κ) :=
  .ite (measurableSet_le (by fun_prop) (by fun_prop)) (by fun_prop) (by fun_prop)

lemma weight_bounds {κ : ℝ} (h₀ : 0 ≤ κ) (h₁ : κ ≤ 1) (x : ℝ) :
    0 ≤ weight κ x ∧ weight κ x ≤ 2 ∧ weight κ x ≤ 1 + x ^ 2 := by
  unfold weight
  --> ⊢ (0 ≤ if |x| ≤ 1 then 1 + κ * x ^ 4 else 1 - κ) ∧ (if |x| ≤ 1 then 1 + κ * x ^ 4 else 1 - κ) ≤ 2 ∧ (if |x| ≤ 1 then 1 + κ * x ^ 4 else 1 - κ) ≤ 1 + x ^ 2
  split_ifs with h
  --> h : |x| ≤ 1  ⊢ 0 ≤ 1 + κ * x ^ 4 ∧ 1 + κ * x ^ 4 ≤ 2 ∧ 1 + κ * x ^ 4 ≤ 1 + x ^ 2
  · have h2 := (sq_le_one_iff_abs_le_one x).2 h
    --> h2 : x ^ 2 ≤ 1
    have h4 : κ * x ^ 4 ≤ x ^ 2 :=
      (mul_le_of_le_one_left (by positivity) h₁).trans (by nlinarith [sq_nonneg x])
    exact ⟨by positivity, by linarith, by linarith⟩
  --> h : ¬|x| ≤ 1  ⊢ 0 ≤ 1 - κ ∧ 1 - κ ≤ 2 ∧ 1 - κ ≤ 1 + x ^ 2
  · exact ⟨by linarith, by linarith, by linarith [sq_nonneg x]⟩

/-- `φ` is the mixture `M` times a weight, and is at most 1 wherever a step can lead. -/
structure Rep (M : Mixture) (κ : ℝ) (φ : ℝ × ℝ → ℝ) : Prop where
  measurable : Measurable φ
  nonneg : 0 ≤ κ
  le_one : κ ≤ 1
  eq : ∀ x S, 0 ≤ S → φ (x, S) = weight κ x * M.eval x S
  parabola : ∀ x, φ (x, x ^ 2) ≤ 1

lemma rep_phi0 (E : ℝ) {κ : ℝ} (h₀ : 0 ≤ κ) (h₁ : κ ≤ 1) {q : ℝ × ℝ} (hq : 0 ≤ q.2) :
    ∃ M, Rep M κ fun p => weight κ p.1 * phi0 E p q / rho 0 := by
  have := rho_pos 0
  --> this : 0 < rho 0
  refine ⟨{
    α := Unit
    μ := .dirac ()
    w _ := 1 / ((1 + q.2) * rho 0)
    m _ := E - q.1
    t _ := 1 / (1 + q.2)
    measurable_w := measurable_const
    measurable_m := measurable_const
    measurable_t := measurable_const
    w_nonneg _ := by positivity
    t_nonneg _ := by positivity
    t_le_one _ := div_le_self zero_le_one (by linarith)
    integrable _ := integrable_const _
    integral_le_one x := ?_ }, by fun_prop, h₀, h₁, fun x S hS => ?_, fun x => ?_⟩
  --> x : ℝ  ⊢ ∫ (a : Unit), 1 / ((1 + q.2) * rho 0) * rho (E - q.1 - x) ∂Measure.dirac () ≤ 1
  · rw [integral_dirac, one_div_mul_eq_div, div_le_one (by positivity)]
    --> ⊢ rho (E - q.1 - x) ≤ (1 + q.2) * rho 0
    nlinarith [rho_le_rho_zero (E - q.1 - x)]
  --> x S : ℝ;  hS : 0 ≤ S
  --> ⊢ weight κ (x, S).1 * phi0 E (x, S) q / rho 0 = weight κ x * { α := Unit, measurableSpace := PUnit.instMeasurableSpace, μ := Measure.dirac (), sFinite := ⋯, w := fun x => 1 / ((1 + q.2) * rho 0), m := fun x => E - q.1, t := fun x => 1 / (1 + q.2), measurable_w := ⋯, measurable_m := ⋯, measurable_t := ⋯, w_nonneg := ⋯, t_nonneg := ⋯, t_le_one := ⋯, integrable := ⋯, integral_le_one := ⋯ }.eval x S
  · simp only [eval, term, integral_dirac, phi0, sub_right_comm E x, add_right_comm 1 S]
    --> ⊢ weight κ x * (rho (E - q.1 - x) / (1 + q.2 + S)) / rho 0 = weight κ x * (1 / ((1 + q.2) * rho 0) * rho (E - q.1 - x) * (1 / (1 + 1 / (1 + q.2) * S)))
    field_simp
  --> x : ℝ  ⊢ weight κ (x, x ^ 2).1 * phi0 E (x, x ^ 2) q / rho 0 ≤ 1
  · rw [phi0, div_le_one this, mul_div_assoc', div_le_iff₀' (by positivity)]
    --> ⊢ weight κ (x, x ^ 2).1 * rho (E - (x, x ^ 2).1 - q.1) ≤ (1 + (x, x ^ 2).2 + q.2) * rho 0
    exact mul_le_mul (by linarith [(weight_bounds h₀ h₁ x).2.2]) (rho_le_rho_zero _) (rho_nonneg _)
      (by positivity)

/-- The field `Nice.huge`. -/
def Huge (φ : ℝ × ℝ → ℝ) : Prop :=
  ∀ s : ℝ, 1 ≤ s → ∃ f : ℂ → ℂ, DifferentiableOn ℂ f (ball (-1 / 64) (3 / 64)) ∧
    (∀ z : ℝ, z ≠ 0 → -1 / 16 < z → z < 1 / 32 → ‖f z - φ (1 / z, s / z ^ 2)‖ ≤ 2e-24) ∧
    ∀ z ∈ ball (-1 / 64 : ℂ) (3 / 64), ‖f z‖ ≤ 5000

lemma exp_le_of_le {u : ℝ} (h : u ≤ -56) : Real.exp u ≤ 5e-25 :=
  calc Real.exp u ≤ Real.exp (-1) ^ 56 := by rw [← Real.exp_nat_mul]; /-> ⊢ Real.exp u ≤ Real.exp (↑56 * -1) -/ simpa
    _ ≤ 0.368 ^ 56 := by gcongr; /-> ⊢ Real.exp (-1) ≤ 0.368 -/ linarith [Real.exp_neg_one_lt_d9]
    _ ≤ 5e-25 := by norm_num

lemma gauss_tail : (gaussianReal 0 2).real (Set.Ioo (-15) 15)ᶜ ≤ 1e-24 := by
  have h₁ := measure_le_le_exp_mul_mgf (μ := gaussianReal 0 2) (X := fun v => v) (t := -7.5) (-15)
    (by norm_num) (integrable_exp_mul_gaussianReal _)
  --> h₁ : (gaussianReal 0 2).real {ω | ω ≤ -15} ≤ Real.exp (- -7.5 * -15) * mgf (fun v => v) (gaussianReal 0 2) (-7.5)
  have h₂ := measure_ge_le_exp_mul_mgf (μ := gaussianReal 0 2) (X := fun v => v) (t := 7.5) 15
    (by norm_num) (integrable_exp_mul_gaussianReal _)
  --> h₂ : (gaussianReal 0 2).real {ω | 15 ≤ ω} ≤ Real.exp (-7.5 * 15) * mgf (fun v => v) (gaussianReal 0 2) 7.5
  rw [mgf_fun_id_gaussianReal, ← Real.exp_add] at h₁ h₂
  --> h₁ : (gaussianReal 0 2).real {ω | ω ≤ -15} ≤ Real.exp (- -7.5 * -15 + (0 * -7.5 + ↑2 * (-7.5) ^ 2 / 2))
  --> h₂ : (gaussianReal 0 2).real {ω | 15 ≤ ω} ≤ Real.exp (-7.5 * 15 + (0 * 7.5 + ↑2 * 7.5 ^ 2 / 2))
  rw [show (Set.Ioo (-15) 15)ᶜ = {v : ℝ | v ≤ -15} ∪ {v | 15 ≤ v} by grind]
  --> ⊢ (gaussianReal 0 2).real ({v | v ≤ -15} ∪ {v | 15 ≤ v}) ≤ 1e-24
  refine (measureReal_union_le _ _).trans ?_
  --> ⊢ (gaussianReal 0 2).real {v | v ≤ -15} + (gaussianReal 0 2).real {v | 15 ≤ v} ≤ 1e-24
  linarith [h₁.trans (exp_le_of_le (by norm_num)), h₂.trans (exp_le_of_le (by norm_num))]

lemma lt_one_div_of_mem {z : ℝ} (h₀ : z ≠ 0) (h₁ : -1 / 16 < z) (h₂ : z < 1 / 32) :
    1 / z < -16 ∨ 32 < 1 / z :=
  h₀.lt_or_gt.imp (fun h => (div_lt_iff_of_neg h).2 (by linarith))
    fun h => (lt_div_iff₀ h).2 (by linarith)

lemma huge_of_abs_le {φ : ℝ × ℝ → ℝ} (h : ∀ x S, x < -16 ∨ 32 < x → 0 ≤ S → |φ (x, S)| ≤ 2e-24) :
    Huge φ := fun s hs =>
  ⟨fun _ => 0, differentiableOn_const _, fun z h₀ h₁ h₂ => by
    --> ⊢ ‖(fun x => 0) ↑z - ↑(φ (1 / z, s / z ^ 2))‖ ≤ 2e-24
    simpa using h _ (s / z ^ 2) (lt_one_div_of_mem h₀ h₁ h₂) (by positivity), by simp⟩

/-- Where a step with `E - v = e` takes the state `(1 / z, s / z ^ 2)`, for complex `z` near 0. -/
lemma far_bounds {s e : ℝ} {z : ℂ} (hs : 1 ≤ s) (he : -15 ≤ e ∧ e ≤ 31)
    (hz : z ∈ ball (-1 / 64) (3 / 64)) :
    1 - e * z ≠ 0 ∧ ‖-z / (1 - e * z)‖ ≤ 2 ∧ Sector ((z ^ 2 + s) / (1 - e * z) ^ 2) 96 := by
  rw [mem_ball_iff_norm] at hz
  --> hz : ‖z - -1 / 64‖ < 3 / 64
  have hre := abs_lt.1 ((Complex.abs_re_le_norm _).trans_lt hz)
  --> hre : -(3 / 64) < (z - -1 / 64).re ∧ (z - -1 / 64).re < 3 / 64
  have hn : ‖z‖ ≤ 1 / 16 := by
    have := (norm_sub_norm_le _ _).trans_lt hz
    --> this : ‖z‖ - ‖-1 / 64‖ < 3 / 64
    norm_num at this
    --> this : ‖z‖ - 1 / 64 < 3 / 64
    linarith
  have hc : 1 / 32 ≤ (1 - e * z).re := by
    norm_num at hre ⊢
    --> hre : -(3 / 64) < z.re + 1 / 64 ∧ z.re + 1 / 64 < 3 / 64  ⊢ 1 / 32 ≤ 1 - e * z.re
    rcases le_total 0 e with h | h <;> nlinarith
  have hc3 : ‖1 - e * z‖ ≤ 3 := by
    grw [norm_sub_le, norm_mul, hn, Complex.norm_real, Real.norm_eq_abs,
      abs_le.2 ⟨by linarith, he.2⟩]
    --> ⊢ ‖1‖ + 31 * (1 / 16) ≤ 3
    norm_num
  generalize 1 - e * z = c at hc hc3
  --> c : ℂ;  hc : 1 / 32 ≤ c.re;  hc3 : ‖c‖ ≤ 3  ⊢ c ≠ 0 ∧ ‖-z / c‖ ≤ 2 ∧ Sector ((z ^ 2 + ↑s) / c ^ 2) 96
  have hc1 := hc.trans (Complex.re_le_norm c)
  --> hc1 : 1 / 32 ≤ ‖c‖
  have hc0 : 0 < c.re := by linarith
  refine ⟨Complex.ne_zero_of_re_pos hc0, ?_, ?_⟩
  --> ⊢ ‖-z / c‖ ≤ 2
  · rw [norm_div, norm_neg, div_le_iff₀] <;> linarith
  --> ⊢ Sector ((z ^ 2 + ↑s) / c ^ 2) 96
  · rw [sq c, ← div_div]
    --> ⊢ Sector ((z ^ 2 + ↑s) / c / c) 96
    refine (sector_div hc0.ne' (mul_nonneg ?_ hc0.le)).mono ?_
    --> ⊢ 0 ≤ ((z ^ 2 + ↑s) / c).re
    · have h : |(z ^ 2 * star c).re| ≤ (1 / 16) ^ 2 * 3 := by
        grw [Complex.abs_re_le_norm, norm_mul, norm_pow, norm_star, hn, hc3]
      rw [Complex.div_re, ← add_div]
      --> ⊢ 0 ≤ ((z ^ 2 + ↑s).re * c.re + (z ^ 2 + ↑s).im * c.im) / Complex.normSq c
      refine div_nonneg ?_ (Complex.normSq_nonneg c)
      --> ⊢ 0 ≤ (z ^ 2 + ↑s).re * c.re + (z ^ 2 + ↑s).im * c.im
      replace h := neg_le_of_abs_le h
      --> h : -((1 / 16) ^ 2 * 3) ≤ (z ^ 2 * star c).re
      norm_num at h ⊢
      --> h : -(3 / 256) ≤ (z ^ 2).re * c.re + (z ^ 2).im * c.im
      --> ⊢ 0 ≤ ((z ^ 2).re + s) * c.re + (z ^ 2).im * c.im
      nlinarith
    --> ⊢ ‖c‖ / |c.re| ≤ 96
    · rw [abs_of_pos hc0, div_le_iff₀ hc0]
      --> ⊢ ‖c‖ ≤ 96 * c.re
      linarith

/-- The holomorphic extension of `z ↦ φ (step e (1 / z, s / z ^ 2))`. -/
def far (M : Mixture) (κ s e : ℝ) (z : ℂ) : ℂ :=
  (1 + κ * (-z / (1 - e * z)) ^ 4) * M.ceval (-z / (1 - e * z)) ((z ^ 2 + s) / (1 - e * z) ^ 2)

namespace Rep

variable {M : Mixture} {κ : ℝ} {φ : ℝ × ℝ → ℝ} (h : Rep M κ φ)
include h

lemma abs_weight_le (x : ℝ) : |weight κ x| ≤ 2 :=
  have := weight_bounds h.nonneg h.le_one x
  (abs_of_nonneg this.1).trans_le this.2.1

lemma bdd : Bdd 2 φ := ⟨h.measurable, fun ⟨x, S⟩ hS => by
  --> ⊢ |φ (x, S)| ≤ 2
  grw [h.eq x S hS, abs_mul, h.abs_weight_le, M.abs_eval_le x hS, mul_one]⟩

lemma ofReal_eq {x S : ℝ} (hx : |x| ≤ 1) (hS : 0 ≤ S) :
    (φ (x, S) : ℂ) = (1 + κ * x ^ 4) * M.ceval x S := by
  simp [h.eq x S hS, weight, hx]

lemma norm_le (x : ℂ) {S : ℂ} {B : ℝ} (hS : Sector S B) :
    ‖(1 + κ * x ^ 4) * M.ceval x S‖ ≤ (1 + ‖x‖ ^ 4) * (Real.exp (x.im ^ 2 / 4) * B) := by
  refine norm_mul_le_of_le ?_ (M.norm_ceval_le x hS)
  --> ⊢ ‖1 + ↑κ * x ^ 4‖ ≤ 1 + ‖x‖ ^ 4
  grw [norm_add_le, norm_mul, Complex.norm_of_nonneg h.nonneg, h.le_one]
  --> ⊢ ‖1‖ + 1 * ‖x ^ 4‖ ≤ 1 + ‖x‖ ^ 4
  simp

/-- `P` takes a weighted mixture to a mixture, by `1 + t (1 + S) x² = (1 + t x²) (1 + t' S)`. -/
lemma exists_rep_P (E : ℝ) : ∃ N, Rep N 0 (P E φ) := by
  have hw := fun x => (weight_bounds h.nonneg h.le_one x).1
  --> hw : ∀ (x : ℝ), 0 ≤ weight κ x
  let F (x S : ℝ) (r : ℝ × M.α) :=
    rho (E - x - r.1) * (weight κ (1 / r.1) * M.term (1 / r.1) ((1 + S) / r.1 ^ 2) r.2)
  have hF (x S : ℝ) (hS : 0 ≤ S) (z : ℝ) :
      ∫ a, F x S (z, a) ∂M.μ = rho (E - x - z) * φ (1 / z, (1 + S) / z ^ 2) := by
    rw [h.eq _ _ (by positivity)]
    --> ⊢ ∫ (a : M.α), F x S (z, a) ∂M.μ = rho (E - x - z) * (weight κ (1 / z) * M.eval (1 / z) ((1 + S) / z ^ 2))
    simp only [F, integral_const_mul, eval]
  have hi (x S : ℝ) (hS : 0 ≤ S) : Integrable (F x S) (volume.prod M.μ) := by
    have h0 (r) : ‖F x S r‖ = F x S r := Real.norm_of_nonneg
      (mul_nonneg (rho_nonneg _) (mul_nonneg (hw _) (M.term_nonneg _ (by positivity) _)))
    rw [integrable_prod_iff (Measurable.aestronglyMeasurable (by unfold F term; /-> ⊢ Measurable fun r => rho (E - x - r.1) * (weight κ (1 / r.1) * (M.w r.2 * rho (M.m r.2 - 1 / r.1) * (1 / (1 + M.t r.2 * ((1 + S) / r.1 ^ 2))))) -/ fun_prop))]
    --> ⊢ (∀ᵐ (x_1 : ℝ), Integrable (fun y => F x S (x_1, y)) M.μ) ∧ Integrable (fun x_1 => ∫ (y : M.α), ‖F x S (x_1, y)‖ ∂M.μ) ℙ
    simp only [h0, hF x S hS]
    --> ⊢ … ∧ Integrable (fun x_1 => rho (E - x - x_1) * φ (1 / x_1, (1 + S) / x_1 ^ 2)) ℙ
    exact ⟨ae_of_all _ fun z => ((M.integrable_term (1 / z) (S := (1 + S) / z ^ 2)
      (by positivity)).const_mul (weight κ (1 / z))).const_mul (rho (E - x - z)),
      h.bdd.integrable_rho_mul _ hS⟩
  have hP (x S : ℝ) (hS : 0 ≤ S) : ∫ r, F x S r ∂volume.prod M.μ = P E φ (x, S) := by
    simp only [integral_prod _ (hi x S hS), hF x S hS, P]
  let w (r : ℝ × M.α) := weight κ (1 / r.1) * M.term (1 / r.1) (1 / r.1 ^ 2) r.2
  let t (r : ℝ × M.α) := M.t r.2 * (1 / r.1 ^ 2)
  have ht (r) : 0 ≤ t r := mul_nonneg (M.t_nonneg _) (by positivity)
  have key (x S : ℝ) (hS : 0 ≤ S) :
      F x S = fun r => w r * rho (E - r.1 - x) * (1 / (1 + t r / (1 + t r) * S)) := by
    ext ⟨z, a⟩
    --> z : ℝ;  a : M.α
    --> ⊢ F x S (z, a) = w (z, a) * rho (E - (z, a).1 - x) * (1 / (1 + t (z, a) / (1 + t (z, a)) * S))
    have := M.t_nonneg a
    --> this : 0 ≤ M.t a
    have hy : 0 ≤ 1 / z ^ 2 := by positivity
    simp only [F, w, t, term, sub_right_comm E x, div_eq_mul_one_div (1 + S)]
    --> ⊢ rho (E - z - x) * (weight κ (1 / z) * (M.w a * rho (M.m a - 1 / z) * (1 / (1 + M.t a * ((1 + S) * (1 / z ^ 2)))))) = weight κ (1 / z) * (M.w a * rho (M.m a - 1 / z) * (1 / (1 + M.t a * (1 / z ^ 2)))) * rho (E - z - x) * (1 / (1 + M.t a * (1 / z ^ 2) / (1 + M.t a * (1 / z ^ 2)) * S))
    generalize 1 / z ^ 2 = y at hy
    --> y : ℝ;  hy : 0 ≤ y
    --> ⊢ rho (E - z - x) * (weight κ (1 / z) * (M.w a * rho (M.m a - 1 / z) * (1 / (1 + M.t a * ((1 + S) * y))))) = weight κ (1 / z) * (M.w a * rho (M.m a - 1 / z) * (1 / (1 + M.t a * y))) * rho (E - z - x) * (1 / (1 + M.t a * y / (1 + M.t a * y) * S))
    field_simp
    --> ⊢ rho (E - z - x) * weight κ (1 / z) * M.w a * rho (M.m a - 1 / z) * (1 + M.t a * y + M.t a * S * y) = rho (E - z - x) * weight κ (1 / z) * M.w a * rho (M.m a - 1 / z) * (1 + M.t a * (1 + S) * y)
    ring
  let N : Mixture := {
    α := ℝ × M.α
    μ := volume.prod M.μ
    w := w
    m r := E - r.1
    t r := t r / (1 + t r)
    measurable_w := by unfold w term; /-> ⊢ Measurable fun r => weight κ (1 / r.1) * (M.w r.2 * rho (M.m r.2 - 1 / r.1) * (1 / (1 + M.t r.2 * (1 / r.1 ^ 2)))) -/ fun_prop
    measurable_m := by fun_prop
    measurable_t := by fun_prop
    w_nonneg r := mul_nonneg (hw _) (M.term_nonneg _ (by positivity) _)
    t_nonneg r := div_nonneg (ht r) (by linarith [ht r])
    t_le_one r := div_le_one_of_le₀ (by linarith) (by linarith [ht r])
    integrable x := by simpa [key x 0 le_rfl] using hi x 0 le_rfl
    integral_le_one x := by
      --> x : ℝ  ⊢ ∫ (a : ℝ × M.α), w a * rho (E - a.1 - x) ∂ℙ.prod M.μ ≤ 1
      suffices P E φ (x, 0) ≤ ∫ z, rho (E - x - z) by simpa [← hP x 0 le_rfl, key x 0 le_rfl]
      exact integral_mono (h.bdd.integrable_rho_mul _ le_rfl) (integrable_rho_sub _) fun z =>
        mul_le_of_le_one_right (rho_nonneg _) (by simpa using h.parabola (1 / z)) }
  have hN (x S : ℝ) (hS : 0 ≤ S) : P E φ (x, S) = N.eval x S := by
    rw [← hP x S hS, key x S hS]
    --> ⊢ ∫ (r : ℝ × M.α), (fun r => w r * rho (E - r.1 - x) * (1 / (1 + t r / (1 + t r) * S))) r ∂ℙ.prod M.μ = N.eval x S
    rfl
  exact ⟨N, (h.bdd.P E).measurable, le_rfl, zero_le_one, by simpa using hN, fun x =>
    (hN x _ (sq_nonneg x)).trans_le (le_of_abs_le (N.abs_eval_le x (sq_nonneg x)))⟩

lemma far_spec {s e : ℝ} {z : ℂ} (hs : 1 ≤ s) (he : -15 ≤ e ∧ e ≤ 31)
    (hz : z ∈ ball (-1 / 64) (3 / 64)) :
    DifferentiableAt ℂ (M.far κ s e) z ∧ ‖M.far κ s e z‖ ≤ 5000 := by
  obtain ⟨h₀, h₁, h₂⟩ := far_bounds hs he hz
  --> h₀ : 1 - ↑e * z ≠ 0;  h₁ : ‖-z / (1 - ↑e * z)‖ ≤ 2;  h₂ : Sector ((z ^ 2 + ↑s) / (1 - ↑e * z) ^ 2) 96
  have := pow_ne_zero 2 h₀
  --> this : (1 - ↑e * z) ^ 2 ≠ 0
  constructor
  --> ⊢ DifferentiableAt ℂ (M.far κ s e) z
  · refine DifferentiableAt.fun_mul ?_ (M.differentiableAt_ceval ?_ ?_ continuousAt_const
      ((isOpen_ball.eventually_mem hz).mono fun _ hw => (far_bounds hs he hw).2.2))
    --> ⊢ DifferentiableAt ℂ (fun i => 1 + ↑κ * (-i / (1 - ↑e * i)) ^ 4) z
    all_goals fun_prop (disch := assumption)
  --> ⊢ ‖M.far κ s e z‖ ≤ 5000
  · grw [far, h.norm_le _ h₂, ← sq_abs, Complex.abs_im_le_norm, h₁, h₁]
    --> ⊢ (1 + 2 ^ 4) * (Real.exp (2 ^ 2 / 4) * 96) ≤ 5000
    norm_num
    --> ⊢ 17 * (Real.exp 1 * 96) ≤ 5000
    linarith [Real.exp_one_lt_three]

lemma far_eq {s e z : ℝ} (hs : 1 ≤ s) (he : -15 ≤ e ∧ e ≤ 31) (h₀ : z ≠ 0)
    (hz : 1 / z < -16 ∨ 32 < 1 / z) : M.far κ s e z = φ (step e (1 / z, s / z ^ 2)) := by
  have h₁ : 1 ≤ |e - 1 / z| := le_abs.2 (hz.imp (fun _ => by linarith) fun _ => by linarith)
  have hz : (z : ℂ) ≠ 0 := mod_cast h₀
  rw [step, h.ofReal_eq (by rw [abs_one_div]; exact div_le_self zero_le_one h₁) (by positivity), far]
  --> ⊢ (1 + ↑κ * (-↑z / (1 - ↑e * ↑z)) ^ 4) * M.ceval (-↑z / (1 - ↑e * ↑z)) ((↑z ^ 2 + ↑s) / (1 - ↑e * ↑z) ^ 2) = (1 + ↑κ * ↑(1 / (e - (1 / z, s / z ^ 2).1)) ^ 4) * M.ceval ↑(1 / (e - (1 / z, s / z ^ 2).1)) ↑((1 + (1 / z, s / z ^ 2).2) / (e - (1 / z, s / z ^ 2).1) ^ 2)
  push_cast
  --> ⊢ … = (1 + ↑κ * (1 / (↑e - 1 / ↑z)) ^ 4) * M.ceval (1 / (↑e - 1 / ↑z)) ((1 + ↑s / ↑z ^ 2) / (↑e - 1 / ↑z) ^ 2)
  rw [show e - 1 / (z : ℂ) = (1 - e * z) / -z by field_simp; ring, one_div_div]
  --> ⊢ … = (1 + ↑κ * (-↑z / (1 - ↑e * ↑z)) ^ 4) * M.ceval (-↑z / (1 - ↑e * ↑z)) ((1 + ↑s / ↑z ^ 2) / ((1 - ↑e * ↑z) / -↑z) ^ 2)
  congr 2
  --> ⊢ (↑z ^ 2 + ↑s) / (1 - ↑e * ↑z) ^ 2 = (1 + ↑s / ↑z ^ 2) / ((1 - ↑e * ↑z) / -↑z) ^ 2
  field_simp

lemma huge_P {E : ℝ} (h₀ : 0 ≤ E) (h₁ : E ≤ 16) : Huge (P E φ) := by
  intro s hs
  --> s : ℝ;  hs : 1 ≤ s
  --> ⊢ ∃ f, DifferentiableOn ℂ f (ball (-1 / 64) (3 / 64)) ∧ (∀ (z : ℝ), z ≠ 0 → -1 / 16 < z → z < 1 / 32 → ‖f ↑z - ↑(P E φ (1 / z, s / z ^ 2))‖ ≤ 2e-24) ∧ ∀ z ∈ ball (-1 / 64) (3 / 64), ‖f z‖ ≤ 5000
  have he (v : ℝ) (hv : v ∈ Set.Ioo (-15) 15) : -15 ≤ E - v ∧ E - v ≤ 31 :=
    ⟨by linarith [hv.2], by linarith [hv.1]⟩
  refine ⟨fun z => ∫ v in Set.Ioo (-15) 15, M.far κ s (E - v) z ∂gaussianReal 0 2,
    fun z hz => ?_, fun z z₀ z₁ z₂ => ?_, fun z hz => ?_⟩
  --> z : ℂ;  hz : z ∈ ball (-1 / 64) (3 / 64)
  --> ⊢ DifferentiableWithinAt ℂ (fun z => ∫ (v : ℝ) in Set.Ioo (-15) 15, M.far κ s (E - v) z ∂gaussianReal 0 2) (ball (-1 / 64) (3 / 64)) z
  · exact (differentiableAt_integral_of_locally_dominated (isOpen_ball.mem_nhds hz)
      (fun _ => Measurable.aestronglyMeasurable (by unfold far; fun_prop)) (integrable_const 5000)
      (ae_restrict_of_forall_mem measurableSet_Ioo
        fun v hv _ => h.far_spec hs (he v hv))).differentiableWithinAt
  --> z : ℝ;  z₀ : z ≠ 0;  z₁ : -1 / 16 < z;  z₂ : z < 1 / 32
  --> ⊢ ‖(fun z => ∫ (v : ℝ) in Set.Ioo (-15) 15, M.far κ s (E - v) z ∂gaussianReal 0 2) ↑z - ↑(P E φ (1 / z, s / z ^ 2))‖ ≤ 2e-24
  · have hb := ae_of_all (gaussianReal 0 2) fun v =>
      h.bdd.le _ (step_snd_nonneg (E - v) (p := (1 / z, s / z ^ 2)) (by positivity))
    --> hb : ∀ᵐ (a : ℝ) ∂gaussianReal 0 2, |φ (step (E - a) (1 / z, s / z ^ 2))| ≤ 2
    have := h.measurable
    --> this : Measurable φ
    beta_reduce
    --> ⊢ ‖∫ (v : ℝ) in Set.Ioo (-15) 15, M.far κ s (E - v) ↑z ∂gaussianReal 0 2 - ↑(P E φ (1 / z, s / z ^ 2))‖ ≤ 2e-24
    rw [setIntegral_congr_fun measurableSet_Ioo
      fun v hv => h.far_eq hs (he v hv) z₀ (lt_one_div_of_mem z₀ z₁ z₂), integral_complex_ofReal,
      norm_sub_rev, ← Complex.ofReal_sub, Complex.norm_real, P_eq_integral_gauss]
    --> ⊢ ‖∫ (v : ℝ), φ (step (E - v) (1 / z, s / z ^ 2)) ∂gaussianReal 0 2 - ∫ (x : ℝ) in Set.Ioo (-15) 15, φ (step (E - x) (1 / z, s / z ^ 2)) ∂gaussianReal 0 2‖ ≤ 2e-24
    exact (norm_integral_sub_setIntegral_le (E := ℝ) hb measurableSet_Ioo
      (.of_bound (Measurable.aestronglyMeasurable (by fun_prop)) 2 hb)).trans
      (by linarith [gauss_tail])
  --> z : ℂ;  hz : z ∈ ball (-1 / 64) (3 / 64)
  --> ⊢ ‖(fun z => ∫ (v : ℝ) in Set.Ioo (-15) 15, M.far κ s (E - v) z ∂gaussianReal 0 2) z‖ ≤ 5000
  · exact (norm_setIntegral_le_of_norm_le_const (measure_lt_top _ _)
      fun v hv => (h.far_spec hs (he v hv) hz).2).trans
      (mul_le_of_le_one_right (by norm_num) measureReal_le_one)

lemma nice (hφ : Huge φ) : Nice φ where
  meas := h.measurable
  mix x S₀ ε n c S h₀ hS hε := by
    --> ⊢ |φ (x, S₀) - ∑ j ∈ Finset.range n, c j * φ (x, S j)| ≤ 2 * ε
    simp only [← Finset.mem_range] at hS
    --> hS : ∀ j ∈ Finset.range n, 0 ≤ S j
    rw [h.eq x S₀ h₀, Finset.sum_congr rfl fun j hj => by rw [h.eq x _ (hS j hj), mul_left_comm]]
    --> ⊢ |weight κ x * M.eval x S₀ - ∑ j ∈ Finset.range n, weight κ x * (c j * M.eval x (S j))| ≤ 2 * ε
    grw [← Finset.mul_sum, ← mul_sub, abs_mul, h.abs_weight_le, M.abs_eval_sub_sum_le x h₀ hS hε]
  inner S hS := ⟨fun x => (1 + κ * x ^ 4) * M.ceval x S,
    .fun_mul (by fun_prop) (M.differentiable_ceval hS), fun x hx => (h.ofReal_eq hx hS).symm,
    fun x => by simpa using h.norm_le x (sector_ofReal hS)⟩
  small s hs := ⟨fun x => (1 + κ * x ^ 4) * M.ceval x (s * x ^ 2),
    .fun_mul (by fun_prop) (M.differentiableOn_ceval_mul_sq (by positivity)),
    fun x _ hx => by rw [h.ofReal_eq hx (by positivity)]; /-> ⊢ (fun x => (1 + ↑κ * x ^ 4) * M.ceval x (↑s * x ^ 2)) ↑x = (1 + ↑κ * ↑x ^ 4) * M.ceval ↑x ↑(s * x ^ 2) -/ simp,
    fun x hx => h.norm_le x (sector_mul_sq (by positivity) hx)⟩
  large s hs := by
    --> ⊢ ∃ f, DifferentiableOn ℂ f {x | x.re ≠ 0} ∧ (∀ (x : ℝ), 1 < |x| → f ↑x = ↑(φ (x, s * x ^ 2))) ∧ ∀ (x : ℂ), x.re ≠ 0 → ‖f x‖ ≤ Real.exp (x.im ^ 2 / 4) * (‖x‖ / |x.re|)
    refine ⟨fun x => (1 - κ : ℝ) * M.ceval x (s * x ^ 2),
      (M.differentiableOn_ceval_mul_sq (by positivity)).const_mul _, fun x hx => ?_, fun x hx => ?_⟩
    --> x : ℝ;  hx : 1 < |x|  ⊢ (fun x => ↑(1 - κ) * M.ceval x (↑s * x ^ 2)) ↑x = ↑(φ (x, s * x ^ 2))
    · rw [h.eq _ _ (by positivity)]
      --> ⊢ (fun x => ↑(1 - κ) * M.ceval x (↑s * x ^ 2)) ↑x = ↑(weight κ x * M.eval x (s * x ^ 2))
      simp [weight, hx.not_ge]
    --> x : ℂ;  hx : x.re ≠ 0
    --> ⊢ ‖(fun x => ↑(1 - κ) * M.ceval x (↑s * x ^ 2)) x‖ ≤ Real.exp (x.im ^ 2 / 4) * (‖x‖ / |x.re|)
    · grw [norm_mul, Complex.norm_of_nonneg (sub_nonneg.2 h.le_one), ← h.nonneg, sub_zero, one_mul]
      --> ⊢ ‖M.ceval x (↑s * x ^ 2)‖ ≤ Real.exp (x.im ^ 2 / 4) * (‖x‖ / |x.re|)
      exact M.norm_ceval_le x (sector_mul_sq (by positivity) hx)
  huge := hφ

lemma exists_rep_iterate (E : ℝ) (k : ℕ) : ∃ N κ, Rep N κ ((P E)^[k] φ) :=
  Function.Iterate.rec (fun φ => ∃ N κ, Rep N κ φ) ⟨M, κ, h⟩
    (fun _ ⟨_, _, h⟩ => (h.exists_rep_P E).imp fun _ h => ⟨0, h⟩) k

lemma nice_iterate (hφ : Huge φ) {E : ℝ} (h₀ : 0 ≤ E) (h₁ : E ≤ 16) (k : ℕ) :
    Nice ((P E)^[k] φ) := by
  obtain ⟨_, _, hk⟩ := h.exists_rep_iterate E k
  --> hk : w✝¹.Rep w✝ ((P E)^[k] φ)
  refine hk.nice ?_
  --> ⊢ Huge ((P E)^[k] φ)
  cases k with
  --> hk : w✝¹.Rep w✝ ((P E)^[0] φ)  ⊢ Huge ((P E)^[0] φ)
  | zero => exact hφ
  | succ k =>
    --> hk : w✝¹.Rep w✝ ((P E)^[k + 1] φ)  ⊢ Huge ((P E)^[k + 1] φ)
    obtain ⟨_, _, hk⟩ := h.exists_rep_iterate E k
    --> hk✝ : w✝³.Rep w✝² ((P E)^[k + 1] φ);  hk : w✝¹.Rep w✝ ((P E)^[k] φ)
    rw [Function.iterate_succ_apply']
    --> ⊢ Huge (P E ((P E)^[k] φ))
    exact hk.huge_P h₀ h₁

end Rep

end Mixture

theorem nice_left {E : ℝ} (h0 : 0 ≤ E) (h1 : E ≤ 16) {q : ℝ × ℝ} (hq : 0 ≤ q.2) (k : ℕ) :
    Nice ((P E)^[k] fun p => theta p.1 * phi0 E p q / rho 0) := by
  obtain ⟨M, h⟩ := Mixture.rep_phi0 E zero_le_one le_rfl hq
  --> M : Mixture;  h : M.Rep 1 fun p => Mixture.weight 1 p.1 * phi0 E p q / rho 0
  simp only [Mixture.weight_one] at h
  --> h : M.Rep 1 fun p => theta p.1 * phi0 E p q / rho 0
  refine h.nice_iterate (Mixture.huge_of_abs_le fun x S hx _ => ?_) h0 h1 k
  --> x S : ℝ;  hx : x < -16 ∨ 32 < x;  x✝ : 0 ≤ S  ⊢ |theta (x, S).1 * phi0 E (x, S) q / rho 0| ≤ 2e-24
  have : 1 < |x| := lt_abs.2 (hx.symm.imp (fun _ => by linarith) fun _ => by linarith)
  norm_num [theta, this.not_ge]

theorem nice_right {E : ℝ} (h0 : 0 ≤ E) (h1 : E ≤ 16) {p : ℝ × ℝ} (hx : |p.1| ≤ 1) (hp : 0 ≤ p.2)
    (k : ℕ) : Nice ((P E)^[k] fun q => phi0 E p q / rho 0) := by
  obtain ⟨M, h⟩ := Mixture.rep_phi0 E le_rfl zero_le_one hp
  --> M : Mixture;  h : M.Rep 0 fun p_1 => Mixture.weight 0 p_1.1 * phi0 E p_1 p / rho 0
  simp only [Mixture.weight_zero, one_mul, phi0_comm E _ p] at h
  --> h : M.Rep 0 fun p_1 => phi0 E p p_1 / rho 0
  refine h.nice_iterate (Mixture.huge_of_abs_le fun x S h hS => ?_) h0 h1 k
  --> x S : ℝ;  h : x < -16 ∨ 32 < x;  hS : 0 ≤ S  ⊢ |phi0 E p (x, S) / rho 0| ≤ 2e-24
  have h₀ := rho_pos 0
  --> h₀ : 0 < rho 0
  obtain ⟨_, _⟩ := abs_le.1 hx
  --> left✝ : -1 ≤ p.1;  right✝ : p.1 ≤ 1
  grw [abs_of_nonneg (div_nonneg (phi0_nonneg E hp hS) h₀.le), phi0_le_rho E hp hS, rho_eq_mul_exp,
    mul_div_cancel_left₀ _ h₀.ne', Mixture.exp_le_of_le (by rcases h with h | h <;> nlinarith)]
  --> ⊢ 5e-25 ≤ 2e-24
  norm_num

end

end IPR

end

section -- Schur.Test



/-! Schur's test: one supersolution at energy 0 gives `Decay` at every energy. -/

namespace IPR.Schur

open MeasureTheory ProbabilityTheory
open scoped ENNReal

noncomputable section

/-- The convolution square root of `rho`. -/
def G (x : ℝ) : ℝ≥0∞ := ENNReal.ofReal ((√(2 * Real.pi))⁻¹ * Real.exp (-x ^ 2 / 2))

def H (f : ℝ → ℝ≥0∞) (x : ℝ) : ℝ≥0∞ := ∫⁻ z, G (x - z) * f z

def U (f : ℝ → ℝ≥0∞) (z : ℝ) : ℝ≥0∞ := ENNReal.ofReal |z|⁻¹ * f z⁻¹

variable {f g a b : ℝ → ℝ≥0∞}

@[fun_prop] lemma measurable_G : Measurable G := by unfold G; /-> ⊢ Measurable fun x => ENNReal.ofReal ((√(2 * Real.pi))⁻¹ * Real.exp (-x ^ 2 / 2)) -/ fun_prop

@[fun_prop] lemma measurable_H (hf : Measurable f) : Measurable (H f) :=
  Measurable.lintegral_prod_right (by fun_prop)

@[fun_prop] lemma measurable_U (hf : Measurable f) : Measurable (U f) := by unfold U; /-> ⊢ Measurable fun z => ENNReal.ofReal |z|⁻¹ * f z⁻¹ -/ fun_prop

lemma G_sub_comm (x y : ℝ) : G (x - y) = G (y - x) := by rw [G, G, ← neg_sub, neg_sq]

lemma G_ne_zero (x : ℝ) : G x ≠ 0 := (ENNReal.ofReal_pos.2 (by positivity)).ne'

lemma lintegral_G (x : ℝ) : ∫⁻ z, G (x - z) = 1 := by
  rw [lintegral_sub_left_eq_self, ← lintegral_gaussianPDFReal_eq_one 0 one_ne_zero]
  --> ⊢ ∫⁻ (x : ℝ), G x = ∫⁻ (x : ℝ), ENNReal.ofReal (gaussianPDFReal 0 1 x)
  simp [G, gaussianPDFReal]

lemma lintegral_G_mul_G (x z : ℝ) : ∫⁻ y, G (x - y) * G (y - z) = ENNReal.ofReal (rho (x - z)) := by
  rw [← mul_one (ENNReal.ofReal _), ← lintegral_gaussianPDFReal_eq_one ((x + z) / 2)
    (inv_ne_zero two_ne_zero), ← lintegral_const_mul' _ _ ENNReal.ofReal_ne_top]
  --> ⊢ ∫⁻ (y : ℝ), G (x - y) * G (y - z) = ∫⁻ (a : ℝ), ENNReal.ofReal (rho (x - z)) * ENNReal.ofReal (gaussianPDFReal ((x + z) / 2) 2⁻¹ a)
  refine lintegral_congr fun y => ?_
  --> y : ℝ
  --> ⊢ G (x - y) * G (y - z) = ENNReal.ofReal (rho (x - z)) * ENNReal.ofReal (gaussianPDFReal ((x + z) / 2) 2⁻¹ y)
  rw [G, G, ← ENNReal.ofReal_mul (by positivity), ← ENNReal.ofReal_mul (rho_nonneg _), rho,
    gaussianPDFReal, mul_mul_mul_comm, mul_mul_mul_comm (1 / _), ← Real.exp_add, ← Real.exp_add,
    one_div, ← mul_inv, ← mul_inv, ← Real.sqrt_mul (by positivity), ← Real.sqrt_mul (by positivity)]
  --> ⊢ ENNReal.ofReal ((√(2 * Real.pi * (2 * Real.pi)))⁻¹ * Real.exp (-(x - y) ^ 2 / 2 + -(y - z) ^ 2 / 2)) = ENNReal.ofReal ((√(4 * Real.pi * (2 * Real.pi * ↑2⁻¹)))⁻¹ * Real.exp (-(x - z) ^ 2 / 4 + -(y - (x + z) / 2) ^ 2 / (2 * ↑2⁻¹)))
  push_cast
  --> ⊢ … = ENNReal.ofReal ((√(4 * Real.pi * (2 * Real.pi * 2⁻¹)))⁻¹ * Real.exp (-(x - z) ^ 2 / 4 + -(y - (x + z) / 2) ^ 2 / (2 * 2⁻¹)))
  congr 3 <;> ring_nf

lemma H_H (hf : Measurable f) (x : ℝ) : H (H f) x = ∫⁻ z, ENNReal.ofReal (rho (x - z)) * f z := by
  simp (disch := fun_prop) only [H, ← lintegral_G_mul_G, ← lintegral_const_mul,
    ← lintegral_mul_const, mul_assoc]
  --> ⊢ ∫⁻ (z : ℝ) (a : ℝ), G (x - z) * (G (z - a) * f a) = ∫⁻ (z : ℝ) (a : ℝ), G (x - a) * (G (a - z) * f z)
  exact lintegral_lintegral_swap (by fun_prop)

lemma H_reflect (E x : ℝ) : H (fun y => f (E - y)) x = H f (E - x) := by
  rw [H, ← lintegral_sub_left_eq_self _ E]
  --> ⊢ ∫⁻ (x_1 : ℝ), G (x - (E - x_1)) * f (E - (E - x_1)) ∂ℙ = H f (E - x)
  refine lintegral_congr fun z => ?_
  --> z : ℝ  ⊢ G (x - (E - z)) * f (E - (E - z)) = G (E - x - z) * f z
  rw [sub_sub_cancel, G_sub_comm, sub_right_comm]

lemma H_const (c : ℝ≥0∞) (x : ℝ) : H (fun _ => c) x = c := by
  rw [H, lintegral_mul_const _ (by fun_prop), lintegral_G, one_mul]

lemma H_const_mul (hf : Measurable f) (c : ℝ≥0∞) (x : ℝ) : H (fun z => c * f z) x = c * H f x := by
  rw [H, H, ← lintegral_const_mul _ (by fun_prop)]
  --> ⊢ ∫⁻ (z : ℝ), G (x - z) * (c * f z) = ∫⁻ (a : ℝ), c * (G (x - a) * f a)
  simp only [mul_left_comm]

lemma H_mono (h : ∀ z ≠ 0, f z ≤ g z) (x : ℝ) : H f x ≤ H g x :=
  lintegral_mono_ae ((Measure.ae_ne volume 0).mono fun z hz => by grw [h z hz])

lemma H_symm (hf : Measurable f) (hg : Measurable g) : ∫⁻ x, f x * H g x = ∫⁻ x, H f x * g x := by
  simp (disch := fun_prop) only [H, ← lintegral_const_mul, ← lintegral_mul_const]
  --> ⊢ ∫⁻ (x : ℝ) (a : ℝ), f x * (G (x - a) * g a) = ∫⁻ (x : ℝ) (a : ℝ), G (x - a) * f a * g x
  rw [lintegral_lintegral_swap (by fun_prop)]
  --> ⊢ ∫⁻ (y : ℝ) (x : ℝ), f x * (G (x - y) * g y) = ∫⁻ (x : ℝ) (a : ℝ), G (x - a) * f a * g x
  refine lintegral_congr fun x => lintegral_congr fun z => ?_
  --> x z : ℝ  ⊢ f z * (G (z - x) * g x) = G (x - z) * f z * g x
  rw [G_sub_comm]
  --> ⊢ f z * (G (x - z) * g x) = G (x - z) * f z * g x
  ring

lemma lintegral_comp_inv (f : ℝ → ℝ≥0∞) : ∫⁻ z, f z = ∫⁻ z, ENNReal.ofReal (z ^ 2)⁻¹ * f z⁻¹ := by
  simpa [Set.compl_inv] using lintegral_image_eq_lintegral_abs_deriv_mul
    (measurableSet_singleton 0).compl (fun z hz => hasDerivWithinAt_inv hz _) inv_injective.injOn f

lemma U_symm (f g : ℝ → ℝ≥0∞) : ∫⁻ x, f x * U g x = ∫⁻ x, U f x * g x := by
  rw [lintegral_comp_inv]
  --> ⊢ ∫⁻ (z : ℝ), ENNReal.ofReal (z ^ 2)⁻¹ * (f z⁻¹ * U g z⁻¹) = ∫⁻ (x : ℝ), U f x * g x
  refine lintegral_congr fun z => ?_
  --> z : ℝ  ⊢ ENNReal.ofReal (z ^ 2)⁻¹ * (f z⁻¹ * U g z⁻¹) = U f z * g z
  have h : |z|⁻¹ = (z ^ 2)⁻¹ * |z| := by rw [← sq_abs, sq, inv_mul_eq_div, div_self_mul_self']
  rw [U, U, abs_inv, inv_inv, inv_inv, h, ENNReal.ofReal_mul (by positivity)]
  --> ⊢ ENNReal.ofReal (z ^ 2)⁻¹ * (f z⁻¹ * (ENNReal.ofReal |z| * g z)) = ENNReal.ofReal (z ^ 2)⁻¹ * ENNReal.ofReal |z| * f z⁻¹ * g z
  ring

lemma sq_le_iff_le_rpow (x y : ℝ≥0∞) : x ^ 2 ≤ y ↔ x ≤ y ^ (2 : ℝ)⁻¹ := by
  rw [ENNReal.le_rpow_inv_iff two_pos, ENNReal.rpow_two]

lemma H_sq_le (ha : Measurable a) (hb : Measurable b) (h : ∀ z, f z ^ 2 ≤ a z * b z) (x : ℝ) :
    H f x ^ 2 ≤ H a x * H b x := by
  have h2 : (0 : ℝ) ≤ 2⁻¹ := by norm_num
  rw [sq_le_iff_le_rpow, ENNReal.mul_rpow_of_nonneg _ _ h2]
  --> ⊢ H f x ≤ H a x ^ 2⁻¹ * H b x ^ 2⁻¹
  refine (lintegral_mono fun z => ?_).trans
    (ENNReal.lintegral_mul_norm_pow_le (by fun_prop) (by fun_prop) h2 h2 (by norm_num))
  --> z : ℝ  ⊢ G (x - z) * f z ≤ (G (x - z) * a z) ^ 2⁻¹ * (G (x - z) * b z) ^ 2⁻¹
  rw [← ENNReal.mul_rpow_of_nonneg _ _ h2, ← sq_le_iff_le_rpow, mul_mul_mul_comm, ← sq, mul_pow]
  --> ⊢ G (x - z) ^ 2 * f z ^ 2 ≤ G (x - z) ^ 2 * (a z * b z)
  grw [h]

lemma U_sq_le (h : ∀ z, f z ^ 2 ≤ a z * b z) (x : ℝ) : U f x ^ 2 ≤ U a x * U b x := by
  rw [U, U, U, mul_mul_mul_comm, ← sq, mul_pow]
  --> ⊢ ENNReal.ofReal |x|⁻¹ ^ 2 * f x⁻¹ ^ 2 ≤ ENNReal.ofReal |x|⁻¹ ^ 2 * (a x⁻¹ * b x⁻¹)
  grw [h]

lemma lintegral_H_sq (hf : Measurable f) : ∫⁻ x, H f x ^ 2 ≤ ∫⁻ x, f x ^ 2 := by
  refine (lintegral_mono (H_sq_le (a := fun _ => 1) measurable_const (hf.pow_const 2)
    (by simp))).trans ?_
  --> ⊢ ∫⁻ (a : ℝ), H (fun x => 1) a * H (fun x => f x ^ 2) a ≤ ∫⁻ (x : ℝ), f x ^ 2
  simp only [H_const]
  --> ⊢ ∫⁻ (a : ℝ), 1 * H (fun x => f x ^ 2) a ≤ ∫⁻ (x : ℝ), f x ^ 2
  rw [H_symm measurable_const (hf.pow_const 2)]
  --> ⊢ ∫⁻ (x : ℝ), H (fun x => 1) x * f x ^ 2 ≤ ∫⁻ (x : ℝ), f x ^ 2
  simp [H_const]

lemma H_sq_le_lintegral (hf : Measurable f) (x : ℝ) :
    H f x ^ 2 ≤ ENNReal.ofReal (rho 0) * ∫⁻ z, f z ^ 2 := by
  rw [sq_le_iff_le_rpow, ENNReal.mul_rpow_of_nonneg _ _ (by norm_num), ← sub_self x,
    ← lintegral_G_mul_G]
  --> ⊢ H f x ≤ (∫⁻ (y : ℝ), G (x - y) * G (y - x)) ^ 2⁻¹ * (∫⁻ (z : ℝ), f z ^ 2) ^ 2⁻¹
  simpa [H, sq, G_sub_comm _ x] using ENNReal.lintegral_mul_le_Lp_mul_Lq volume .two_two
    (f := fun z => G (x - z)) (by fun_prop) hf.aemeasurable

lemma schur_test {w : ℝ → ℝ≥0∞} {θ : ℝ≥0∞} (hw : Measurable w) (h0 : ∀ x, w x ≠ 0)
    (ht : ∀ x, w x ≠ ∞) (h : ∀ x, H (U (H w)) x ≤ θ * w x) (hf : Measurable f) :
    ∫⁻ x, H (U (H f)) x ^ 2 ≤ θ ^ 2 * ∫⁻ x, f x ^ 2 := by
  obtain ⟨b, hb, e⟩ : ∃ b : ℝ → ℝ≥0∞, Measurable b ∧ ∀ x, f x ^ 2 = w x * b x :=
    ⟨fun x => f x ^ 2 / w x, by fun_prop, fun x => (ENNReal.mul_div_cancel (h0 x) (ht x)).symm⟩
  have key (g : ℝ → ℝ≥0∞) (hg : Measurable g) : ∫⁻ x, H (U (H w)) x * g x ≤ θ * ∫⁻ x, w x * g x := by
    rw [← lintegral_const_mul _ (by fun_prop)]
    --> ⊢ ∫⁻ (x : ℝ), H (U (H w)) x * g x ≤ ∫⁻ (a : ℝ), θ * (w a * g a)
    exact lintegral_mono fun x => by grw [h, mul_assoc]
  refine (lintegral_mono (H_sq_le (by fun_prop) (by fun_prop)
    (U_sq_le (H_sq_le hw hb fun x => (e x).le)))).trans ?_
  --> ⊢ ∫⁻ (a : ℝ), H (U (H w)) a * H (U (H b)) a ≤ θ ^ 2 * ∫⁻ (x : ℝ), f x ^ 2
  grw [key _ (by fun_prop), H_symm hw (by fun_prop), U_symm, H_symm (by fun_prop) hb, key _ hb]
  --> ⊢ θ * (θ * ∫⁻ (x : ℝ), w x * b x) ≤ θ ^ 2 * ∫⁻ (x : ℝ), f x ^ 2
  simp only [e, sq θ, mul_assoc, le_rfl]

lemma KU_eq (hg : Measurable g) (E : ℝ) : KU E g = H fun y => H (U g) (E - y) := by
  ext x
  --> x : ℝ  ⊢ KU E g x = H (fun y => H (U g) (E - y)) x
  rw [H_reflect, H_H (by fun_prop)]
  --> ⊢ KU E g x = ∫⁻ (z : ℝ), ENNReal.ofReal (rho (E - x - z)) * U g z
  refine lintegral_congr fun z => ?_
  --> z : ℝ
  --> ⊢ ENNReal.ofReal (rho (E - x - z) / |z|) * g (1 / z) = ENNReal.ofReal (rho (E - x - z)) * U g z
  rw [U, one_div, div_eq_mul_inv, ENNReal.ofReal_mul (rho_nonneg _), mul_assoc]

lemma lintegral_U_sq (f : ℝ → ℝ≥0∞) : ∫⁻ x, U f x ^ 2 = ∫⁻ x, f x ^ 2 := by
  rw [lintegral_comp_inv fun x => f x ^ 2]
  --> ⊢ ∫⁻ (x : ℝ), U f x ^ 2 = ∫⁻ (z : ℝ), ENNReal.ofReal (z ^ 2)⁻¹ * f z⁻¹ ^ 2
  refine lintegral_congr fun z => ?_
  --> z : ℝ  ⊢ U f z ^ 2 = ENNReal.ofReal (z ^ 2)⁻¹ * f z⁻¹ ^ 2
  rw [U, mul_pow, ← ENNReal.ofReal_pow (by positivity), inv_pow, sq_abs]

lemma lintegral_start : ∫⁻ y : ℝ, ENNReal.ofReal (1 / √(1 + y ^ 2)) ^ 2 = .ofReal Real.pi := by
  rw [← integral_univ_inv_one_add_sq, ofReal_integral_eq_lintegral_ofReal
    integrable_inv_one_add_sq (ae_of_all _ fun y => by positivity)]
  --> ⊢ ∫⁻ (y : ℝ), ENNReal.ofReal (1 / √(1 + y ^ 2)) ^ 2 = ∫⁻ (x : ℝ), ENNReal.ofReal (1 + x ^ 2)⁻¹
  refine lintegral_congr fun y => ?_
  --> y : ℝ  ⊢ ENNReal.ofReal (1 / √(1 + y ^ 2)) ^ 2 = ENNReal.ofReal (1 + y ^ 2)⁻¹
  rw [← ENNReal.ofReal_pow (by positivity), one_div, inv_pow, Real.sq_sqrt (by positivity)]

lemma decay_of_norm_le (h : ∀ f, Measurable f →
    ∫⁻ x, H (U (H f)) x ^ 2 ≤ ENNReal.ofReal 0.92 ^ 2 * ∫⁻ x, f x ^ 2) : Decay := by
  intro E x k
  --> E x : ℝ;  k : ℕ
  --> ⊢ (KU E)^[k + 1] (fun y => ENNReal.ofReal (1 / √(1 + y ^ 2))) x ≤ ENNReal.ofReal (0.92 ^ k)
  obtain ⟨f, hf, e, hle⟩ : ∃ f, Measurable f ∧
      (KU E)^[k + 1] (fun y => ENNReal.ofReal (1 / √(1 + y ^ 2))) = H f ∧
      ∫⁻ x, f x ^ 2 ≤ .ofReal Real.pi * (ENNReal.ofReal 0.92 ^ k) ^ 2 := by
    induction k with
    | zero =>
      --> ⊢ ∃ f, Measurable f ∧ ((KU E)^[0 + 1] …) = H f ∧ ∫⁻ (x : ℝ), f x ^ 2 ≤ ENNReal.ofReal Real.pi * (ENNReal.ofReal 0.92 ^ 0) ^ 2
      rw [Function.iterate_one]
      --> ⊢ ∃ f, Measurable f ∧ (KU E …) = H f ∧ …
      refine ⟨_, by fun_prop, KU_eq (by fun_prop) E, ?_⟩
      --> ⊢ ∫⁻ (x : ℝ), H (U …) (E - x) ^ 2 ≤ …
      rw [lintegral_sub_left_eq_self (fun x => H _ x ^ 2)]
      --> ⊢ ∫⁻ (x : ℝ), H … x ^ 2 ∂ℙ ≤ …
      grw [lintegral_H_sq (by fun_prop), lintegral_U_sq, lintegral_start]
      --> ⊢ ENNReal.ofReal Real.pi ≤ ENNReal.ofReal Real.pi * (ENNReal.ofReal 0.92 ^ 0) ^ 2
      simp
    | succ k ih =>
      --> ih : ∃ f, Measurable f ∧ ((KU E)^[k + 1] fun y => ENNReal.ofReal (1 / √(1 + y ^ 2))) = H f ∧ ∫⁻ (x : ℝ), f x ^ 2 ≤ ENNReal.ofReal Real.pi * (ENNReal.ofReal 0.92 ^ k) ^ 2
      --> ⊢ ∃ f, Measurable f ∧ ((KU E)^[k + 1 + 1] …) = H f ∧ ∫⁻ (x : ℝ), f x ^ 2 ≤ ENNReal.ofReal Real.pi * (ENNReal.ofReal 0.92 ^ (k + 1)) ^ 2
      obtain ⟨f, hf, e, hle⟩ := ih
      --> f : ℝ → ℝ≥0∞;  hf : Measurable f
      --> e : ((KU E)^[k + 1] fun y => ENNReal.ofReal (1 / √(1 + y ^ 2))) = H f
      --> hle : ∫⁻ (x : ℝ), f x ^ 2 ≤ ENNReal.ofReal Real.pi * (ENNReal.ofReal 0.92 ^ k) ^ 2
      rw [Function.iterate_succ_apply', e]
      --> ⊢ ∃ f_1, Measurable f_1 ∧ KU E (H f) = H f_1 ∧ ∫⁻ (x : ℝ), f_1 x ^ 2 ≤ …
      refine ⟨_, by fun_prop, KU_eq (by fun_prop) E, ?_⟩
      --> ⊢ ∫⁻ (x : ℝ), H (U (H f)) (E - x) ^ 2 ≤ ENNReal.ofReal Real.pi * (ENNReal.ofReal 0.92 ^ (k + 1)) ^ 2
      rw [lintegral_sub_left_eq_self (fun x => H _ x ^ 2)]
      --> ⊢ ∫⁻ (x : ℝ), H (U (H f)) x ^ 2 ∂ℙ ≤ ENNReal.ofReal Real.pi * (ENNReal.ofReal 0.92 ^ (k + 1)) ^ 2
      grw [h f hf, hle]
      --> ⊢ ENNReal.ofReal 0.92 ^ 2 * (ENNReal.ofReal Real.pi * (ENNReal.ofReal 0.92 ^ k) ^ 2) ≤ …
      exact le_of_eq (by ring)
  rw [e, ← ENNReal.pow_le_pow_left_iff two_ne_zero, ENNReal.ofReal_pow (by norm_num)]
  --> ⊢ H f x ^ 2 ≤ (ENNReal.ofReal 0.92 ^ k) ^ 2
  grw [H_sq_le_lintegral hf, hle, ← mul_assoc, ← ENNReal.ofReal_mul (rho_nonneg _)]
  --> ⊢ ENNReal.ofReal (rho 0 * Real.pi) * (ENNReal.ofReal 0.92 ^ k) ^ 2 ≤ (ENNReal.ofReal 0.92 ^ k) ^ 2
  refine mul_le_of_le_one_left' (ENNReal.ofReal_le_one.2 ?_)
  --> ⊢ rho 0 * Real.pi ≤ 1
  grw [rho_le]
  --> ⊢ 0.2821 * Real.pi ≤ 1
  linarith [Real.pi_lt_d2]

theorem decay_of_weight {W : ℝ → ℝ} {C : ℝ} (hm : Measurable W) (h0 : ∀ z, 0 < W z)
    (hC : ∀ z, W z ≤ C) (h : ∀ x ≠ 0, |x| * ∫ z, rho (x - z) * W z ≤ 0.92 * W x⁻¹) : Decay := by
  refine decay_of_norm_le fun f => schur_test (w := H fun z => .ofReal (W z)) (by fun_prop)
    (fun x hx => ?_) (fun x => ?_) fun x => ?_
  --> f : ℝ → ℝ≥0∞;  x : ℝ;  hx : H (fun z => ENNReal.ofReal (W z)) x = 0  ⊢ False
  · obtain ⟨z, hz⟩ := ((lintegral_eq_zero_iff (by fun_prop)).1 hx).exists
    --> z : ℝ;  hz : (fun a => G (x - a) * (fun z => ENNReal.ofReal (W z)) a) z = 0 z
    exact mul_ne_zero (G_ne_zero _) (ENNReal.ofReal_pos.2 (h0 z)).ne' hz
  --> f : ℝ → ℝ≥0∞;  x : ℝ  ⊢ H (fun z => ENNReal.ofReal (W z)) x ≠ ∞
  · refine ne_top_of_le_ne_top ?_ (H_mono (fun z _ => ENNReal.ofReal_le_ofReal (hC z)) x)
    --> ⊢ H (fun z => ENNReal.ofReal C) x ≠ ∞
    simp [H_const]
  --> f : ℝ → ℝ≥0∞;  x : ℝ
  --> ⊢ H (U (H (H fun z => ENNReal.ofReal (W z)))) x ≤ ENNReal.ofReal 0.92 * H (fun z => ENNReal.ofReal (W z)) x
  rw [← H_const_mul (by fun_prop)]
  --> ⊢ H (U (H (H fun z => ENNReal.ofReal (W z)))) x ≤ H (fun z => ENNReal.ofReal 0.92 * ENNReal.ofReal (W z)) x
  refine H_mono (fun y hy => ?_) x
  --> y : ℝ;  hy : y ≠ 0
  --> ⊢ U (H (H fun z => ENNReal.ofReal (W z))) y ≤ ENNReal.ofReal 0.92 * ENNReal.ofReal (W y)
  rw [U, H_H (by fun_prop)]
  --> ⊢ ENNReal.ofReal |y|⁻¹ * ∫⁻ (z : ℝ), ENNReal.ofReal (rho (y⁻¹ - z)) * ENNReal.ofReal (W z) ≤ …
  simp only [← ENNReal.ofReal_mul (rho_nonneg _)]
  --> ⊢ ENNReal.ofReal |y|⁻¹ * ∫⁻ (z : ℝ), ENNReal.ofReal (rho (y⁻¹ - z) * W z) ≤ …
  rw [← ofReal_integral_eq_lintegral_ofReal ((integrable_rho_sub _).mul_bdd hm.aestronglyMeasurable
      (ae_of_all _ fun z => (abs_of_pos (h0 z)).trans_le (hC z)))
      (ae_of_all _ fun z => mul_nonneg (rho_nonneg _) (h0 z).le),
    ← ENNReal.ofReal_mul (by positivity), ← ENNReal.ofReal_mul (by norm_num)]
  --> ⊢ ENNReal.ofReal (|y|⁻¹ * ∫ (x : ℝ), rho (y⁻¹ - x) * W x) ≤ ENNReal.ofReal (0.92 * W y)
  exact ENNReal.ofReal_le_ofReal (by simpa using h y⁻¹ (inv_ne_zero hy))

end

end IPR.Schur

end

section -- Schur.Weight


/-! The supersolution for Schur's test: a step function on cells of width `1 / 128`, and `1 / |z|`
beyond 40. The finite inequalities are checked by the lines of Schur/Num.py. -/

namespace IPR.Schur

open MeasureTheory ProbabilityTheory

noncomputable section

def rhoBound (l : ℕ) : ℝ := 0.2821 * Real.exp (-((l : ℝ) / 128) ^ 2 / 4)

def convBound (w : ℕ → ℝ) (i : ℕ) : ℝ :=
  (∑ j ∈ Finset.range 5120, (rhoBound (max (i - j) (j - i) - 1) + rhoBound (i + j)) * w j) / 128 +
    1 / 3920

/-- The assertion of Schur/Num.py. -/
def Check (w k : ℕ → ℝ) : Prop :=
  (∀ j < 5120, 0 < w j ∧ w j ≤ 1.5 ∧ (j + 1) * w j ≤ 128) ∧ (∀ j < 5, 1.276 ≤ w j) ∧
    (∀ i < 4, k i ≤ 0.919) ∧ ∀ i < 3328, ∀ j < 5120, 16384 < i * j ∨ (i + 1) * (j + 1) ≤ 16384 ∨
      (((i : ℕ) : ℝ) + 1) * k i ≤ 117.76 * w j ∨ 128 * k i ≤ 0.92 * j * w j

def cell (x : ℝ) : ℕ := ⌊128 * |x|⌋₊

def stair (w : ℕ → ℝ) (z : ℝ) : ℝ := if |z| < 40 then w (cell z) else |z|⁻¹

lemma cell_le (x : ℝ) : cell x ≤ 128 * |x| := Nat.floor_le (by positivity)

lemma lt_cell (x : ℝ) : 128 * |x| < cell x + 1 := Nat.lt_floor_add_one _

lemma cell_lt {x : ℝ} (n : ℕ) (h : 128 * |x| < n := by push_cast; linarith) : cell x < n :=
  (Nat.floor_lt (by positivity)).2 h

lemma integral_rho_mul_sq (x : ℝ) : ∫ z, rho (x - z) * (x - z) ^ 2 = 2 := by
  rw [integral_sub_left_eq_self fun v => rho v * v ^ 2]
  --> ⊢ ∫ (x : ℝ), rho x * x ^ 2 ∂ℙ = 2
  have h := variance_fun_id_gaussianReal (μ := 0) (v := 2)
  --> h : Var[fun x => x; gaussianReal 0 2] = ↑2
  rw [variance_eq_integral (by fun_prop), integral_id_gaussianReal, integral_gauss] at h
  --> h : ∫ (v : ℝ), rho v • (v - 0) ^ 2 = ↑2
  simpa using h

lemma setIntegral_le_of_le_sq {f : ℝ → ℝ} {s : Set ℝ} {x a b : ℝ} (hs : MeasurableSet s)
    (ha : 0 ≤ a) (hb : 0 < b) (h0 : ∀ z, 0 ≤ f z) (h : ∀ z ∈ s, f z ≤ a + b * (x - z) ^ 2) :
    ∫ z in s, rho (x - z) * f z ≤ a + b * 2 := by
  have e : ∫ z, rho (x - z) * (a + b * (x - z) ^ 2) = a + b * 2 := by
    simp only [mul_add, mul_left_comm _ b]
    --> ⊢ ∫ (z : ℝ), rho (x - z) * a + b * (rho (x - z) * (x - z) ^ 2) = a + b * 2
    rw [integral_add ((integrable_rho_sub x).mul_const a) (.const_mul (.of_integral_ne_zero
      (by simp [integral_rho_mul_sq])) b), integral_mul_const, integral_const_mul,
      integral_rho_mul_sq, integral_rho_sub, one_mul]
  have hi := Integrable.of_integral_ne_zero (e.trans_ne (by positivity))
  --> hi : Integrable (fun a_1 => rho (x - a_1) * (a + b * (x - a_1) ^ 2)) ℙ
  rw [← e]
  --> ⊢ ∫ (z : ℝ) in s, rho (x - z) * f z ≤ ∫ (z : ℝ), rho (x - z) * (a + b * (x - z) ^ 2)
  refine (integral_mono_of_nonneg (ae_of_all _ fun z => mul_nonneg (rho_nonneg _) (h0 z)) hi.restrict
    (ae_restrict_of_forall_mem hs fun z hz => mul_le_mul_of_nonneg_left (h z hz) (rho_nonneg _))).trans ?_
  --> ⊢ ∫ (a_1 : ℝ) in s, rho (x - a_1) * (a + b * (x - a_1) ^ 2) ≤ ∫ (z : ℝ), rho (x - z) * (a + b * (x - z) ^ 2)
  exact setIntegral_le_integral hi (ae_of_all _ fun z => mul_nonneg (rho_nonneg _) (by positivity))

lemma rho_le_rhoBound {l : ℕ} {v : ℝ} (h : l ≤ 128 * |v|) : rho v ≤ rhoBound l := by
  rw [rho_eq_mul_exp, rhoBound, ← sq_abs v]
  --> ⊢ rho 0 * Real.exp (-|v| ^ 2 / 4) ≤ 0.2821 * Real.exp (-(↑l / 128) ^ 2 / 4)
  gcongr
  --> ⊢ rho 0 ≤ 0.2821
  exacts [rho_le 0, by linarith]

lemma rho_sub_le {x z : ℝ} (hx : 0 ≤ x) (hz : 0 ≤ z) :
    rho (x - z) ≤ rhoBound (max (cell x - cell z) (cell z - cell x) - 1) := by
  have h (x z : ℝ) : cell x < cell z + cell (x - z) + 2 :=
    cell_lt _ (by push_cast; /-> hx : 0 ≤ x✝;  hz : 0 ≤ z✝  ⊢ 128 * |x| < ↑(cell z) + ↑(cell (x - z)) + 2 -/ linarith [lt_cell z, lt_cell (x - z), abs_sub_abs_le_abs_sub x z])
  have e : cell (z - x) = cell (x - z) := by rw [cell, abs_sub_comm, cell]
  refine rho_le_rhoBound ((Nat.cast_le.2 ?_).trans (cell_le _))
  --> ⊢ max (cell x - cell z) (cell z - cell x) - 1 ≤ cell (x - z)
  have := h x z
  --> this : cell x < cell z + cell (x - z) + 2
  have := h z x
  --> this : cell z < cell x + cell (z - x) + 2
  omega

lemma rho_add_le {x z : ℝ} (hx : 0 ≤ x) (hz : 0 ≤ z) : rho (x + z) ≤ rhoBound (cell x + cell z) := by
  refine rho_le_rhoBound ?_
  --> ⊢ ↑(cell x + cell z) ≤ 128 * |x + z|
  grw [Nat.cast_add, cell_le, cell_le, abs_of_nonneg hx, abs_of_nonneg hz, ← le_abs_self, mul_add]

variable {w k : ℕ → ℝ} {x : ℝ}

lemma measurable_stair (w : ℕ → ℝ) : Measurable (stair w) :=
  .ite (measurableSet_lt (by fun_prop) measurable_const) (by unfold cell; fun_prop) (by fun_prop)

lemma stair_neg (z : ℝ) : stair w (-z) = stair w z := by simp [stair, cell]

lemma Check.bounds (h : Check w k) (z : ℝ) :
    0 < stair w z ∧ stair w z ≤ 1.5 ∧ |z| * stair w z ≤ 1 := by
  unfold stair
  --> ⊢ (0 < if |z| < 40 then w (cell z) else |z|⁻¹) ∧ (if |z| < 40 then w (cell z) else |z|⁻¹) ≤ 1.5 ∧ (|z| * if |z| < 40 then w (cell z) else |z|⁻¹) ≤ 1
  split_ifs with hz
  --> hz : |z| < 40  ⊢ 0 < w (cell z) ∧ w (cell z) ≤ 1.5 ∧ |z| * w (cell z) ≤ 1
  · obtain ⟨h0, h1, h2⟩ := h.1 (cell z) (cell_lt _)
    --> h0 : 0 < w (cell z);  h1 : w (cell z) ≤ 1.5;  h2 : (↑(cell z) + 1) * w (cell z) ≤ 128
    exact ⟨h0, h1, by nlinarith [lt_cell z]⟩
  --> hz : ¬|z| < 40  ⊢ 0 < |z|⁻¹ ∧ |z|⁻¹ ≤ 1.5 ∧ |z| * |z|⁻¹ ≤ 1
  · exact ⟨inv_pos.2 (by linarith), (inv_le_one_of_one_le₀ (by linarith)).trans (by norm_num),
      mul_inv_le_one⟩

lemma Check.far (h : Check w k) (hx : 26 ≤ |x|) : |x| * ∫ z, rho (x - z) * stair w z ≤ 1.1735 := by
  have key (z : ℝ) : |x| * stair w z ≤ 53 / 52 + 1 / 13 * (x - z) ^ 2 := by
    obtain ⟨h0, h1, h2⟩ := h.bounds z
    --> h0 : 0 < stair w z;  h1 : stair w z ≤ 1.5;  h2 : |z| * stair w z ≤ 1
    have h3 : |x| * stair w z ≤ 1 + |x - z| * stair w z := by nlinarith [abs_sub_abs_le_abs_sub x z]
    have h4 : stair w z ≤ (1 + 1.5 * |x - z|) / 26 := by nlinarith [abs_nonneg (x - z)]
    grw [h3, h4, ← sq_abs]
    --> ⊢ 1 + |x - z| * ((1 + 1.5 * |x - z|) / 26) ≤ 53 / 52 + 1 / 13 * |x - z| ^ 2
    nlinarith [sq_nonneg (|x - z| - 1)]
  have := setIntegral_le_of_le_sq .univ (by norm_num) (by norm_num)
    (fun z => mul_nonneg (abs_nonneg x) (h.bounds z).1.le) fun z _ => key z
  --> this : ∫ (z : ℝ) in Set.univ, rho (x - z) * (|x| * stair w z) ≤ 53 / 52 + 1 / 13 * 2
  simp only [Measure.restrict_univ, mul_left_comm _ |x|, integral_const_mul] at this
  --> this : |x| * ∫ (a : ℝ), rho (x - a) * stair w a ≤ 53 / 52 + 1 / 13 * 2
  linarith

lemma integral_le_sum {F : ℝ → ℝ} (hF : Integrable F) (c : ℕ → ℝ) (n : ℕ)
    (h : ∀ z : ℝ, 0 < z → 128 * z < n → F z ≤ c (cell z)) :
    ∫ z in 0..n / 128, F z ≤ (∑ j ∈ Finset.range n, c j) / 128 := by
  induction n with
  --> h : ∀ (z : ℝ), 0 < z → 128 * z < ↑0 → F z ≤ c (cell z)
  --> ⊢ ∫ (z : ℝ) in 0..↑0 / 128, F z ≤ (∑ j ∈ Finset.range 0, c j) / 128
  | zero => simp
  | succ n ih =>
    --> ih : (∀ (z : ℝ), 0 < z → 128 * z < ↑n → F z ≤ c (cell z)) → ∫ (z : ℝ) in 0..↑n / 128, F z ≤ (∑ j ∈ Finset.range n, c j) / 128
    --> h : ∀ (z : ℝ), 0 < z → 128 * z < ↑(n + 1) → F z ≤ c (cell z)
    --> ⊢ ∫ (z : ℝ) in 0..↑(n + 1) / 128, F z ≤ (∑ j ∈ Finset.range (n + 1), c j) / 128
    push_cast at h ⊢
    --> h : ∀ (z : ℝ), 0 < z → 128 * z < ↑n + 1 → F z ≤ c (cell z)
    --> ⊢ ∫ (z : ℝ) in 0..(↑n + 1) / 128, F z ≤ (∑ j ∈ Finset.range (n + 1), c j) / 128
    rw [← intervalIntegral.integral_add_adjacent_intervals (b := n / 128) hF.intervalIntegrable
      hF.intervalIntegrable, Finset.sum_range_succ, add_div _ (c n)]
    --> ⊢ (∫ (x : ℝ) in 0..↑n / 128, F x) + ∫ (x : ℝ) in ↑n / 128..(↑n + 1) / 128, F x ≤ (∑ x ∈ Finset.range n, c x) / 128 + c n / 128
    refine add_le_add (ih fun z h0 h1 => h z h0 (by linarith)) ?_
    --> ⊢ ∫ (x : ℝ) in ↑n / 128..(↑n + 1) / 128, F x ≤ c n / 128
    refine (intervalIntegral.integral_mono_on_of_le_Ioo (by linarith) hF.intervalIntegrable
      (intervalIntegrable_const (c := c n)) fun z ⟨h1, h2⟩ => ?_).trans_eq (by simp; /-> ⊢ ((↑n + 1) / 128 - ↑n / 128) * c n = c n / 128 -/ ring)
    --> z : ℝ;  x✝ : z ∈ Set.Ioo (↑n / 128) ((↑n + 1) / 128);  h1 : ↑n / 128 < z;  h2 : z < (↑n + 1) / 128
    --> ⊢ F z ≤ c n
    have h0 : 0 < z := h1.trans_le' (by positivity)
    refine (h z h0 (by linarith)).trans_eq (congrArg c (Nat.floor_eq_on_Ico _ _ ?_))
    --> ⊢ 128 * |z| ∈ Set.Ico (↑n) (↑n + 1)
    constructor <;> linarith [abs_of_pos h0]

lemma Check.near (h : Check w k) (hx : |x| < 26) :
    ∫ z, rho (x - z) * stair w z ≤ convBound w (cell x) := by
  wlog h0 : 0 ≤ x generalizing x
  --> this : ∀ {x : ℝ}, |x| < 26 → 0 ≤ x → ∫ (z : ℝ), rho (x - z) * stair w z ≤ convBound w (cell x)
  --> h0 : ¬0 ≤ x
  · convert this (x := -x) (by simpa) (by linarith) using 1
    --> ⊢ ∫ (z : ℝ), rho (x - z) * stair w z = ∫ (z : ℝ), rho (-x - z) * stair w z
    · rw [← integral_neg_eq_self]
      --> ⊢ ∫ (x_1 : ℝ), rho (x - -x_1) * stair w (-x_1) = ∫ (z : ℝ), rho (-x - z) * stair w z
      simp only [stair_neg, sub_neg_eq_add, ← neg_add', rho_neg]
    --> ⊢ convBound w (cell x) = convBound w (cell (-x))
    · rw [cell, cell, abs_neg]
  --> h0 : 0 ≤ x
  have hF : Integrable fun z => rho (x - z) * stair w z :=
    (integrable_rho_sub _).mul_bdd (measurable_stair w).aestronglyMeasurable
      (ae_of_all _ fun z => (abs_of_pos (h.bounds z).1).trans_le (h.bounds z).2.1)
  rw [← integral_add_compl (measurableSet_Ioo (a := -40) (b := 40)) hF, convBound]
  --> ⊢ (∫ (x_1 : ℝ) in Set.Ioo (-40) 40, rho (x - x_1) * stair w x_1) + ∫ (x_1 : ℝ) in (Set.Ioo (-40) 40)ᶜ, rho (x - x_1) * stair w x_1 ≤ (∑ j ∈ Finset.range 5120, (rhoBound (max (cell x - j) (j - cell x) - 1) + rhoBound (cell x + j)) * w j) / 128 + 1 / 3920
  refine add_le_add ?_ ?_
  --> ⊢ ∫ (x_1 : ℝ) in Set.Ioo (-40) 40, rho (x - x_1) * stair w x_1 ≤ …
  · refine le_trans ?_ (integral_le_sum (hF.add hF.comp_neg) _ _ fun z hz h1 => ?_)
    --> ⊢ … ≤ ∫ (z : ℝ) in 0..↑5120 / 128, ((fun z => rho (x - z) * stair w z) + fun t => rho (x - -t) * stair w (-t)) z
    · rw [← integral_Ioc_eq_integral_Ioo, ← intervalIntegral.integral_of_le (by norm_num),
        ← intervalIntegral.integral_add_adjacent_intervals (b := 0) hF.intervalIntegrable
          hF.intervalIntegrable, Pi.add_def,
        intervalIntegral.integral_add hF.intervalIntegrable hF.comp_neg.intervalIntegrable,
        intervalIntegral.integral_comp_neg fun z => rho (x - z) * stair w z, add_comm]
      --> ⊢ (∫ (x_1 : ℝ) in 0..40, rho (x - x_1) * stair w x_1) + ∫ (x_1 : ℝ) in -40..0, rho (x - x_1) * stair w x_1 ≤ (∫ (x_1 : ℝ) in 0..↑5120 / 128, rho (x - x_1) * stair w x_1) + ∫ (x_1 : ℝ) in -(↑5120 / 128)..-0, rho (x - x_1) * stair w x_1
      norm_num
    --> z : ℝ;  hz : 0 < z;  h1 : 128 * z < ↑5120
    --> ⊢ ((fun z => rho (x - z) * stair w z) + fun t => rho (x - -t) * stair w (-t)) z ≤ (rhoBound (max (cell x - cell z) (cell z - cell x) - 1) + rhoBound (cell x + cell z)) * w (cell z)
    have hs : stair w z = w (cell z) := if_pos (by push_cast at h1; /-> h1 : 128 * z < 5120  ⊢ |z| < 40 -/ linarith [abs_of_pos hz])
    have := (h.bounds z).1
    --> this : 0 < stair w z
    rw [Pi.add_apply, stair_neg, ← hs, sub_neg_eq_add, add_mul]
    --> ⊢ rho (x - z) * stair w z + rho (x + z) * stair w z ≤ … * stair w z + rhoBound (cell x + cell z) * stair w z
    grw [rho_sub_le h0 hz.le, rho_add_le h0 hz.le]
  --> ⊢ ∫ (x_1 : ℝ) in (Set.Ioo (-40) 40)ᶜ, rho (x - x_1) * stair w x_1 ≤ 1 / 3920
  refine (setIntegral_le_of_le_sq (b := 1 / 7840) measurableSet_Ioo.compl le_rfl (by norm_num)
    (fun z => (h.bounds z).1.le) fun z hz => ?_).trans (by norm_num)
  --> z : ℝ;  hz : z ∈ (Set.Ioo (-40) 40)ᶜ  ⊢ stair w z ≤ 0 + 1 / 7840 * (x - z) ^ 2
  have h40 : 40 ≤ |z| := not_lt.1 fun h => hz (abs_lt.1 h)
  have h14 : 14 ≤ |z - x| := by linarith [abs_sub_abs_le_abs_sub z x]
  obtain ⟨h1, -, h2⟩ := h.bounds z
  --> h1 : 0 < stair w z;  h2 : |z| * stair w z ≤ 1
  grw [← sq_abs, abs_sub_comm, ← h14]
  --> ⊢ stair w z ≤ 0 + 1 / 7840 * 14 ^ 2
  nlinarith

theorem decay_of_check (h : Check w k) (hk : k = convBound w := by rfl) : Decay := by
  subst hk
  --> h : Check w (convBound w)
  refine decay_of_weight (measurable_stair w) (fun z => (h.bounds z).1) (fun z => (h.bounds z).2.1)
    fun x hx => ?_
  --> x : ℝ;  hx : x ≠ 0  ⊢ |x| * ∫ (z : ℝ), rho (x - z) * stair w z ≤ 0.92 * stair w x⁻¹
  have e : |x| * |x⁻¹| = 1 := by simp [hx]
  have h0 : 0 < |x| := by positivity
  have h1 : 0 < |x⁻¹| := by positivity
  generalize x⁻¹ = y at *
  --> y : ℝ;  e : |x| * |y| = 1;  h1 : 0 < |y|
  --> ⊢ |x| * ∫ (z : ℝ), rho (x - z) * stair w z ≤ 0.92 * stair w y
  rcases le_or_gt 26 |x| with h26 | h26
  --> h26 : 26 ≤ |x|
  · have hy : |y| ≤ 1 / 26 := by nlinarith
    rw [stair, if_pos (by linarith)]
    --> ⊢ |x| * ∫ (z : ℝ), rho (x - z) * stair w z ≤ 0.92 * w (cell y)
    linarith [h.far h26, h.2.1 (cell y) (cell_lt _)]
  --> h26 : |x| < 26
  grw [h.near h26, stair]
  --> ⊢ |x| * convBound w (cell x) ≤ 0.92 * if |y| < 40 then w (cell y) else |y|⁻¹
  split_ifs with hy
  --> hy : |y| < 40  ⊢ |x| * convBound w (cell x) ≤ 0.92 * w (cell y)
  · have hw := (h.1 (cell y) (cell_lt _)).1
    --> hw : 0 < w (cell y)
    rcases le_or_gt (convBound w (cell x)) 0 with hk | hk
    --> hk : convBound w (cell x) ≤ 0
    · nlinarith
    --> hk : 0 < convBound w (cell x)
    rcases h.2.2.2 (cell x) (cell_lt _) (cell y) (cell_lt _) with c | c | c | c
    --> c : 16384 < cell x * cell y
    · rify at c
      --> c : 16384 < ↑(cell x) * ↑(cell y)
      grw [cell_le, cell_le] at c
      --> c : 16384 < 128 * |x| * (128 * |y|)
      linarith
    --> c : (cell x + 1) * (cell y + 1) ≤ 16384
    · rify at c
      --> c : (↑(cell x) + 1) * (↑(cell y) + 1) ≤ 16384
      linarith [mul_lt_mul'' (lt_cell x) (lt_cell y) (by positivity) (by positivity)]
    --> c : (↑(cell x) + 1) * convBound w (cell x) ≤ 117.76 * w (cell y)
    · grw [← lt_cell] at c
      --> c : 128 * |x| * convBound w (cell x) < 117.76 * w (cell y)
      linarith
    --> c : 128 * convBound w (cell x) ≤ 0.92 * ↑(cell y) * w (cell y)
    · grw [cell_le] at c
      --> c : 128 * convBound w (cell x) ≤ 0.92 * (128 * |y|) * w (cell y)
      linear_combination |x| / 128 * c + 0.92 * w (cell y) * e
  --> hy : ¬|y| < 40  ⊢ |x| * convBound w (cell x) ≤ 0.92 * |y|⁻¹
  · have hx : |x| ≤ 1 / 40 := by nlinarith
    grw [h.2.2.1 (cell x) (cell_lt _), ← eq_inv_of_mul_eq_one_left e]
    --> ⊢ |x| * 0.919 ≤ 0.92 * |x|
    linarith

end

end IPR.Schur

end

section -- Cert.Sum





/-! What `Facts` says about the trapezoid sum of `dens`. -/

namespace IPR.Cert

open Finset Numerics Pair

theorem decay_of_facts (h : Facts) : Decay := Schur.decay_of_check h.1

theorem grid_of_facts (h : Facts) : Grid :=
  let ⟨_, h1, h2, h3, h4, h5, h6, h7, h8, h9, h10, _⟩ := h
  ⟨h1, h2, h3, h4, h5, h6, h7, h8, h9, h10⟩

variable {L R : ℕ}

theorem Grid.dens_near_claim (G : Grid) (hm : ∀ E, Mixes E 750 1e-23) (hL : 750 ≤ L) (hR : 750 ≤ R) {e : ℕ}
    (he : e < nE) : |dens L R (e * 0.05) - claim e| ≤ nodeErr e := by
  have h0 : (0 : ℝ) ≤ e * 0.05 := by positivity
  have h1 : e * 0.05 ≤ (16 : ℝ) := by
    have : (e : ℝ) < 310 := by exact_mod_cast he
    linarith
  have key := dens_near_of (s := range (levelCount e) ×ˢ range nM) (V := fun r => givenV e r.1 r.2)
    (ξ := fun r => (xM r.2, sS r.1)) (δ := stepErr e) (hm (e * 0.05))
    (fun q hq => nice_left h0 h1 hq) (fun p hx hp => nice_right h0 h1 hx hp)
    (fun r hr => (G.levels r.1 (G.level_lt he (mem_range.1 (mem_product.1 hr).1))).2.1)
    (fun φ hφ => by simpa only [sum_product] using G.step_error hφ he) hL hR
  simp only [sum_product, G.pairing_eq, ← gauss0_eq] at key
  --> key : |dens L R (↑e * 5e-2) - pairing e (fullH e)| ≤ gauss0 * (2 + ∑ x ∈ range (levelCount e), ∑ x_1 ∈ range nM, |givenV e x x_1|) * (750 * stepErr e + 2 * |∑ x ∈ range (levelCount e), ∑ x_1 ∈ range nM, givenV e x x_1 - 1| + 2e-23 * ∑ x ∈ range (levelCount e), ∑ x_1 ∈ range nM, |givenV e x x_1| * (1 + √(sS x))) + 1e-22
  rw [nodeErr_eq]
  --> ⊢ |dens L R (↑e * 5e-2) - claim e| ≤ pairErr e + totalV e * (2 * skipErr e) + |pairing e (massH e) - claim e|
  exact near_trans (near_trans key (G.pairing_error he)) le_rfl

theorem sum_near (h : Facts) (hm : ∀ E, Mixes E 750 1e-23) (hL : 750 ≤ L) (hR : 750 ≤ R) :
    |∑ e ∈ range 310, (if e = 0 then 0.05 else 0.1) * dens L R (e * 0.05) - 0.2868380739714208612232| ≤ 2.75e-19 := by
  have G := grid_of_facts h
  --> G : Grid
  obtain ⟨-, -, -, -, -, -, -, -, -, -, -, total, -⟩ := h
  --> total : |∑ e ∈ range nE, weight e * claim e - 0.2868380739714208612232| + ∑ e ∈ range nE, weight e * nodeErr e ≤ 275e-21
  have key := near_sum fun e (he : e ∈ range nE) =>
    near_mul_of_le (c := weight e) (abs_of_pos (by unfold weight; positivity)).le
      (G.dens_near_claim hm hL hR (mem_range.1 he))
  --> key : |∑ i ∈ range nE, weight i * dens L R (↑i * 5e-2) - ∑ i ∈ range nE, weight i * claim i| ≤ ∑ i ∈ range nE, weight i * nodeErr i
  rw [add_comm] at total
  --> total : … + |∑ e ∈ range nE, weight e * claim e - 0.2868380739714208612232| ≤ 275e-21
  exact (near_trans key le_rfl).trans total

end IPR.Cert

end

section -- Spec.Area


/-! General measure theory: the area formula on the line, and measurability of sums over fibres. -/

namespace IPR.Spec

open MeasureTheory Set Function
open scoped ENNReal NNReal

section

variable {f f' : ℝ → ℝ} {s : Set ℝ}

lemma exists_partition_injOn (hf : ∀ x ∈ s, HasDerivAt f (f' x) x) (h1 : ∀ x, 1 ≤ f' x) :
    ∃ t : ℕ → Set ℝ, Pairwise (Disjoint on t) ∧ (∀ n, MeasurableSet (t n)) ∧ s ⊆ ⋃ n, t n ∧
      ∀ n, InjOn f (s ∩ t n) := by
  obtain ⟨t, A, hd, hm, hs, hA, hy⟩ := exists_partition_approximatesLinearOn_of_hasFDerivWithinAt
    f s _ (fun x hx => (hf x hx).hasFDerivAt.hasFDerivWithinAt) (fun _ => 1 / 2) (by simp)
  --> t : ℕ → Set ℝ;  A : ℕ → ℝ →L[ℝ] ℝ;  hd : Pairwise (Disjoint on t)
  --> hm : ∀ (n : ℕ), MeasurableSet (t n);  hs : s ⊆ ⋃ n, t n
  --> hA : ∀ (n : ℕ), ApproximatesLinearOn f (A n) (s ∩ t n) (1 / 2)
  --> hy : s.Nonempty → ∀ (n : ℕ), ∃ y ∈ s, A n = ContinuousLinearMap.toSpanSingleton ℝ (f' y)
  refine ⟨t, hd, hm, hs, fun n a ha b hb hab => ?_⟩
  --> n : ℕ;  a : ℝ;  ha : a ∈ s ∩ t n;  b : ℝ;  hb : b ∈ s ∩ t n;  hab : f a = f b  ⊢ a = b
  obtain ⟨y, -, hy⟩ := hy ⟨a, ha.1⟩ n
  --> y : ℝ;  hy : A n = ContinuousLinearMap.toSpanSingleton ℝ (f' y)
  have h := hA n a ha b hb
  --> h : ‖f a - f b - (A n) (a - b)‖ ≤ ↑(1 / 2) * ‖a - b‖
  rw [hab, hy, sub_self, zero_sub, norm_neg, ContinuousLinearMap.toSpanSingleton_apply] at h
  --> h : ‖(a - b) • f' y‖ ≤ ↑(1 / 2) * ‖a - b‖
  norm_num at h
  --> h : |a - b| * |f' y| ≤ 1 / 2 * |a - b|
  have := (h1 y).trans (le_abs_self _)
  --> this : 1 ≤ |f' y|
  exact sub_eq_zero.1 (abs_nonpos_iff.1 (by nlinarith [abs_nonneg (a - b)]))

lemma countable_level (hf : ∀ x ∈ s, HasDerivAt f (f' x) x) (h1 : ∀ x, 1 ≤ f' x) (y : ℝ) :
    {x ∈ s | f x = y}.Countable := by
  obtain ⟨t, -, -, hs, hi⟩ := exists_partition_injOn hf h1
  --> t : ℕ → Set ℝ;  hs : s ⊆ ⋃ n, t n;  hi : ∀ (n : ℕ), InjOn f (s ∩ t n)
  refine (countable_iUnion (t := fun n => {x ∈ s ∩ t n | f x = y}) fun n =>
    Set.Subsingleton.countable fun a ha b hb => hi n ha.1 hb.1 (ha.2.trans hb.2.symm)).mono ?_
  --> ⊢ {x | x ∈ s ∧ f x = y} ⊆ ⋃ i, {x | x ∈ s ∩ t i ∧ f x = y}
  rintro x ⟨hx, hy⟩
  --> x : ℝ;  hx : x ∈ s;  hy : f x = y  ⊢ x ∈ ⋃ i, {x | x ∈ s ∩ t i ∧ f x = y}
  obtain ⟨n, hn⟩ := mem_iUnion.1 (hs hx)
  --> n : ℕ;  hn : x ∈ t n
  exact mem_iUnion.2 ⟨n, ⟨hx, hn⟩, hy⟩

lemma area_formula_of_injOn (hs : MeasurableSet s) (hf : ∀ x ∈ s, HasDerivAt f (f' x) x)
    (hi : InjOn f s) {g : ℝ → ℝ≥0∞} (hg : Measurable g) :
    (Measurable fun y => ∑' x, {x ∈ s | f x = y}.indicator g x) ∧
    ∫⁻ y, ∑' x, {x ∈ s | f x = y}.indicator g x = ∫⁻ x in s, ENNReal.ofReal |f' x| * g x := by
  set F := fun y => ∑' x, {x ∈ s | f x = y}.indicator g x
  --> ⊢ Measurable F ∧ lintegral volume F = ∫⁻ (x : ℝ) in s, ENNReal.ofReal |f' x| * g x
  have hin : ∀ x ∈ s, F (f x) = g x := fun x hx =>
    (tsum_eq_single x fun b hb => indicator_of_notMem (fun h => hb (hi h.1 hx h.2)) _).trans
      (indicator_of_mem (by exact ⟨hx, rfl⟩) _)
  have hout : ∀ y ∉ f '' s, F y = 0 := fun y hy =>
    ENNReal.tsum_eq_zero.2 fun x => indicator_of_notMem (by exact fun h => hy ⟨x, h⟩) _
  constructor
  --> ⊢ Measurable F
  · have he := ContinuousOn.measurableEmbedding hs
      (fun x hx => (hf x hx).continuousAt.continuousWithinAt) hi
    --> he : MeasurableEmbedding (s.domRestrict f)
    convert he.measurable_extend (hg.comp measurable_subtype_coe) (measurable_const (a := 0))
    --> ⊢ F = Function.extend (s.domRestrict f) (g ∘ Subtype.val) fun x => 0
    ext y
    --> y : ℝ  ⊢ F y = Function.extend (s.domRestrict f) (g ∘ Subtype.val) (fun x => 0) y
    by_cases hy : y ∈ f '' s
    --> hy : y ∈ f '' s
    · obtain ⟨x, hx, rfl⟩ := hy
      --> x : ℝ;  hx : x ∈ s
      --> ⊢ F (f x) = Function.extend (s.domRestrict f) (g ∘ Subtype.val) (fun x => 0) (f x)
      exact (hin x hx).trans (he.injective.extend_apply (g ∘ Subtype.val) _ ⟨x, hx⟩).symm
    --> hy : y ∉ f '' s
    · rw [hout y hy, extend_apply']
      --> ⊢ ¬∃ a, s.domRestrict f a = y
      exact fun ⟨x, hx⟩ => hy ⟨x, x.2, hx⟩
  --> ⊢ lintegral volume F = ∫⁻ (x : ℝ) in s, ENNReal.ofReal |f' x| * g x
  · rw [← setLIntegral_eq_of_support_subset (support_subset_iff'.2 hout),
      lintegral_image_eq_lintegral_abs_deriv_mul hs (fun x hx => (hf x hx).hasDerivWithinAt) hi]
    --> ⊢ ∫⁻ (x : ℝ) in s, ENNReal.ofReal |f' x| * F (f x) = ∫⁻ (x : ℝ) in s, ENNReal.ofReal |f' x| * g x
    exact setLIntegral_congr_fun hs fun x hx => by rw [hin x hx]

lemma area_formula (hs : MeasurableSet s) (hf : ∀ x ∈ s, HasDerivAt f (f' x) x)
    (h1 : ∀ x, 1 ≤ f' x) {g : ℝ → ℝ≥0∞} (hg : Measurable g) :
    ∫⁻ y, ∑' x : {x ∈ s | f x = y}, g x = ∫⁻ x in s, ENNReal.ofReal (f' x) * g x := by
  obtain ⟨t, hd, hm, hst, hi⟩ := exists_partition_injOn hf h1
  --> t : ℕ → Set ℝ;  hd : Pairwise (Disjoint on t);  hm : ∀ (n : ℕ), MeasurableSet (t n)
  --> hst : s ⊆ ⋃ n, t n;  hi : ∀ (n : ℕ), InjOn f (s ∩ t n)
  have key n := area_formula_of_injOn (hs.inter (hm n)) (fun x hx => hf x hx.1) (hi n) hg
  --> key : ∀ (n : ℕ), (Measurable fun y => ∑' (x : ℝ), {x | x ∈ s ∩ t n ∧ f x = y}.indicator g x) ∧ ∫⁻ (y : ℝ), ∑' (x : ℝ), {x | x ∈ s ∩ t n ∧ f x = y}.indicator g x = ∫⁻ (x : ℝ) in s ∩ t n, ENNReal.ofReal |f' x| * g x
  have split y x : {x ∈ s | f x = y}.indicator g x = ∑' n, {x ∈ s ∩ t n | f x = y}.indicator g x := by
    by_cases hx : x ∈ s
    --> hx : x ∈ s
    · obtain ⟨n, hn⟩ := mem_iUnion.1 (hst hx)
      --> n : ℕ;  hn : x ∈ t n
      rw [tsum_eq_single n fun m hmn =>
        indicator_of_notMem (fun h => disjoint_left.1 (hd hmn) h.1.2 hn) _]
      --> ⊢ {x | x ∈ s ∧ f x = y}.indicator g x = {x | x ∈ s ∩ t n ∧ f x = y}.indicator g x
      classical simp [indicator_apply, hn]
    --> hx : x ∉ s
    · simp [hx]
  calc _ = ∫⁻ y, ∑' n, ∑' x, {x ∈ s ∩ t n | f x = y}.indicator g x :=
        lintegral_congr fun y => by rw [tsum_subtype, ENNReal.tsum_comm, tsum_congr (split y)]
    _ = ∫⁻ x in ⋃ n, s ∩ t n, ENNReal.ofReal |f' x| * g x := by
        rw [lintegral_tsum fun n => (key n).1.aemeasurable, tsum_congr fun n => (key n).2,
          lintegral_iUnion (fun n => hs.inter (hm n))
            (pairwise_disjoint_mono hd fun n => inter_subset_right)]
    _ = _ := by
        simp only [← inter_iUnion, inter_eq_left.2 hst, abs_of_nonneg (zero_le_one.trans (h1 _))]

end

lemma measurableSet_image_locallyClosed {X Y : Type*} [MetricSpace X] [SigmaCompactSpace X]
    [TopologicalSpace Y] [T2Space Y] [MeasurableSpace Y] [OpensMeasurableSpace Y] {f : X → Y}
    (hf : Continuous f) {C U : Set X} (hC : IsClosed C) (hU : IsOpen U) :
    MeasurableSet (f '' (C ∩ U)) := by
  obtain ⟨F, hF, -, rfl, -⟩ := hU.exists_iUnion_isClosed
  --> F : ℕ → Set X;  hF : ∀ (n : ℕ), IsClosed (F n);  hU : IsOpen (⋃ n, F n)
  --> ⊢ MeasurableSet (f '' (C ∩ ⋃ n, F n))
  rw [inter_iUnion, image_iUnion]
  --> ⊢ MeasurableSet (⋃ i, f '' (C ∩ F i))
  refine .iUnion fun n => ?_
  --> n : ℕ  ⊢ MeasurableSet (f '' (C ∩ F n))
  obtain ⟨K, hK, h⟩ :=
    (isSigmaCompact_univ.of_isClosed_subset (hC.inter (hF n)) (subset_univ _)).image hf
  --> K : ℕ → Set Y;  hK : ∀ (n : ℕ), IsCompact (K n);  h : ⋃ n, K n = f '' (C ∩ F n)
  exact h ▸ .iUnion fun k => (hK k).measurableSet

lemma measurable_tsum_fibre {X Y Z : Type*} [MetricSpace X] [SigmaCompactSpace X] [MetricSpace Y]
    [SigmaCompactSpace Y] [MetricSpace Z] [SigmaCompactSpace Z] [MeasurableSpace X]
    [OpensMeasurableSpace X] {C : Set (X × Y × Z)} (hC : IsClosed C) {F : Y → ℝ≥0∞}
    (hF : Continuous F) : Measurable fun x => ∑' y : {y | ∃ z, (x, y, z) ∈ C}, F y := by
  refine measurable_of_Ioi fun c => ?_
  --> c : ℝ≥0∞  ⊢ MeasurableSet ((fun x => ∑' (y : ↑{y | ∃ z, (x, y, z) ∈ C}), F ↑y) ⁻¹' Ioi c)
  have key (m : ℕ) : MeasurableSet (Prod.fst '' ({p : X × (Fin m → Y × Z) | ∀ j, (p.1, p.2 j) ∈ C} ∩
      ({p | ∀ j k, j ≠ k → (p.2 j).1 ≠ (p.2 k).1} ∩ {p | c < ∑ j, F (p.2 j).1}))) := by
    refine measurableSet_image_locallyClosed continuous_fst ?_
      (.inter ?_ (isOpen_lt continuous_const (by fun_prop))) <;> simp only [ofPred_forall]
    --> ⊢ IsClosed (⋂ i, {x | (x.1, x.2 i) ∈ C})
    · exact isClosed_iInter fun j => hC.preimage (by fun_prop)
    --> ⊢ IsOpen (⋂ i, ⋂ i_1, ⋂ (_ : i ≠ i_1), {x | (x.2 i).1 ≠ (x.2 i_1).1})
    · exact isOpen_iInter_of_finite fun j => isOpen_iInter_of_finite fun k =>
        isOpen_iInter_of_finite fun _ => isOpen_ne_fun (by fun_prop) (by fun_prop)
  convert MeasurableSet.iUnion key
  --> ⊢ … ⁻¹' Ioi c = ⋃ b, Prod.fst '' ({p | ∀ (j : Fin b), (p.1, p.2 j) ∈ C} ∩ ({p | ∀ (j k : Fin b), j ≠ k → (p.2 j).1 ≠ (p.2 k).1} ∩ {p | c < ∑ j, F (p.2 j).1}))
  ext x
  --> x : X
  --> ⊢ x ∈ (fun x => ∑' (y : ↑{y | ∃ z, (x, y, z) ∈ C}), F ↑y) ⁻¹' Ioi c ↔ x ∈ ⋃ b, Prod.fst '' ({p | ∀ (j : Fin b), (p.1, p.2 j) ∈ C} ∩ ({p | ∀ (j k : Fin b), j ≠ k → (p.2 j).1 ≠ (p.2 k).1} ∩ {p | c < ∑ j, F (p.2 j).1}))
  rw [mem_preimage, mem_Ioi, mem_iUnion]
  --> ⊢ c < … ↔ ∃ i, x ∈ Prod.fst '' ({p | ∀ (j : Fin i), (p.1, p.2 j) ∈ C} ∩ ({p | ∀ (j k : Fin i), j ≠ k → (p.2 j).1 ≠ (p.2 k).1} ∩ {p | c < ∑ j, F (p.2 j).1}))
  constructor
  --> ⊢ c < ∑' (y : ↑{y | ∃ z, (x, y, z) ∈ C}), F ↑y → ∃ i, x ∈ Prod.fst '' ({p | ∀ (j : Fin i), (p.1, p.2 j) ∈ C} ∩ ({p | ∀ (j k : Fin i), j ≠ k → (p.2 j).1 ≠ (p.2 k).1} ∩ {p | c < ∑ j, F (p.2 j).1}))
  · rw [ENNReal.tsum_eq_iSup_sum, lt_iSup_iff]
    --> ⊢ (∃ i, c < ∑ a ∈ i, F ↑a) → …
    rintro ⟨s, hs⟩
    --> s : Finset ↑{y | ∃ z, (x, y, z) ∈ C};  hs : c < ∑ a ∈ s, F ↑a
    let e := s.equivFin.symm
    choose z hz using fun j => (e j).1.2
    --> z : Fin s.card → Z;  hz : ∀ (j : Fin s.card), (x, ↑↑(e j), z j) ∈ C
    refine ⟨s.card, (x, fun j => ((e j).1.1, z j)), ⟨hz, fun j k hjk h => ?_, ?_⟩, rfl⟩
    --> j k : Fin s.card;  hjk : j ≠ k
    --> h : ((x, fun j => (↑↑(e j), z j)).2 j).1 = ((x, fun j => (↑↑(e j), z j)).2 k).1  ⊢ False
    · exact hjk (e.injective (Subtype.ext (Subtype.ext h)))
    --> ⊢ (x, fun j => (↑↑(e j), z j)) ∈ {p | c < ∑ j, F (p.2 j).1}
    · rwa [← Finset.sum_coe_sort, ← e.sum_comp] at hs
  --> ⊢ (∃ i, …) → c < ∑' (y : ↑{y | ∃ z, (x, y, z) ∈ C}), F ↑y
  · rintro ⟨m, ⟨x, p⟩, ⟨h1, h2, h3⟩, rfl⟩
    --> m : ℕ;  p : Fin m → Y × Z;  h1 : (x, p) ∈ {p | ∀ (j : Fin m), (p.1, p.2 j) ∈ C}
    --> h2 : (x, p) ∈ {p | ∀ (j k : Fin m), j ≠ k → (p.2 j).1 ≠ (p.2 k).1}
    --> h3 : (x, p) ∈ {p | c < ∑ j, F (p.2 j).1}  ⊢ c < ∑' (y : ↑{y | ∃ z, ((x, p).1, y, z) ∈ C}), F ↑y
    refine lt_of_lt_of_le h3 (le_trans ?_ (ENNReal.tsum_comp_le_tsum_of_injective
      (f := fun j => ⟨(p j).1, (p j).2, h1 j⟩) (fun j k h => ?_) _))
    --> ⊢ ∑ j, F ((x, p).2 j).1 ≤ ∑' (x_1 : Fin m), F ↑⟨(p x_1).1, ⋯⟩
    · rw [tsum_fintype]
    --> j k : Fin m;  h : (fun j => ⟨(p j).1, ⋯⟩) j = (fun j => ⟨(p j).1, ⋯⟩) k  ⊢ j = k
    · by_contra hjk
      --> hjk : ¬j = k  ⊢ False
      exact h2 j k hjk (congrArg Subtype.val h)

lemma measurePreserving_precomp {ι κ : Type} [Fintype ι] [Fintype κ] (μ : Measure ℝ)
    [IsProbabilityMeasure μ] {e : κ → ι} (he : Injective e) :
    MeasurePreserving (fun (v : ι → ℝ) k => v (e k)) (.pi fun _ => μ) (.pi fun _ => μ) := by
  refine ⟨by fun_prop, ?_⟩
  --> ⊢ Measure.map (fun v k => v (e k)) (Measure.pi fun x => μ) = Measure.pi fun x => μ
  have h := (ProbabilityTheory.iIndepFun_pi (μ := fun _ : ι => μ) (X := fun _ x => x)
    fun _ => aemeasurable_id).precomp he
  --> h : ProbabilityTheory.iIndepFun (fun i ω => ω (e i)) (Measure.pi fun x => μ)
  rw [h.map_fun_eq_pi_map fun k => (measurable_pi_apply _).aemeasurable]
  --> ⊢ (Measure.pi fun i => Measure.map (fun f => f (e i)) (Measure.pi fun x => μ)) = Measure.pi fun x => μ
  congr with k : 1
  --> k : κ  ⊢ Measure.map (fun f => f (e k)) (Measure.pi fun x => μ) = μ
  exact (measurePreserving_eval (fun _ : ι => μ) (e k)).map_eq

end IPR.Spec

end

section -- Spec.HalfLine



/-! `chain` describes the solutions of the eigenvalue equation on a half-line. -/

namespace IPR.Spec

open Set

/-- No division by zero occurs in `chain E v`. -/
def Regular (E : ℝ) : {n : ℕ} → (Fin n → ℝ) → Prop
  | 0, _ => True
  | _ + 1, v => Regular E (Fin.tail v) ∧ E - v 0 - (chain E (Fin.tail v)).1 ≠ 0

variable {E : ℝ} {n : ℕ} {v : Fin n → ℝ} {u : ℕ → ℝ}

lemma Regular.hasDerivAt (h : Regular E v) :
    HasDerivAt (fun E => (chain E v).1) (-(chain E v).2) E := by
  induction n with
  --> v : Fin 0 → ℝ
  | zero => simpa using hasDerivAt_const E (0 : ℝ)
  | succ n ih =>
    --> ih : ∀ {v : Fin n → ℝ}, Regular E v → HasDerivAt (fun E => (chain E v).1) (-(chain E v).2) E
    --> v : Fin (n + 1) → ℝ
    refine ((hasDerivAt_const E 1).fun_div
      (((hasDerivAt_id' E).sub_const (v 0)).fun_sub (ih h.1)) h.2).congr_deriv ?_
    --> ⊢ (0 * (E - v 0 - (chain E (Fin.tail v)).1) - 1 * (1 - -(chain E (Fin.tail v)).2)) / (E - v 0 - (chain E (Fin.tail v)).1) ^ 2 = -(chain E v).2
    simp only [chain_succ, step]
    --> ⊢ … = -((1 + (chain E (Fin.tail v)).2) / (E - v 0 - (chain E (Fin.tail v)).1) ^ 2)
    ring

lemma countable_not_regular (v : Fin n → ℝ) : {E | ¬Regular E v}.Countable := by
  induction n with
  --> v : Fin 0 → ℝ
  | zero => simp [Regular]
  | succ n ih =>
    --> ih : ∀ (v : Fin n → ℝ), {E | ¬Regular E v}.Countable;  v : Fin (n + 1) → ℝ
    refine ((ih (Fin.tail v)).union (countable_level (s := {E | Regular E (Fin.tail v)})
      (fun E h => (hasDerivAt_id' E).fun_sub (Regular.hasDerivAt h))
      (fun E => by linarith [chain_snd_nonneg E (Fin.tail v)]) (v 0))).mono fun E h => ?_
    --> E : ℝ;  h : E ∈ {E | ¬Regular E v}
    --> ⊢ E ∈ {E | ¬Regular E (Fin.tail v)} ∪ {x | x ∈ {E | Regular E (Fin.tail v)} ∧ x - (chain x (Fin.tail v)).1 = v 0}
    by_cases h' : Regular E (Fin.tail v)
    --> h' : Regular E (Fin.tail v)
    · exact .inr ⟨h', by linarith [not_not.1 (not_and.1 h h')]⟩
    --> h' : ¬Regular E (Fin.tail v)
    · exact .inl h'

def Solves (E : ℝ) (v : Fin n → ℝ) (u : ℕ → ℝ) : Prop :=
  u (n + 1) = 0 ∧ ∀ k : Fin n, u k + v k * u (k + 1) + u (k + 2) = E * u (k + 1)

lemma solves_succ {v : Fin (n + 1) → ℝ} :
    Solves E v u ↔ u 0 + v 0 * u 1 + u 2 = E * u 1 ∧ Solves E (Fin.tail v) fun k => u (k + 1) := by
  rw [Solves, Fin.forall_fin_succ]
  --> ⊢ (u (n + 1 + 1) = 0 ∧ u ↑0 + v 0 * u (↑0 + 1) + u (↑0 + 2) = E * u (↑0 + 1) ∧ ∀ (i : Fin n), u ↑i.succ + v i.succ * u (↑i.succ + 1) + u (↑i.succ + 2) = E * u (↑i.succ + 1)) ↔ …
  exact and_left_comm

lemma Solves.eq (h : Solves E v u) (hr : Regular E v) :
    u 1 = (chain E v).1 * u 0 ∧ ∑ k : Fin n, u (k + 1) ^ 2 = (chain E v).2 * u 0 ^ 2 := by
  induction n generalizing u with
  --> v : Fin 0 → ℝ
  | zero => simpa using h.1
  | succ n ih =>
    --> ih : ∀ {v : Fin n → ℝ} {u : ℕ → ℝ}, Solves E v u → Regular E v → u 1 = (chain E v).1 * u 0 ∧ ∑ k, u (↑k + 1) ^ 2 = (chain E v).2 * u 0 ^ 2
    --> v : Fin (n + 1) → ℝ
    obtain ⟨h0, h⟩ := solves_succ.1 h
    --> h0 : u 0 + v 0 * u 1 + u 2 = E * u 1;  h : Solves E (Fin.tail v) fun k => u (k + 1)
    obtain ⟨h1, h2⟩ := ih h hr.1
    --> h1 : u (1 + 1) = (chain E (Fin.tail v)).1 * u (0 + 1)
    --> h2 : ∑ k, u (↑k + 1 + 1) ^ 2 = (chain E (Fin.tail v)).2 * u (0 + 1) ^ 2
    have hz := hr.2
    --> hz : E - v 0 - (chain E (Fin.tail v)).1 ≠ 0
    have e : u 0 = (E - v 0 - (chain E (Fin.tail v)).1) * u 1 := by linear_combination h0 - h1
    simp only [Fin.sum_univ_succ, Fin.val_succ, h2, chain_succ, step, e, Fin.val_zero, zero_add]
    --> ⊢ u 1 = 1 / (E - v 0 - (chain E (Fin.tail v)).1) * ((E - v 0 - (chain E (Fin.tail v)).1) * u 1) ∧ u 1 ^ 2 + (chain E (Fin.tail v)).2 * u 1 ^ 2 = (1 + (chain E (Fin.tail v)).2) / (E - v 0 - (chain E (Fin.tail v)).1) ^ 2 * ((E - v 0 - (chain E (Fin.tail v)).1) * u 1) ^ 2
    constructor <;> field_simp

lemma Regular.exists_solves (hr : Regular E v) (c : ℝ) : ∃ u, u 0 = c ∧ Solves E v u := by
  induction n generalizing c with
  --> v : Fin 0 → ℝ
  | zero => exact ⟨fun k => k.casesOn c 0, rfl, rfl, fun k => k.elim0⟩
  | succ n ih =>
    --> ih : ∀ {v : Fin n → ℝ}, Regular E v → ∀ (c : ℝ), ∃ u, u 0 = c ∧ Solves E v u;  v : Fin (n + 1) → ℝ
    obtain ⟨u, h0, h⟩ := ih hr.1 (c / (E - v 0 - (chain E (Fin.tail v)).1))
    --> u : ℕ → ℝ;  h0 : u 0 = c / (E - v 0 - (chain E (Fin.tail v)).1);  h : Solves E (Fin.tail v) u
    refine ⟨fun k => k.casesOn c u, rfl, solves_succ.2 ⟨?_, h⟩⟩
    --> ⊢ Nat.casesOn 0 c u + v 0 * Nat.casesOn 1 c u + Nat.casesOn 2 c u = E * Nat.casesOn 1 c u
    show c + v 0 * u 0 + u 1 = E * u 0
    linear_combination (h.eq hr.1).1 - (eq_div_iff hr.2).1 h0

end IPR.Spec

end

section -- Spec.Eigen


/-! The eigenvectors of the Hamiltonian, seen from one site. -/

namespace IPR.Spec

open Set Function Problem Matrix
open scoped ENNReal

noncomputable section

variable {n : ℕ} (i : Fin n) {E : ℝ} {v ψ : Fin n → ℝ}

def leftSite (k : Fin i) : Fin n := ⟨i - 1 - k, by omega⟩

def rightSite (k : Fin (n - 1 - i)) : Fin n := ⟨i + 1 + k, by omega⟩

def site (o : Option (Fin i ⊕ Fin (n - 1 - i))) : Fin n :=
  o.elim i (Sum.elim (leftSite i) (rightSite i))

lemma site_bijective : Bijective (site i) := by
  refine (Fintype.bijective_iff_injective_and_card _).2 ⟨?_, by simp; /-> ⊢ ↑i + (n - 1 - ↑i) + 1 = n -/ omega⟩
  --> ⊢ Injective (site i)
  rintro (_ | a | a) (_ | b | b) <;> simp [site, leftSite, rightSite, Fin.ext_iff] <;> omega

def leftPart (v : Fin n → ℝ) (k : Fin i) : ℝ := v (leftSite i k)

def rightPart (v : Fin n → ℝ) (k : Fin (n - 1 - i)) : ℝ := v (rightSite i k)

@[simp] lemma leftPart_update (t : ℝ) : leftPart i (update v i t) = leftPart i v :=
  funext fun k => update_of_ne (by exact (site_bijective i).1.ne (Option.some_ne_none (.inl k))) _ _

@[simp] lemma rightPart_update (t : ℝ) : rightPart i (update v i t) = rightPart i v :=
  funext fun k => update_of_ne (by exact (site_bijective i).1.ne (Option.some_ne_none (.inr k))) _ _

/-- `ψ`, numbered from 1 and extended by zero. -/
def pad (ψ : Fin n → ℝ) (j : ℕ) : ℝ := ∑ k : Fin n, if k + 1 = j then ψ k else 0

@[simp] lemma pad_succ (k : Fin n) : pad ψ (k + 1) = ψ k := by simp [pad, Fin.val_inj]

lemma pad_eq_zero {j : ℕ} (h : j = 0 ∨ n < j) : pad ψ j = 0 :=
  Finset.sum_eq_zero fun k _ => if_neg (by omega)

lemma eigen_iff : hamiltonian v *ᵥ ψ = E • ψ ↔
    ∀ j : Fin n, pad ψ j + v j * pad ψ (j + 1) + pad ψ (j + 2) = E * pad ψ (j + 1) := by
  refine funext_iff.trans (forall_congr' fun j => Eq.congr ?_ (by simp))
  --> j : Fin n  ⊢ (hamiltonian v *ᵥ ψ) j = pad ψ ↑j + v j * pad ψ (↑j + 1) + pad ψ (↑j + 2)
  simp only [mulVec, dotProduct, pad, Finset.mul_sum, ← Finset.sum_add_distrib, hamiltonian,
    of_apply, Fin.ext_iff]
  --> ⊢ ∑ x, (if ↑j = ↑x then v j else if (↑j).dist ↑x = 1 then 1 else 0) * ψ x = ∑ x, (((if ↑x + 1 = ↑j then ψ x else 0) + v j * if ↑x + 1 = ↑j + 1 then ψ x else 0) + if ↑x + 1 = ↑j + 2 then ψ x else 0)
  refine Finset.sum_congr rfl fun k _ => ?_
  --> k : Fin n;  x✝ : k ∈ Finset.univ
  --> ⊢ (if ↑j = ↑k then v j else if (↑j).dist ↑k = 1 then 1 else 0) * ψ k = ((if ↑k + 1 = ↑j then ψ k else 0) + v j * if ↑k + 1 = ↑j + 1 then ψ k else 0) + if ↑k + 1 = ↑j + 2 then ψ k else 0
  have : Nat.dist j k = (j : ℕ) - k + (k - j) := rfl
  split_ifs <;> first | omega | simp

lemma split_iff {U a b : ℕ → ℝ} (ha : ∀ k j : ℕ, k + j = i + 1 → a k = U j)
    (hb : ∀ k j : ℕ, i + 1 + k = j → b k = U j) :
    (U 0 = 0 ∧ U (n + 1) = 0 ∧ ∀ j : Fin n, U j + v j * U (j + 1) + U (j + 2) = E * U (j + 1)) ↔
      a 1 + v i * U (i + 1) + b 1 = E * U (i + 1) ∧
        Solves E (leftPart i v) a ∧ Solves E (rightPart i v) b := by
  have a0 (k : Fin i) := ha k (leftSite i k + 2) (by simp only [leftSite]; /-> k : Fin ↑i  ⊢ ↑k + (↑i - 1 - ↑k + 2) = ↑i + 1 -/ omega)
  --> a0 : ∀ (k : Fin ↑i), a ↑k = U (↑(leftSite i k) + 2)
  have a1 (k : Fin i) := ha (k + 1) (leftSite i k + 1) (by simp only [leftSite]; /-> k : Fin ↑i  ⊢ ↑k + 1 + (↑i - 1 - ↑k + 1) = ↑i + 1 -/ omega)
  --> a1 : ∀ (k : Fin ↑i), a (↑k + 1) = U (↑(leftSite i k) + 1)
  have a2 (k : Fin i) := ha (k + 2) (leftSite i k) (by simp only [leftSite]; /-> k : Fin ↑i  ⊢ ↑k + 2 + (↑i - 1 - ↑k) = ↑i + 1 -/ omega)
  --> a2 : ∀ (k : Fin ↑i), a (↑k + 2) = U ↑(leftSite i k)
  have b0 (k : Fin _) := hb k (rightSite i k) rfl
  --> b0 : ∀ (k : Fin (n - 1 - ↑i)), b ↑k = U ↑(rightSite i k)
  have b1 (k : Fin _) (c) := hb (k + c) (rightSite i k + c) (add_assoc ..).symm
  --> b1 : ∀ (k : Fin (n - 1 - ↑i)) (c : ℕ), b (↑k + c) = U (↑(rightSite i k) + c)
  have e (x y : ℝ) k z : x + v (leftSite i k) * z + y = y + v (leftSite i k) * z + x := by ring
  simp only [(site_bijective i).2.forall, Option.forall, Sum.forall, site, Option.elim, Sum.elim_inl,
    Sum.elim_inr, Solves, a0, a1, a2, b0, b1, ha 1 i (by omega), ha (i + 1) 0 rfl, hb 1 (i + 2) rfl,
    hb (n - 1 - i + 1) (n + 1) (by omega), leftPart, rightPart, e (U (_ + 2))]
  tauto

def goodSet (v : Fin n → ℝ) : Set ℝ := {E | Regular E (leftPart i v) ∧ Regular E (rightPart i v)}

/-- The diagonal entry at `i` that makes `E` an eigenvalue. -/
def pot (v : Fin n → ℝ) (E : ℝ) : ℝ := E - (chain E (leftPart i v)).1 - (chain E (rightPart i v)).1

/-- The squared norm of the eigenvector with `ψ i = 1`. -/
def mass (v : Fin n → ℝ) (E : ℝ) : ℝ := 1 + (chain E (leftPart i v)).2 + (chain E (rightPart i v)).2

lemma one_le_mass (v : Fin n → ℝ) (E : ℝ) : 1 ≤ mass i v E := by
  unfold mass; /-> ⊢ 1 ≤ 1 + (chain E (leftPart i v)).2 + (chain E (rightPart i v)).2 -/ linarith [chain_snd_nonneg E (leftPart i v), chain_snd_nonneg E (rightPart i v)]

lemma hasDerivAt_pot (h : E ∈ goodSet i v) : HasDerivAt (pot i v) (mass i v E) E :=
  (((hasDerivAt_id' E).fun_sub h.1.hasDerivAt).fun_sub h.2.hasDerivAt).congr_deriv (by simp [mass])

lemma countable_compl_goodSet (v : Fin n → ℝ) : (goodSet i v)ᶜ.Countable :=
  ((countable_not_regular (leftPart i v)).union (countable_not_regular (rightPart i v))).mono
    fun _ h => not_and_or.1 h

lemma eigen_good (hE : E ∈ goodSet i v) (h : hamiltonian v *ᵥ ψ = E • ψ) :
    pot i v E * ψ i = v i * ψ i ∧ ∑ j, ψ j ^ 2 = mass i v E * ψ i ^ 2 := by
  obtain ⟨h0, ha, hb⟩ := (split_iff i (a := fun k => pad ψ (i + 1 - k))
    (b := fun k => pad ψ (i + 1 + k)) (fun k j h => congrArg _ (by omega))
    (fun k j h => congrArg _ h)).1 ⟨pad_eq_zero (.inl rfl), pad_eq_zero (by omega), eigen_iff.1 h⟩
  --> h0 : pad ψ (↑i + 1 - 1) + v i * pad ψ (↑i + 1) + pad ψ (↑i + 1 + 1) = E * pad ψ (↑i + 1)
  --> ha : Solves E (leftPart i v) fun k => pad ψ (↑i + 1 - k)
  --> hb : Solves E (rightPart i v) fun k => pad ψ (↑i + 1 + k)
  obtain ⟨a1, a2⟩ := ha.eq hE.1
  --> a1 : pad ψ (↑i + 1 - 1) = (chain E (leftPart i v)).1 * pad ψ (↑i + 1 - 0)
  --> a2 : ∑ k, pad ψ (↑i + 1 - (↑k + 1)) ^ 2 = (chain E (leftPart i v)).2 * pad ψ (↑i + 1 - 0) ^ 2
  obtain ⟨b1, b2⟩ := hb.eq hE.2
  --> b1 : pad ψ (↑i + 1 + 1) = (chain E (rightPart i v)).1 * pad ψ (↑i + 1 + 0)
  --> b2 : ∑ k, pad ψ (↑i + 1 + (↑k + 1)) ^ 2 = (chain E (rightPart i v)).2 * pad ψ (↑i + 1 + 0) ^ 2
  have ea (k : Fin i) : pad ψ (i + 1 - (k + 1)) = ψ (leftSite i k) :=
    .trans (congrArg _ (by simp only [leftSite]; omega)) (pad_succ _)
  have eb (k : Fin _) : pad ψ (i + 1 + (k + 1)) = ψ (rightSite i k) := pad_succ (rightSite i k)
  simp only [Nat.sub_zero, add_zero, pad_succ, ea, eb] at h0 a1 a2 b1 b2
  --> h0 : pad ψ (↑i + 1 - 1) + v i * ψ i + pad ψ (↑i + 1 + 1) = E * ψ i
  --> a1 : pad ψ (↑i + 1 - 1) = (chain E (leftPart i v)).1 * ψ i
  --> a2 : ∑ x, ψ (leftSite i x) ^ 2 = (chain E (leftPart i v)).2 * ψ i ^ 2
  --> b1 : pad ψ (↑i + 1 + 1) = (chain E (rightPart i v)).1 * ψ i
  --> b2 : ∑ x, ψ (rightSite i x) ^ 2 = (chain E (rightPart i v)).2 * ψ i ^ 2
  rw [← (site_bijective i).sum_comp, Fintype.sum_option, Fintype.sum_sum_type]
  --> ⊢ pot i v E * ψ i = v i * ψ i ∧ ψ (site i none) ^ 2 + (∑ a₁, ψ (site i (some (Sum.inl a₁))) ^ 2 + ∑ a₂, ψ (site i (some (Sum.inr a₂))) ^ 2) = mass i v E * ψ i ^ 2
  simp only [site, Option.elim, Sum.elim_inl, Sum.elim_inr, a2, b2, pot, mass]
  --> ⊢ (E - (chain E (leftPart i v)).1 - (chain E (rightPart i v)).1) * ψ i = v i * ψ i ∧ ψ i ^ 2 + ((chain E (leftPart i v)).2 * ψ i ^ 2 + (chain E (rightPart i v)).2 * ψ i ^ 2) = (1 + (chain E (leftPart i v)).2 + (chain E (rightPart i v)).2) * ψ i ^ 2
  exact ⟨by linarith, by ring⟩

lemma eigen_unique (hE : E ∈ goodSet i v) {φ : Fin n → ℝ} (h : hamiltonian v *ᵥ ψ = E • ψ)
    (h' : hamiltonian v *ᵥ φ = E • φ) (hi : ψ i = φ i) : ψ = φ := by
  have := (eigen_good i (ψ := ψ - φ) hE (by rw [mulVec_sub, h, h', smul_sub])).2
  --> this : ∑ j, (ψ - φ) j ^ 2 = mass i v E * (ψ - φ) i ^ 2
  simpa [hi, Finset.sum_eq_zero_iff_of_nonneg, sq_nonneg, sub_eq_zero, funext_iff] using this

lemma exists_eigen (hE : E ∈ goodSet i v) (h : pot i v E = v i) (c : ℝ) :
    ∃ ψ, ψ i = c ∧ hamiltonian v *ᵥ ψ = E • ψ := by
  obtain ⟨a, a0, ha⟩ := hE.1.exists_solves c
  --> a : ℕ → ℝ;  a0 : a 0 = c;  ha : Solves E (leftPart i v) a
  obtain ⟨b, b0, hb⟩ := hE.2.exists_solves c
  --> b : ℕ → ℝ;  b0 : b 0 = c;  hb : Solves E (rightPart i v) b
  obtain ⟨U, hUa, hUb⟩ : ∃ U : ℕ → ℝ, (∀ k j : ℕ, k + j = i + 1 → a k = U j) ∧
      ∀ k j : ℕ, i + 1 + k = j → b k = U j :=
    ⟨fun j => if j ≤ i then a (i + 1 - j) else b (j - (i + 1)), by grind, by grind⟩
  have hc : U (i + 1) = c := (hUb 0 _ rfl).symm.trans b0
  obtain ⟨U0, Un, hU⟩ := (split_iff i hUa hUb).2
    ⟨by rw [(ha.eq hE.1).1, (hb.eq hE.2).1, a0, b0, hc, ← h, pot]; ring, ha, hb⟩
  --> U0 : U 0 = 0;  Un : U (n + 1) = 0
  --> hU : ∀ (j : Fin n), U ↑j + v j * U (↑j + 1) + U (↑j + 2) = E * U (↑j + 1)
  have e : ∀ j ≤ n + 1, pad (fun k : Fin n => U (k + 1)) j = U j := by
    rintro (_ | j) hj
    --> hj : 0 ≤ n + 1  ⊢ pad (fun k => U (↑k + 1)) 0 = U 0
    · rw [pad_eq_zero (.inl rfl), U0]
    --> j : ℕ;  hj : j + 1 ≤ n + 1  ⊢ pad (fun k => U (↑k + 1)) (j + 1) = U (j + 1)
    obtain rfl | hj := (Nat.le_of_succ_le_succ hj).eq_or_lt
    --> i : Fin j;  v : Fin j → ℝ;  hUa : ∀ (k j_1 : ℕ), k + j_1 = ↑i + 1 → a k = U j_1
    --> hUb : ∀ (k j_1 : ℕ), ↑i + 1 + k = j_1 → b k = U j_1;  Un : U (j + 1) = 0
    --> hU : ∀ (j_1 : Fin j), U ↑j_1 + v j_1 * U (↑j_1 + 1) + U (↑j_1 + 2) = E * U (↑j_1 + 1)
    --> hj : j + 1 ≤ j + 1
    · rw [pad_eq_zero (by omega), Un]
    --> hj : j < n
    · exact pad_succ ⟨j, hj⟩
  refine ⟨fun k => U (k + 1), hc, eigen_iff.2 fun j => ?_⟩
  --> j : Fin n
  --> ⊢ pad (fun k => U (↑k + 1)) ↑j + v j * pad (fun k => U (↑k + 1)) (↑j + 1) + pad (fun k => U (↑k + 1)) (↑j + 2) = E * pad (fun k => U (↑k + 1)) (↑j + 1)
  rw [e, e, e, hU] <;> omega

lemma eigen_eq_zero (h : hamiltonian v *ᵥ ψ = E • ψ) (h1 : pad ψ 1 = 0) : ψ = 0 := by
  have key : ∀ j ≤ n, pad ψ j = 0 ∧ pad ψ (j + 1) = 0 := by
    intro j hj
    --> j : ℕ;  hj : j ≤ n
    induction j with
    --> hj : 0 ≤ n  ⊢ pad ψ 0 = 0 ∧ pad ψ (0 + 1) = 0
    | zero => exact ⟨pad_eq_zero (.inl rfl), h1⟩
    | succ j ih =>
      --> ih : j ≤ n → pad ψ j = 0 ∧ pad ψ (j + 1) = 0;  hj : j + 1 ≤ n
      --> ⊢ pad ψ (j + 1) = 0 ∧ pad ψ (j + 1 + 1) = 0
      have ih := ih (by omega)
      --> ih : pad ψ j = 0 ∧ pad ψ (j + 1) = 0
      exact ⟨ih.2, by simpa [ih] using eigen_iff.1 h ⟨j, hj⟩⟩
  ext k
  --> k : Fin n  ⊢ ψ k = 0 k
  simpa using (key k k.2.le).2

lemma encard_unitEigenvectors_le (v : Fin n → ℝ) : (unitEigenvectors v).encard ≤ (n * 2 : ℕ) := by
  choose! En hEn using fun ψ (h : ψ ∈ unitEigenvectors v) => h.2
  --> En : (Fin n → ℝ) → ℝ;  hEn : ∀ ψ ∈ unitEigenvectors v, hamiltonian v *ᵥ ψ = En ψ • ψ
  have hne (ψ) (h : ψ ∈ unitEigenvectors v) : ψ ≠ 0 := fun h0 => by simpa [h0] using h.1
  have h1 (ψ) (h : ψ ∈ unitEigenvectors v) := mt (eigen_eq_zero (hEn ψ h)) (hne ψ h)
  --> h1 : ∀ ψ ∈ unitEigenvectors v, ¬pad ψ 1 = 0
  refine (encard_le_encard_of_injOn (f := fun ψ => (En ψ, decide (0 < pad ψ 1)))
    (t := ↑((hamiltonian v).charpoly.roots.toFinset ×ˢ (Finset.univ : Finset Bool)))
    (fun ψ h => ?_) fun ψ h φ h' e => ?_).trans ?_
  --> ψ : Fin n → ℝ;  h : ψ ∈ unitEigenvectors v
  --> ⊢ (fun ψ => (En ψ, decide (0 < pad ψ 1))) ψ ∈ ↑((hamiltonian v).charpoly.roots.toFinset ×ˢ Finset.univ)
  · refine Finset.mem_product.2 ⟨?_, Finset.mem_univ _⟩
    --> ⊢ ((fun ψ => (En ψ, decide (0 < pad ψ 1))) ψ).1 ∈ (hamiltonian v).charpoly.roots.toFinset
    rw [Multiset.mem_toFinset, Polynomial.mem_roots (charpoly_monic _).ne_zero, Polynomial.IsRoot,
      eval_charpoly, ← exists_mulVec_eq_zero_iff]
    --> ⊢ ∃ v_1, v_1 ≠ 0 ∧ ((scalar (Fin n)) ((fun ψ => (En ψ, decide (0 < pad ψ 1))) ψ).1 - hamiltonian v) *ᵥ v_1 = 0
    exact ⟨ψ, hne ψ h, by simp [sub_mulVec, hEn ψ h]⟩
  --> ψ : Fin n → ℝ;  h : ψ ∈ unitEigenvectors v;  φ : Fin n → ℝ;  h' : φ ∈ unitEigenvectors v
  --> e : (fun ψ => (En ψ, decide (0 < pad ψ 1))) ψ = (fun ψ => (En ψ, decide (0 < pad ψ 1))) φ  ⊢ ψ = φ
  · simp only [Prod.mk.injEq, decide_eq_decide] at e
    --> e : En ψ = En φ ∧ (0 < pad ψ 1 ↔ 0 < pad φ 1)
    have lin (c : ℝ) : pad (ψ - c • φ) 1 = pad ψ 1 - c * pad φ 1 := by
      simp [pad, ← Finset.sum_filter, Finset.mul_sum]
    obtain ⟨c, hc⟩ : ∃ c, pad ψ 1 = c * pad φ 1 := ⟨_, (div_mul_cancel₀ _ (h1 φ h')).symm⟩
    have hψ : ψ = c • φ := sub_eq_zero.1 (eigen_eq_zero (v := v) (E := En φ)
      (by rw [mulVec_sub, mulVec_smul, hEn ψ h, hEn φ h', e.1]; module) (by rw [lin, hc, sub_self]))
    obtain rfl | rfl : c = 1 ∨ c = -1 := by simpa [hψ, mul_pow, ← Finset.mul_sum, h'.1] using h.1
    · simpa using hψ
    · have := h1 φ h'
      --> this : ¬pad φ 1 = 0
      grind
  --> ⊢ (↑((hamiltonian v).charpoly.roots.toFinset ×ˢ Finset.univ)).encard ≤ ↑(n * 2)
  · rw [encard_coe_eq_coe_finsetCard, Finset.card_product, Nat.cast_le]
    --> ⊢ (hamiltonian v).charpoly.roots.toFinset.card * Finset.univ.card ≤ n * 2
    exact Nat.mul_le_mul_right 2
      ((Multiset.toFinset_card_le _).trans ((Polynomial.card_roots' _).trans (by simp)))

/-- An energy is an eigenvalue that is visible at `i` for at most one value of the entry there. -/
lemma subsingleton_visible (v : Fin n → ℝ) (E : ℝ) :
    {t | ∃ ψ, ψ i ≠ 0 ∧ hamiltonian (update v i t) *ᵥ ψ = E • ψ}.Subsingleton := by
  rintro t ⟨ψ, hψ, h⟩ s ⟨φ, hφ, h'⟩
  --> t : ℝ;  ψ : Fin n → ℝ;  hψ : ψ i ≠ 0;  h : hamiltonian (update v i t) *ᵥ ψ = E • ψ;  s : ℝ
  --> φ : Fin n → ℝ;  hφ : φ i ≠ 0;  h' : hamiltonian (update v i s) *ᵥ φ = E • φ  ⊢ t = s
  have e : hamiltonian (update v i t) = (hamiltonian (update v i s))ᵀ + single i i (t - s) := by
    ext j k
    --> j k : Fin n
    --> ⊢ hamiltonian (update v i t) j k = ((hamiltonian (update v i s))ᵀ + single i i (t - s)) j k
    simp only [hamiltonian, Matrix.add_apply, transpose_apply, of_apply, single_apply, update_apply,
      Nat.dist_comm k]
    --> ⊢ (if j = k then if j = i then t else v j else if (↑j).dist ↑k = 1 then 1 else 0) = (if k = j then if k = i then s else v k else if (↑j).dist ↑k = 1 then 1 else 0) + if i = j ∧ i = k then t - s else 0
    grind
  have := congrArg (φ ⬝ᵥ ·) h
  --> this : φ ⬝ᵥ hamiltonian (update v i t) *ᵥ ψ = φ ⬝ᵥ E • ψ
  simp only [e, add_mulVec, dotProduct_add] at this
  --> this : φ ⬝ᵥ (hamiltonian (update v i s))ᵀ *ᵥ ψ + φ ⬝ᵥ single i i (t - s) *ᵥ ψ = φ ⬝ᵥ E • ψ
  rw [dotProduct_mulVec, vecMul_transpose, h'] at this
  --> this : E • φ ⬝ᵥ ψ + φ ⬝ᵥ single i i (t - s) *ᵥ ψ = φ ⬝ᵥ E • ψ
  simpa [single_mulVec_eq, hψ, hφ, sub_eq_zero] using this

/-- Twice the sum of `ψ i ^ 4` over the eigenvalues. -/
def siteSum (v : Fin n → ℝ) : ℝ≥0∞ := ∑' ψ : unitEigenvectors v, ENNReal.ofReal (ψ.1 i ^ 4)

lemma measurable_siteSum : Measurable (siteSum i) := by
  have hH : Continuous (@hamiltonian n) := continuous_matrix fun j k => by
    --> j k : Fin n  ⊢ Continuous fun a => hamiltonian a j k
    simp only [hamiltonian, of_apply]; /-> ⊢ Continuous fun a => if j = k then a j else if (↑j).dist ↑k = 1 then 1 else 0 -/ split_ifs <;> fun_prop
  convert measurable_tsum_fibre (F := fun ψ : Fin n → ℝ => ENNReal.ofReal (ψ i ^ 4))
    (C := {p : (Fin n → ℝ) × (Fin n → ℝ) × ℝ |
      ∑ j, p.2.1 j ^ 2 = 1 ∧ hamiltonian p.1 *ᵥ p.2.1 = p.2.2 • p.2.1})
    ((isClosed_eq (by fun_prop) (by fun_prop)).and (isClosed_eq (by fun_prop) (by fun_prop)))
    (ENNReal.continuous_ofReal.comp (by fun_prop)) using 2 with v
  --> v : Fin n → ℝ
  --> ⊢ siteSum i v = ∑' (y : ↑{y | ∃ z, (v, y, z) ∈ {p | ∑ j, p.2.1 j ^ 2 = 1 ∧ hamiltonian p.1 *ᵥ p.2.1 = p.2.2 • p.2.1}}), ENNReal.ofReal (↑y i ^ 4)
  exact tsum_congr_set_coe (fun ψ : Fin n → ℝ => ENNReal.ofReal (ψ i ^ 4))
    (by simp [unitEigenvectors])

lemma siteSum_le (v : Fin n → ℝ) : siteSum i v ≤ (n * 2 : ℕ) := by
  refine (ENNReal.tsum_le_tsum (g := fun _ => 1) fun ψ => ENNReal.ofReal_le_one.2 ?_).trans ?_
  --> ψ : ↑(unitEigenvectors v)  ⊢ ↑ψ i ^ 4 ≤ 1
  · have := (Finset.single_le_sum (fun j _ => sq_nonneg (ψ.1 j)) (Finset.mem_univ i)).trans ψ.2.1.le
    --> this : ↑ψ i ^ 2 ≤ 1
    nlinarith [sq_nonneg (ψ.1 i)]
  --> ⊢ ∑' (a : ↑(unitEigenvectors v)), 1 ≤ ↑(n * 2)
  · rw [ENNReal.tsum_set_one]
    --> ⊢ ↑(unitEigenvectors v).encard ≤ ↑(n * 2)
    exact ENat.toENNReal_le.2 (encard_unitEigenvectors_le v)

lemma siteSum_eq (hv : ∀ E ψ, ψ i ≠ 0 → hamiltonian v *ᵥ ψ = E • ψ → E ∈ goodSet i v) :
    siteSum i v =
      ∑' E : {E ∈ goodSet i v | pot i v E = v i}, 2 * ENNReal.ofReal ((mass i v E)⁻¹ ^ 2) := by
  set Z := {E ∈ goodSet i v | pot i v E = v i}
  --> ⊢ siteSum i v = ∑' (E : ↑Z), 2 * ENNReal.ofReal ((mass i v ↑E)⁻¹ ^ 2)
  have hm (E) : 0 < mass i v E := one_pos.trans_le (one_le_mass i v E)
  have hs (E) : 0 < √(mass i v E)⁻¹ := Real.sqrt_pos.2 (inv_pos.2 (hm E))
  have hs2 (E) := Real.sq_sqrt (inv_pos.2 (hm E)).le
  --> hs2 : ∀ (E : ℝ), √(mass i v E)⁻¹ ^ 2 = (mass i v E)⁻¹
  choose Ψ hΨi hΨ using fun p : Z × Bool => exists_eigen i p.1.2.1 p.1.2.2
    (if p.2 then √(mass i v p.1)⁻¹ else -√(mass i v p.1)⁻¹)
  --> Ψ : ↑Z × Bool → Fin n → ℝ
  --> hΨi : ∀ (p : ↑Z × Bool), Ψ p i = if p.2 = true then √(mass i v ↑p.1)⁻¹ else -√(mass i v ↑p.1)⁻¹
  --> hΨ : ∀ (p : ↑Z × Bool), hamiltonian v *ᵥ Ψ p = ↑p.1 • Ψ p
  have hsq (p) : Ψ p i ^ 2 = (mass i v p.1)⁻¹ := by simp only [hΨi, ite_pow, neg_sq, ite_self, hs2]
  have hU (p) : Ψ p ∈ unitEigenvectors v :=
    ⟨by rw [(eigen_good i p.1.2.1 (hΨ p)).2, hsq, mul_inv_cancel₀ (hm _).ne'], _, hΨ p⟩
  have inj : Injective Ψ := fun p q h => by
    -- Not `smul_left_injective`: its instance is found via étale algebras, which replay slowly.
    --> p q : ↑Z × Bool;  h : Ψ p = Ψ q  ⊢ p = q
    have e : p.1 = q.1 := Subtype.ext <| mul_right_cancel₀ (b := Ψ p i)
      (fun h0 => (hm p.1).ne (by simpa [h0] using hsq p))
      (congrFun (show p.1.1 • Ψ p = q.1.1 • Ψ p by rw [← hΨ p, h, hΨ q]) i)
    have h := congrFun h i
    --> h : Ψ p i = Ψ q i
    rw [hΨi, hΨi, e] at h
    --> h : (if p.2 = true then √(mass i v ↑q.1)⁻¹ else -√(mass i v ↑q.1)⁻¹) = if q.2 = true then √(mass i v ↑q.1)⁻¹ else -√(mass i v ↑q.1)⁻¹
    refine Prod.ext e ?_
    --> ⊢ p.2 = q.2
    split_ifs at h with a b b <;> first | linarith [hs q.1] | simp [a, b]
  rw [siteSum, ← (inj.codRestrict hU).tsum_eq, ENNReal.tsum_prod']
  --> ⊢ ∑' (a : ↑Z) (b : Bool), ENNReal.ofReal (↑(codRestrict Ψ (unitEigenvectors v) hU (a, b)) i ^ 4) = …
  · refine tsum_congr fun E => ?_
    --> E : ↑Z  ⊢ ∑' (b : Bool), ENNReal.ofReal (↑(codRestrict Ψ (unitEigenvectors v) hU (E, b)) i ^ 4) = …
    simp only [tsum_bool, val_codRestrict_apply, pow_mul _ 2 2, hsq, ← two_mul]
  --> ⊢ (support fun ψ => ENNReal.ofReal (↑ψ i ^ 4)) ⊆ range (codRestrict Ψ (unitEigenvectors v) hU)
  · rintro ⟨ψ, h1, E, h⟩ h0
    --> ψ : Fin n → ℝ;  h1 : ∑ i, ψ i ^ 2 = 1;  E : ℝ;  h : hamiltonian v *ᵥ ψ = E • ψ
    --> h0 : ⟨ψ, ⋯⟩ ∈ support fun ψ => ENNReal.ofReal (↑ψ i ^ 4)
    --> ⊢ ⟨ψ, ⋯⟩ ∈ range (codRestrict Ψ (unitEigenvectors v) hU)
    have h0 : ψ i ≠ 0 := fun e => h0 (by simp [e])
    have hE := hv E ψ h0 h
    --> hE : E ∈ goodSet i v
    obtain ⟨e1, e2⟩ := eigen_good i hE h
    --> e1 : pot i v E * ψ i = v i * ψ i;  e2 : ∑ j, ψ j ^ 2 = mass i v E * ψ i ^ 2
    have hZ : E ∈ Z := ⟨hE, mul_right_cancel₀ h0 e1⟩
    obtain e | e := sq_eq_sq_iff_eq_or_eq_neg.1
      ((eq_inv_of_mul_eq_one_right (e2.symm.trans h1)).trans (hs2 E).symm)
    --> e : ψ i = √(mass i v E)⁻¹
    · exact ⟨(⟨E, hZ⟩, true), Subtype.ext (eigen_unique i hE (hΨ _) h ((hΨi _).trans e.symm))⟩
    --> e : ψ i = -√(mass i v E)⁻¹
    · exact ⟨(⟨E, hZ⟩, false), Subtype.ext (eigen_unique i hE (hΨ _) h ((hΨi _).trans e.symm))⟩

end

end IPR.Spec

end

section -- Spec.Main


/-! Spectral averaging: `meanRatio` is an average of the integrals of `dens`. -/

namespace IPR.Spec

open Set Function Problem MeasureTheory ProbabilityTheory
open scoped ENNReal

variable {n : ℕ} (i : Fin n)

lemma lintegral_siteSum_update (v : Fin n → ℝ) :
    ∫⁻ t, siteSum i (update v i t) ∂gaussianReal 0 2 =
      ∫⁻ E, 2 * ENNReal.ofReal (phi0 E (chain E (leftPart i v)) (chain E (rightPart i v))) := by
  have hc := countable_compl_goodSet i v
  --> hc : (goodSet i v)ᶜ.Countable
  have key := area_formula hc.measurableSet.of_compl (fun E => hasDerivAt_pot i) (one_le_mass i v)
    (g := fun E => ENNReal.ofReal (rho (pot i v E)) * (2 * ENNReal.ofReal ((mass i v E)⁻¹ ^ 2)))
    (by unfold pot mass; /-> ⊢ Measurable fun E => ENNReal.ofReal (rho (E - (chain E (leftPart i v)).1 - (chain E (rightPart i v)).1)) * (2 * ENNReal.ofReal ((1 + (chain E (leftPart i v)).2 + (chain E (rightPart i v)).2)⁻¹ ^ 2)) -/ fun_prop)
  --> key : ∫⁻ (y : ℝ), ∑' (x : ↑{x | x ∈ goodSet i v ∧ pot i v x = y}), ENNReal.ofReal (rho (pot i v ↑x)) * (2 * ENNReal.ofReal ((mass i v ↑x)⁻¹ ^ 2)) = ∫⁻ (x : ℝ) in goodSet i v, ENNReal.ofReal (mass i v x) * (ENNReal.ofReal (rho (pot i v x)) * (2 * ENNReal.ofReal ((mass i v x)⁻¹ ^ 2)))
  rw [Measure.restrict_eq_self_of_ae_mem (s := goodSet i v) (hc.measure_zero _)] at key
  --> key : … = ∫⁻ (x : ℝ), …
  rw [lintegral_gauss]
  --> ⊢ ∫⁻ (v_1 : ℝ), ENNReal.ofReal (rho v_1) * siteSum i (update v i v_1) = …
  refine (lintegral_congr_ae ?_).trans (key.trans (lintegral_congr fun E => ?_))
  --> ⊢ (fun v_1 => …) =ᵐ[ℙ] fun a => ∑' (x : ↑{x | x ∈ goodSet i v ∧ pot i v x = a}), ENNReal.ofReal (rho (pot i v ↑x)) * (2 * ENNReal.ofReal ((mass i v ↑x)⁻¹ ^ 2))
  · filter_upwards [(hc.biUnion fun E _ => (subsingleton_visible i v E).countable).ae_notMem volume]
      with t ht
    --> t : ℝ
    --> ht : t ∉ ⋃ a ∈ (goodSet i v)ᶜ, {t | ∃ ψ, ψ i ≠ 0 ∧ (hamiltonian (update v i t)).mulVec ψ = a • ψ}
    --> ⊢ ENNReal.ofReal (rho t) * siteSum i (update v i t) = ∑' (x : ↑{x | x ∈ goodSet i v ∧ pot i v x = t}), …
    have e1 : goodSet i (update v i t) = goodSet i v := by simp [goodSet]
    have e2 : pot i (update v i t) = pot i v := by ext; /-> ⊢ pot i (update v i t) x✝ = pot i v x✝ -/ simp [pot]
    have e3 : mass i (update v i t) = mass i v := by ext; /-> ⊢ mass i (update v i t) x✝ = mass i v x✝ -/ simp [mass]
    rw [siteSum_eq i fun E ψ h0 h => e1 ▸ by_contra fun hE => ht (mem_biUnion hE ⟨ψ, h0, h⟩),
      e1, e2, e3, update_self, ← ENNReal.tsum_mul_left]
    --> ⊢ ∑' (i_1 : ↑{E | E ∈ goodSet i v ∧ pot i v E = t}), ENNReal.ofReal (rho t) * (2 * ENNReal.ofReal ((mass i v ↑i_1)⁻¹ ^ 2)) = …
    exact tsum_congr fun E => by rw [E.2.2]
  --> E : ℝ
  --> ⊢ ENNReal.ofReal (mass i v E) * (ENNReal.ofReal (rho (pot i v E)) * (2 * ENNReal.ofReal ((mass i v E)⁻¹ ^ 2))) = …
  · have := one_pos.trans_le (one_le_mass i v E)
    --> this : 0 < mass i v E
    rw [mul_left_comm _ 2, mul_left_comm _ 2, ← ENNReal.ofReal_mul (rho_nonneg _),
      ← ENNReal.ofReal_mul this.le]
    --> ⊢ 2 * ENNReal.ofReal (mass i v E * (rho (pot i v E) * (mass i v E)⁻¹ ^ 2)) = …
    congr 2
    --> ⊢ mass i v E * … = phi0 E (chain E (leftPart i v)) (chain E (rightPart i v))
    show _ = rho (pot i v E) / mass i v E
    --> ⊢ mass i v E * (rho (pot i v E) * (mass i v E)⁻¹ ^ 2) = rho (pot i v E) / mass i v E
    field_simp

lemma ofReal_dens (L R : ℕ) (E : ℝ) : ENNReal.ofReal (dens L R E) =
    ∫⁻ r, ENNReal.ofReal (phi0 E r.1 r.2) ∂(law E L).prod (law E R) := by
  rw [dens_eq_prod, ofReal_integral_eq_lintegral_ofReal (integrable_phi0 E L R)
    ((ae_law_prod E L R).mono fun _ h => phi0_nonneg E h.1 h.2)]

lemma lintegral_siteSum :
    ∫⁻ v, siteSum i v ∂gaussPi (Fin n) = 2 * ∫⁻ E, ENNReal.ofReal (dens i (n - 1 - i) E) := by
  have hp : MeasurePreserving (fun v => (leftPart i v, rightPart i v)) (gaussPi _)
      ((gaussPi _).prod (gaussPi _)) :=
    (measurePreserving_sumPiEquivProdPi _).comp
      (measurePreserving_precomp _ ((site_bijective i).1.comp (Option.some_injective _)))
  --> hp : MeasurePreserving (fun v => (leftPart i v, rightPart i v)) (gaussPi (Fin n)) ((gaussPi (Fin ↑i)).prod (gaussPi (Fin (n - 1 - ↑i))))
  have hm : Measurable (uncurry fun v E =>
      2 * ENNReal.ofReal (phi0 E (chain E (leftPart i v)) (chain E (rightPart i v)))) := by
    unfold leftPart rightPart; /-> ⊢ Measurable (uncurry fun v E => 2 * ENNReal.ofReal (phi0 E (chain E fun k => v (leftSite i k)) (chain E fun k => v (rightSite i k)))) -/ fun_prop
  rw [lintegral_eq_of_lmarginal_eq {i} (measurable_siteSum i) (hm.lintegral_prod_right (ν := volume))
    (by simp [lmarginal_singleton, lintegral_siteSum_update]),
    lintegral_lintegral_swap hm.aemeasurable]
  --> ⊢ ∫⁻ (y : ℝ), ∫⁻ (x : Fin n → ℝ), 2 * ENNReal.ofReal (phi0 y (chain y (leftPart i x)) (chain y (rightPart i x))) ∂Measure.pi fun x => gaussianReal 0 2 ∂ℙ = …
  simp only [lintegral_const_mul' _ _ (ENNReal.ofNat_ne_top (n := 2)), ofReal_dens]
  --> ⊢ OfNat.ofNat 2 * ∫⁻ (a : ℝ), ∫⁻ (a_1 : Fin n → ℝ), ENNReal.ofReal (phi0 a (chain a (leftPart i a_1)) (chain a (rightPart i a_1))) ∂… ∂ℙ = 2 * ∫⁻ (E : ℝ), ∫⁻ (r : (ℝ × ℝ) × ℝ × ℝ), ENNReal.ofReal (phi0 E r.1 r.2) ∂(law E ↑i).prod (law E (n - 1 - ↑i))
  congr with E
  --> E : ℝ
  --> ⊢ (∫⁻ (a : Fin n → ℝ), ENNReal.ofReal (phi0 E (chain E (leftPart i a)) (chain E (rightPart i a))) ∂…) = …
  exact (((measurePreserving_chain E _).prod (measurePreserving_chain E _)).comp hp).lintegral_comp
    (f := fun r => ENNReal.ofReal (phi0 E r.1 r.2)) (by fun_prop)

lemma lintegral_siteSum_ne_top : ∫⁻ v, siteSum i v ∂gaussPi (Fin n) ≠ ∞ :=
  ne_top_of_le_ne_top (ENNReal.natCast_ne_top _) (lintegral_le_const (ae_of_all _ (siteSum_le i)))

lemma averageRatio_eq (v : Fin n → ℝ) : averageRatio v = (∑ i, (siteSum i v).toReal) / (2 * n) := by
  have := (finite_of_encard_le_coe (encard_unitEigenvectors_le v)).fintype
  --> this : Fintype ↑(unitEigenvectors v)
  rw [averageRatio, ← finsum_set_coe_eq_finsum_mem, finsum_eq_sum_of_fintype, Finset.sum_comm]
  --> ⊢ (∑ y, ∑ x, ↑x y ^ 4) / (2 * ↑n) = (∑ i, (siteSum i v).toReal) / (2 * ↑n)
  congr with i
  --> i : Fin n  ⊢ ∑ x, ↑x i ^ 4 = (siteSum i v).toReal
  rw [siteSum, ENNReal.tsum_toReal_eq (by simp), tsum_fintype]
  --> ⊢ ∑ x, ↑x i ^ 4 = ∑ b, (ENNReal.ofReal (↑b i ^ 4)).toReal
  exact Finset.sum_congr rfl fun ψ _ => (ENNReal.toReal_ofReal (by positivity)).symm

end IPR.Spec

namespace IPR

open MeasureTheory Spec

theorem integrable_dens (L R : ℕ) : Integrable (dens L R) := by
  refine (lintegral_ofReal_ne_top_iff_integrable (measurable_dens L R).aestronglyMeasurable
    (ae_of_all _ (dens_nonneg L R))).1 fun h =>
      lintegral_siteSum_ne_top (n := L + R + 1) ⟨L, by omega⟩ ?_
  --> h : ∫⁻ (a : ℝ), ENNReal.ofReal (dens L R a) ∂volume = ⊤
  --> ⊢ ∫⁻ (v : Fin (L + R + 1) → ℝ), siteSum ⟨L, ⋯⟩ v ∂gaussPi (Fin (L + R + 1)) = ⊤
  simp [lintegral_siteSum, h]

theorem meanRatio_eq (n : ℕ) :
    Problem.meanRatio n = (∑ i ∈ Finset.range n, ∫ E, dens i (n - 1 - i) E) / n := by
  simp only [Problem.meanRatio, averageRatio_eq]
  --> ⊢ (∫ (v : Fin n → ℝ), (∑ i, (siteSum i v).toReal) / (2 * ↑n) ∂Measure.pi fun x => ProbabilityTheory.gaussianReal 0 2) = …
  rw [integral_div, integral_finsetSum _ fun i _ => integrable_toReal_of_lintegral_ne_top
    (measurable_siteSum i).aemeasurable (lintegral_siteSum_ne_top i), ← div_div, Finset.sum_div,
    Finset.sum_range]
  --> ⊢ (∑ i, (∫ (a : Fin n → ℝ), (siteSum i a).toReal ∂gaussPi (Fin n)) / 2) / ↑n = (∑ i, ∫ (E : ℝ), dens (↑i) (n - 1 - ↑i) E) / ↑n
  congr with i
  --> i : Fin n
  --> ⊢ (∫ (a : Fin n → ℝ), (siteSum i a).toReal ∂gaussPi (Fin n)) / 2 = ∫ (E : ℝ), dens (↑i) (n - 1 - ↑i) E
  rw [integral_toReal (measurable_siteSum i).aemeasurable
    (ae_of_all _ fun v => (siteSum_le i v).trans_lt (ENNReal.natCast_lt_top _)), lintegral_siteSum,
    integral_eq_lintegral_of_nonneg_ae (ae_of_all _ (dens_nonneg _ _)) (integrable_dens _ _).1]
  --> ⊢ (2 * ∫⁻ (E : ℝ), ENNReal.ofReal (dens (↑i) (n - 1 - ↑i) E)).toReal / 2 = (∫⁻ (a : ℝ), ENNReal.ofReal (dens (↑i) (n - 1 - ↑i) a)).toReal
  simp

end IPR

end

section -- Spec.Limit


/-! The sites near the two ends don't affect the limit. -/

namespace IPR

open MeasureTheory Spec Finset Problem Matrix Filter Topology

namespace Spec

variable {n : ℕ}

lemma hamiltonian_transpose (v : Fin n → ℝ) : (hamiltonian v)ᵀ = hamiltonian v := by
  ext j k
  --> j k : Fin n  ⊢ (hamiltonian v)ᵀ j k = hamiltonian v j k
  simp only [hamiltonian, transpose_apply, of_apply, Nat.dist_comm k]
  --> ⊢ (if k = j then v k else if (↑j).dist ↑k = 1 then 1 else 0) = if j = k then v j else if (↑j).dist ↑k = 1 then 1 else 0
  grind

lemma eigen_orthogonal {v ψ φ : Fin n → ℝ} (hψ : ψ ∈ unitEigenvectors v)
    (hφ : φ ∈ unitEigenvectors v) : ψ = φ ∨ ψ = -φ ∨ φ ⬝ᵥ ψ = 0 := by
  obtain ⟨h1, E, h⟩ := hψ
  --> h1 : ∑ i, ψ i ^ 2 = 1;  E : ℝ;  h : hamiltonian v *ᵥ ψ = E • ψ
  obtain ⟨h1', E', h'⟩ := hφ
  --> h1' : ∑ i, φ i ^ 2 = 1;  E' : ℝ;  h' : hamiltonian v *ᵥ φ = E' • φ
  have e := congrArg (φ ⬝ᵥ ·) h
  --> e : φ ⬝ᵥ hamiltonian v *ᵥ ψ = φ ⬝ᵥ E • ψ
  rw [dotProduct_mulVec, ← hamiltonian_transpose, vecMul_transpose, h'] at e
  --> e : E' • φ ⬝ᵥ ψ = φ ⬝ᵥ E • ψ
  obtain e | rfl : φ ⬝ᵥ ψ = 0 ∨ E' = E := .symm (by simpa using e)
  · simp [e]
  have hne : pad φ 1 ≠ 0 := fun h0 => by simp [eigen_eq_zero h' h0] at h1'
  have lin (c : ℝ) : pad (ψ - c • φ) 1 = pad ψ 1 - c * pad φ 1 := by
    simp [pad, ← sum_filter, mul_sum]
  obtain ⟨c, hc⟩ : ∃ c, pad ψ 1 = c * pad φ 1 := ⟨_, (div_mul_cancel₀ _ hne).symm⟩
  obtain rfl : ψ = c • φ := sub_eq_zero.1 (eigen_eq_zero (v := v) (E := E')
    (by rw [mulVec_sub, mulVec_smul, h, h']; module) (by rw [lin, hc, sub_self]))
  --> ⊢ c • φ = φ ∨ c • φ = -φ ∨ φ ⬝ᵥ c • φ = 0
  obtain rfl | rfl : c = 1 ∨ c = -1 := by simpa [mul_pow, ← mul_sum, h1'] using h1
  --> ⊢ 1 • φ = φ ∨ 1 • φ = -φ ∨ φ ⬝ᵥ 1 • φ = 0
  all_goals simp

/-- Bessel's inequality. -/
lemma siteSum_le_two (i : Fin n) (v : Fin n → ℝ) : siteSum i v ≤ 2 := by
  obtain ⟨s, hs⟩ := (Set.finite_of_encard_le_coe (encard_unitEigenvectors_le v)).exists_finset_coe
  --> s : Finset (Fin n → ℝ);  hs : ↑s = unitEigenvectors v
  have hU (ψ) (h : ψ ∈ s) : ψ ∈ unitEigenvectors v := hs ▸ h
  have h1 (φ) (hφ : φ ∈ s) : ∑ ψ ∈ s, (φ i • φ) ⬝ᵥ (ψ i • ψ) ≤ 2 * φ i ^ 2 := by
    have e : φ ⬝ᵥ φ = 1 := by simpa [sq, dotProduct] using (hU φ hφ).1
    refine (sum_le_sum (g := fun ψ => (if ψ = φ then φ i ^ 2 else 0) + if ψ = -φ then φ i ^ 2 else 0)
      fun ψ hψ => ?_).trans ?_
    --> ψ : Fin n → ℝ;  hψ : ψ ∈ s
    --> ⊢ φ i • φ ⬝ᵥ ψ i • ψ ≤ (if ψ = φ then φ i ^ 2 else 0) + if ψ = -φ then φ i ^ 2 else 0
    · obtain h | h | h := eigen_orthogonal (hU ψ hψ) (hU φ hφ) <;> simp [h, e, ← sq] <;> positivity
    --> ⊢ ∑ i_1 ∈ s, ((if i_1 = φ then φ i ^ 2 else 0) + if i_1 = -φ then φ i ^ 2 else 0) ≤ 2 * φ i ^ 2
    · rw [sum_add_distrib, sum_ite_eq', sum_ite_eq']
      --> ⊢ ((if φ ∈ s then φ i ^ 2 else 0) + if -φ ∈ s then φ i ^ 2 else 0) ≤ 2 * φ i ^ 2
      split_ifs <;> linarith [sq_nonneg (φ i)]
  have h2 : (∑ ψ ∈ s, ψ i ^ 2) ^ 2 ≤ 2 * ∑ ψ ∈ s, ψ i ^ 2 := by
    grw [mul_sum, ← sum_le_sum h1]
    --> ⊢ (∑ ψ ∈ s, ψ i ^ 2) ^ 2 ≤ ∑ i_1 ∈ s, ∑ ψ ∈ s, i_1 i • i_1 ⬝ᵥ ψ i • ψ
    simp only [← dotProduct_sum, ← sum_dotProduct]
    --> ⊢ (∑ ψ ∈ s, ψ i ^ 2) ^ 2 ≤ (∑ i_1 ∈ s, i_1 i • i_1) ⬝ᵥ ∑ i_1 ∈ s, i_1 i • i_1
    exact le_trans (by simp [sq]) (single_le_sum (fun j _ => mul_self_nonneg _) (mem_univ i))
  have h3 : ∑ ψ ∈ s, ψ i ^ 4 ≤ ∑ ψ ∈ s, ψ i ^ 2 := sum_le_sum fun ψ hψ => by
    --> ψ : Fin n → ℝ;  hψ : ψ ∈ s  ⊢ ψ i ^ 4 ≤ ψ i ^ 2
    have := (single_le_sum (fun j _ => sq_nonneg (ψ j)) (mem_univ i)).trans (hU ψ hψ).1.le
    --> this : ψ i ^ 2 ≤ 1
    nlinarith [sq_nonneg (ψ i)]
  rw [siteSum, ← hs, s.tsum_subtype' fun ψ => ENNReal.ofReal (ψ i ^ 4),
    ← ENNReal.ofReal_sum_of_nonneg fun _ _ => by positivity, ENNReal.ofReal_le_ofNat]
  --> ⊢ ∑ i_1 ∈ s, i_1 i ^ 4 ≤ 2
  nlinarith

lemma abs_sum_sites_le {N : ℕ} {ε C : ℝ} {a : ℕ → ℕ → ℝ} (hC : ∀ L R, |a L R| ≤ C)
    (h : ∀ L R, N ≤ L → N ≤ R → |a L R| ≤ ε) (n : ℕ) :
    |∑ i ∈ range n, a i (n - 1 - i)| ≤ n * ε + 2 * N * C := by
  have hε := (abs_nonneg _).trans (h N N le_rfl le_rfl)
  --> hε : 0 ≤ ε
  have hC0 := (abs_nonneg _).trans (hC 0 0)
  --> hC0 : 0 ≤ C
  let b (i : ℕ) := if i ∈ range N then C else 0
  have hb : ∑ i ∈ range n, b i ≤ N * C := by
    rw [sum_ite_mem]
    --> ⊢ ∑ i ∈ range n ∩ range N, C ≤ ↑N * C
    exact (sum_le_sum_of_subset_of_nonneg inter_subset_right fun _ _ _ => hC0).trans (by simp)
  have key (L R) : |a L R| ≤ ε + b L + b R := by
    have := hC L R
    --> this : |a L R| ≤ C
    have := h L R
    --> this : N ≤ L → N ≤ R → |a L R| ≤ ε
    simp only [b, mem_range]
    --> ⊢ |a L R| ≤ (ε + if L < N then C else 0) + if R < N then C else 0
    grind
  grw [abs_sum_le_sum_abs, sum_le_sum fun i _ => key _ _]
  --> ⊢ ∑ i ∈ range n, (ε + b i + b (n - 1 - i)) ≤ ↑n * ε + 2 * ↑N * C
  simp only [sum_add_distrib, sum_range_reflect b, sum_const, card_range, nsmul_eq_mul]
  --> ⊢ ↑n * ε + ∑ x ∈ range n, b x + ∑ x ∈ range n, b x ≤ ↑n * ε + 2 * ↑N * C
  linarith

lemma abs_limsup_sub_le {u : ℕ → ℝ} {c ε : ℝ} (h : ∀ᶠ n in atTop, |u n - c| ≤ ε) :
    |limsup u atTop - c| ≤ ε := by
  have h1 : ∀ᶠ n in atTop, u n ≤ c + ε := h.mono fun n h => by linarith [le_of_abs_le h]
  have h2 : ∀ᶠ n in atTop, c - ε ≤ u n := h.mono fun n h => by linarith [neg_le_of_abs_le h]
  have := limsup_le_of_le (isCoboundedUnder_le_of_eventually_le _ h2) h1
  have := le_limsup_of_frequently_le h2.frequently (isBoundedUnder_of_eventually_le h1)
  exact abs_le.2 ⟨by linarith, by linarith⟩

end Spec

theorem integral_dens_mem (L R : ℕ) : 0 ≤ ∫ E, dens L R E ∧ ∫ E, dens L R E ≤ 1 := by
  refine ⟨integral_nonneg (dens_nonneg L R), ?_⟩
  --> ⊢ ∫ (E : ℝ), dens L R E ≤ 1
  have h := lintegral_le_const (ae_of_all (gaussPi _) (siteSum_le_two (n := L + R + 1) ⟨L, by omega⟩))
  --> h : ∫⁻ (x : Fin (L + R + 1) → ℝ), siteSum ⟨L, ⋯⟩ x ∂gaussPi (Fin (L + R + 1)) ≤ 2
  rw [← ENNReal.ofReal_le_one, ofReal_integral_eq_lintegral_ofReal (integrable_dens L R)
    (ae_of_all _ (dens_nonneg L R)), ← ENNReal.mul_le_mul_iff_right two_ne_zero (by simp)]
  --> ⊢ 2 * ∫⁻ (x : ℝ), ENNReal.ofReal (dens L R x) ≤ 2 * 1
  simpa [lintegral_siteSum] using h

theorem value_near (N : ℕ) (c ε : ℝ) (h : ∀ L R, N ≤ L → N ≤ R → |(∫ E, dens L R E) - c| ≤ ε) :
    |value - c| ≤ ε := by
  have key := abs_sum_sites_le (C := 1 + |c|) (fun L R => by
    --> L R : ℕ  ⊢ |(∫ (E : ℝ), dens L R E) - c| ≤ 1 + |c|
    have := integral_dens_mem L R
    --> this : 0 ≤ ∫ (E : ℝ), dens L R E ∧ ∫ (E : ℝ), dens L R E ≤ 1
    grw [abs_sub, abs_of_nonneg this.1, this.2]) h
  --> key : ∀ (n : ℕ), |∑ i ∈ range n, ((∫ (E : ℝ), dens i (n - 1 - i) E) - c)| ≤ ↑n * ε + 2 * ↑N * (1 + |c|)
  refine le_of_forall_pos_le_add fun δ hδ => abs_limsup_sub_le ?_
  --> δ : ℝ;  hδ : 0 < δ  ⊢ ∀ᶠ (n : ℕ) in atTop, |meanRatio n - c| ≤ ε + δ
  filter_upwards [(tendsto_natCast_atTop_atTop.atTop_mul_const hδ).eventually_ge_atTop
    (2 * N * (1 + |c|)), eventually_gt_atTop 0] with n h1 hn
  --> n : ℕ;  h1 : 2 * ↑N * (1 + |c|) ≤ ↑n * δ;  hn : 0 < n
  have hn : (0 : ℝ) < n := by positivity
  have := key n
  --> this : |∑ i ∈ range n, ((∫ (E : ℝ), dens i (n - 1 - i) E) - c)| ≤ ↑n * ε + 2 * ↑N * (1 + |c|)
  rw [sum_sub_distrib, sum_const, card_range, nsmul_eq_mul] at this
  --> this : |(∑ x ∈ range n, ∫ (E : ℝ), dens x (n - 1 - x) E) - ↑n * c| ≤ ↑n * ε + 2 * ↑N * (1 + |c|)
  rw [meanRatio_eq, div_sub' hn.ne', abs_div, Nat.abs_cast, div_le_iff₀ hn]
  --> ⊢ |(∑ i ∈ range n, ∫ (E : ℝ), dens i (n - 1 - i) E) - ↑n * c| ≤ (ε + δ) * ↑n
  linarith

end IPR

end

section -- Law.Tail


/-! `dens` has Gaussian tails, uniformly in the lengths. -/

namespace IPR

open MeasureTheory

namespace Law

noncomputable def big (x : ℝ) : ℝ := if 1 < |x| then 1 else 0

lemma bdd_big : Bdd 1 fun p => big p.1 :=
  ⟨.ite (measurableSet_lt (by fun_prop) (by fun_prop)) (by fun_prop) (by fun_prop),
    fun p _ => by unfold big; /-> ⊢ |if 1 < |p.1| then 1 else 0| ≤ 1 -/ split_ifs <;> simp⟩

variable {E : ℝ}

lemma rho_le_big (hE : 2 ≤ E) (x y : ℝ) :
    rho (E - x - y) ≤ rho (E - 2) + 0.3 * big x + 0.3 * big y := by
  have := rho_le (E - x - y)
  --> this : rho (E - x - y) ≤ 0.2821
  have := rho_pos (E - 2)
  --> this : 0 < rho (E - 2)
  unfold big
  --> ⊢ rho (E - x - y) ≤ (rho (E - 2) + 0.3 * if 1 < |x| then 1 else 0) + 0.3 * if 1 < |y| then 1 else 0
  split_ifs with hx hy hy <;> try linarith
  --> hx : ¬1 < |x|;  hy : ¬1 < |y|  ⊢ rho (E - x - y) ≤ rho (E - 2) + 0.3 * 0 + 0.3 * 0
  simpa using rho_le_rho (abs_le_abs_of_nonneg (by linarith)
    (by linarith [le_abs_self x, le_abs_self y]))

lemma integral_le_big {C a b : ℝ} {φ : ℝ × ℝ → ℝ} (h : Bdd C φ) (n : ℕ)
    (hφ : ∀ p, 0 ≤ p.2 → φ p ≤ a + b * big p.1) :
    ∫ p, φ p ∂law E n ≤ a + b * ∫ p, big p.1 ∂law E n := by
  have hb := (bdd_big.integrable_law E n).const_mul b
  --> hb : Integrable (fun x => b * big x.1) (law E n)
  refine (integral_mono_ae (h.integrable_law E n) ((integrable_const a).add hb)
    ((ae_law_snd_nonneg E n).mono hφ)).trans ?_
  --> ⊢ ∫ (x : ℝ × ℝ), ((fun x => a) + fun x => b * big x.1) x ∂law E n ≤ a + b * ∫ (p : ℝ × ℝ), big p.1 ∂law E n
  simp [integral_add (integrable_const a) hb, integral_const_mul]

lemma P_big_le (hE : 2 ≤ E) (p : ℝ × ℝ) :
    P E (fun p => big p.1) p ≤ 2 * rho (E - 2) + 0.6 * big p.1 := by
  refine (integral_mono_of_nonneg
    (g := (Set.Icc (-1) 1).indicator fun _ => rho (E - 2) + 0.3 * big p.1)
    (ae_of_all _ fun z => mul_nonneg (rho_nonneg _) (by unfold big; /-> z : ℝ  ⊢ 0 ≤ (fun p => if 1 < |p.1| then 1 else 0) (1 / z, (1 + p.2) / z ^ 2) -/ positivity))
    (by simp [integrable_indicator_iff]) (ae_of_all _ fun z => ?_)).trans ?_
  --> z : ℝ
  --> ⊢ (fun z => rho (E - p.1 - z) * (fun p => big p.1) (1 / z, (1 + p.2) / z ^ 2)) z ≤ (Set.Icc (-1) 1).indicator (fun x => rho (E - 2) + 0.3 * big p.1) z
  · simp only [Set.indicator_apply, Set.mem_Icc, ← abs_le]
    --> ⊢ rho (E - p.1 - z) * big (1 / z) ≤ if |z| ≤ 1 then rho (E - 2) + 0.3 * big p.1 else 0
    split_ifs with h
    --> h : |z| ≤ 1  ⊢ rho (E - p.1 - z) * big (1 / z) ≤ rho (E - 2) + 0.3 * big p.1
    · refine (mul_le_of_le_one_right (rho_nonneg _) (le_of_abs_le (bdd_big.le (_, 0) le_rfl))).trans ?_
      --> ⊢ rho (E - p.1 - z) ≤ rho (E - 2) + 0.3 * big p.1
      simpa [show big z = 0 from if_neg h.not_gt] using rho_le_big hE p.1 z
    --> h : ¬|z| ≤ 1  ⊢ rho (E - p.1 - z) * big (1 / z) ≤ 0
    · simp [big, (inv_le_one_of_one_le₀ (le_of_not_ge h)).not_gt]
  --> ⊢ ∫ (a : ℝ), (Set.Icc (-1) 1).indicator (fun x => rho (E - 2) + 0.3 * big p.1) a ≤ 2 * rho (E - 2) + 0.6 * big p.1
  · rw [integral_indicator_const _ measurableSet_Icc]
    --> ⊢ volume.real (Set.Icc (-1) 1) • (rho (E - 2) + 0.3 * big p.1) ≤ 2 * rho (E - 2) + 0.6 * big p.1
    norm_num
    --> ⊢ 2 * (rho (E - 2) + 3 / 10 * big p.1) ≤ 2 * rho (E - 2) + 3 / 5 * big p.1
    linarith

lemma integral_big_le (hE : 2 ≤ E) (n : ℕ) : ∫ p, big p.1 ∂law E n ≤ 5 * rho (E - 2) := by
  induction n with
  --> ⊢ ∫ (p : ℝ × ℝ), big p.1 ∂law E 0 ≤ 5 * rho (E - 2)
  | zero => norm_num [law_zero, big, rho_nonneg]
  | succ n ih =>
    --> ih : ∫ (p : ℝ × ℝ), big p.1 ∂law E n ≤ 5 * rho (E - 2)
    --> ⊢ ∫ (p : ℝ × ℝ), big p.1 ∂law E (n + 1) ≤ 5 * rho (E - 2)
    grw [bdd_big.integral_law_succ, integral_le_big (bdd_big.P E) n fun p _ => P_big_le hE p]
    --> ⊢ 2 * rho (E - 2) + 0.6 * ∫ (p : ℝ × ℝ), big p.1 ∂law E n ≤ 5 * rho (E - 2)
    linarith

lemma dens_le_rho (hE : 2 ≤ E) (L R : ℕ) : dens L R E ≤ 4 * rho (E - 2) := by
  refine (integral_le_big (a := 2.5 * rho (E - 2)) (b := 0.3) (bdd_integral_phi0 E R) L
    fun p hp => ?_).trans (by linarith [integral_big_le hE L])
  --> p : ℝ × ℝ;  hp : 0 ≤ p.2  ⊢ ∫ (q : ℝ × ℝ), phi0 E p q ∂law E R ≤ 2.5 * rho (E - 2) + 0.3 * big p.1
  grw [integral_le_big (bdd_phi0 E hp) R fun q hq => (phi0_le_rho E hp hq).trans (rho_le_big hE _ _)]
  --> ⊢ rho (E - 2) + 0.3 * big p.1 + 0.3 * ∫ (p : ℝ × ℝ), big p.1 ∂law E R ≤ 2.5 * rho (E - 2) + 0.3 * big p.1
  linarith [integral_big_le hE R]

end Law

theorem dens_le_rho_abs (L R : ℕ) {E : ℝ} (hE : 2 ≤ |E|) : dens L R E ≤ 4 * rho (|E| - 2) := by
  refine le_trans ?_ (Law.dens_le_rho hE L R)
  --> ⊢ dens L R E ≤ dens L R |E|
  obtain h | h := abs_choice E <;> simp [h, dens_neg]

theorem dens_tail (L R : ℕ) (E : ℝ) : |dens L R E| ≤ 4 * Real.exp (-(|E| - 2) ^ 2 / 4) := by
  rw [abs_of_nonneg (dens_nonneg L R E)]
  --> ⊢ dens L R E ≤ 4 * Real.exp (-(|E| - 2) ^ 2 / 4)
  obtain h | h := le_total 2 |E|
  --> h : 2 ≤ |E|
  · grw [dens_le_rho_abs L R h, rho_eq_mul_exp, rho_le_one, one_mul]
  --> h : |E| ≤ 2
  · grw [dens_le, rho_le, ← show -1 ≤ -(|E| - 2) ^ 2 / 4 by nlinarith [abs_nonneg E]]
    --> ⊢ 0.2821 ≤ 4 * Real.exp (-1)
    linarith [Real.exp_neg_one_gt_d9]

end IPR

end

section -- Mix.Gauss


/-! The Gaussian density at a complex point, and how far a real shift moves it. -/

namespace IPR.Mix

open MeasureTheory

noncomputable section

/-- The entire extension of `rho`. -/
def crho (w : ℂ) : ℂ := rho 0 * Complex.exp (-w ^ 2 / 4)

/-- The factor by which `crho` grows off the real line. -/
def kap (w : ℂ) : ℝ := Real.exp (w.im ^ 2 / 4)

/-- The modulus of continuity at `x = 0` that one step of the chain contracts. -/
def wt (x : ℝ) : ℝ := min (0.4 * |x|) 1

/-- Two shifts of `rho`, which together dominate its derivative. -/
def wide (a : ℝ) : ℝ := rho (a - 1) + rho (a + 1)

@[fun_prop] lemma differentiable_crho : Differentiable ℂ crho := by unfold crho; fun_prop

@[fun_prop] lemma continuous_crho : Continuous crho := differentiable_crho.continuous

@[fun_prop] lemma measurable_crho : Measurable crho := continuous_crho.measurable

@[fun_prop] lemma continuous_kap : Continuous kap := by unfold kap; /-> ⊢ Continuous fun w => Real.exp (w.im ^ 2 / 4) -/ fun_prop

lemma crho_ofReal (v : ℝ) : crho v = rho v := by simp [crho, rho_eq_mul_exp v]

lemma kap_pos (w : ℂ) : 0 < kap w := Real.exp_pos _

@[simp] lemma kap_sub_ofReal (w : ℂ) (x : ℝ) : kap (w - x) = kap w := by simp [kap]

@[simp] lemma kap_ofReal (x : ℝ) : kap x = 1 := by simp [kap]

lemma sq_im_le {w : ℂ} (hw : |w.im| ≤ 0.55) : w.im ^ 2 ≤ 0.3025 := by
  nlinarith [sq_abs w.im, abs_nonneg w.im]

lemma kap_le {w : ℂ} (hw : |w.im| ≤ 0.55) : kap w ≤ 1.08 := by
  refine (Real.exp_le_exp.2 (show _ ≤ (0.076 : ℝ) by linarith [sq_im_le hw])).trans
    ((Real.exp_bound' (by norm_num) (by norm_num) (n := 3) (by norm_num)).trans ?_)
  --> ⊢ ∑ m ∈ Finset.range 3, 76e-3 ^ m / ↑m.factorial + 76e-3 ^ 3 * (↑3 + 1) / (↑(Nat.factorial 3) * ↑3) ≤ 1.08
  norm_num [Finset.sum_range_succ, Nat.factorial]

lemma wt_nonneg (x : ℝ) : 0 ≤ wt x := by unfold wt; /-> ⊢ 0 ≤ min (0.4 * |x|) 1 -/ positivity

lemma wt_le_one (x : ℝ) : wt x ≤ 1 := min_le_right _ _

lemma wt_cases (x : ℝ) : |x| ≤ 2.5 ∧ wt x = 0.4 * |x| ∨ wt x = 1 := by
  rcases le_total |x| 2.5 with h | h
  --> h : |x| ≤ 2.5
  · exact .inl ⟨h, min_eq_left (by linarith)⟩
  --> h : 2.5 ≤ |x|
  · exact .inr (min_eq_right (by linarith))

lemma wide_pos (a : ℝ) : 0 < wide a := add_pos (rho_pos _) (rho_pos _)

lemma crho_eq (w : ℂ) :
    crho w = (kap w * rho w.re : ℝ) * Complex.exp ((-(w.re * w.im / 2) : ℝ) * Complex.I) := by
  rw [crho, kap, rho_eq_mul_exp w.re]
  --> ⊢ ↑(rho 0) * Complex.exp (-w ^ 2 / 4) = ↑(Real.exp (w.im ^ 2 / 4) * (rho 0 * Real.exp (-w.re ^ 2 / 4))) * …
  push_cast
  --> ⊢ ↑(rho 0) * Complex.exp (-w ^ 2 / 4) = Complex.exp (↑w.im ^ 2 / 4) * (↑(rho 0) * Complex.exp (-↑w.re ^ 2 / 4)) * Complex.exp (-(↑w.re * ↑w.im / 2) * Complex.I)
  rw [mul_left_comm, mul_assoc, ← Complex.exp_add, ← Complex.exp_add]
  --> ⊢ ↑(rho 0) * Complex.exp (-w ^ 2 / 4) = ↑(rho 0) * Complex.exp (↑w.im ^ 2 / 4 + -↑w.re ^ 2 / 4 + -(↑w.re * ↑w.im / 2) * Complex.I)
  congr 2
  --> ⊢ -w ^ 2 / 4 = ↑w.im ^ 2 / 4 + -↑w.re ^ 2 / 4 + -(↑w.re * ↑w.im / 2) * Complex.I
  conv_lhs => rw [← Complex.re_add_im w]
  --> ⊢ -(↑w.re + ↑w.im * Complex.I) ^ 2 / 4 = ↑w.im ^ 2 / 4 + -↑w.re ^ 2 / 4 + -(↑w.re * ↑w.im / 2) * Complex.I
  linear_combination (-(w.im : ℂ) ^ 2 / 4) * Complex.I_sq

lemma norm_crho (w : ℂ) : ‖crho w‖ = kap w * rho w.re := by
  rw [crho_eq, norm_mul, Complex.norm_exp_ofReal_mul_I, mul_one,
    Complex.norm_of_nonneg (mul_pos (kap_pos w) (rho_pos _)).le]

lemma integral_crho (w : ℂ) : ∫ z : ℝ, crho (w - z) = 1 := by
  have h (w : ℂ) : ∫ z : ℝ, crho (w - z) = rho 0 * (Real.pi / -(-1 / 4) : ℂ) ^ (1 / 2 : ℂ) := by
    have := integral_cexp_quadratic (b := -1 / 4) (by norm_num) (w / 2) (-w ^ 2 / 4)
    --> this : ∫ (x : ℝ), Complex.exp (-1 / 4 * ↑x ^ 2 + w / 2 * ↑x + -w ^ 2 / 4) = (↑Real.pi / -(-1 / 4)) ^ (1 / 2) * Complex.exp (-w ^ 2 / 4 - (w / 2) ^ 2 / (4 * (-1 / 4)))
    rw [show -w ^ 2 / 4 - (w / 2) ^ 2 / (4 * (-1 / 4)) = 0 by ring, Complex.exp_zero,
      mul_one] at this
    --> this : ∫ (x : ℝ), Complex.exp (-1 / 4 * ↑x ^ 2 + w / 2 * ↑x + -w ^ 2 / 4) = (↑Real.pi / -(-1 / 4)) ^ (1 / 2)
    rw [← this, ← integral_const_mul]
    --> ⊢ ∫ (z : ℝ), crho (w - ↑z) = ∫ (a : ℝ), ↑(rho 0) * Complex.exp (-1 / 4 * ↑a ^ 2 + w / 2 * ↑a + -w ^ 2 / 4)
    unfold crho
    --> ⊢ ∫ (z : ℝ), ↑(rho 0) * Complex.exp (-(w - ↑z) ^ 2 / 4) = …
    congr! 4
    --> x✝ : ℝ  ⊢ -(w - ↑x✝) ^ 2 / 4 = -1 / 4 * ↑x✝ ^ 2 + w / 2 * ↑x✝ + -w ^ 2 / 4
    ring
  rw [h w, ← h (0 : ℝ)]
  --> ⊢ ∫ (z : ℝ), crho (↑0 - ↑z) = 1
  simp only [← Complex.ofReal_sub, crho_ofReal]
  --> ⊢ ∫ (z : ℝ), ↑(rho (0 - z)) = 1
  rw [integral_complex_ofReal, integral_rho_sub, Complex.ofReal_one]

lemma integrable_crho (w : ℂ) : Integrable fun z : ℝ => crho (w - z) :=
  .of_integral_ne_zero (by simp [integral_crho])

/-- A real shift changes the phase of `crho` by the same amount everywhere. -/
lemma norm_crho_sub_sq_le {w : ℂ} (hw : |w.im| ≤ 0.55) (x : ℝ) :
    ‖crho (w - x) - crho w‖ ^ 2 ≤ kap w ^ 2 *
      ((rho (w.re - x) - rho w.re) ^ 2 + 0.075625 * x ^ 2 * (rho (w.re - x) * rho w.re)) := by
  have h (p q a b : ℝ) : ‖p * Complex.exp (a * Complex.I) - q * Complex.exp (b * Complex.I)‖ ^ 2 =
      p ^ 2 + q ^ 2 - 2 * p * q * Real.cos (a - b) := by
    simp only [Complex.sq_norm, Complex.normSq_apply, Complex.sub_re, Complex.sub_im,
      Complex.re_ofReal_mul, Complex.im_ofReal_mul, Complex.exp_ofReal_mul_I_re,
      Complex.exp_ofReal_mul_I_im, Real.cos_sub]
    --> ⊢ (p * Real.cos a - q * Real.cos b) * (p * Real.cos a - q * Real.cos b) + (p * Real.sin a - q * Real.sin b) * (p * Real.sin a - q * Real.sin b) = p ^ 2 + q ^ 2 - 2 * p * q * (Real.cos a * Real.cos b + Real.sin a * Real.sin b)
    linear_combination p ^ 2 * Real.sin_sq_add_cos_sq a + q ^ 2 * Real.sin_sq_add_cos_sq b
  rw [crho_eq, crho_eq, h]
  --> ⊢ (kap (w - ↑x) * rho (w - ↑x).re) ^ 2 + (kap w * rho w.re) ^ 2 - 2 * (kap (w - ↑x) * rho (w - ↑x).re) * (kap w * rho w.re) * Real.cos (-((w - ↑x).re * (w - ↑x).im / 2) - -(w.re * w.im / 2)) ≤ …
  simp only [kap_sub_ofReal, Complex.sub_re, Complex.ofReal_re, Complex.sub_im, Complex.ofReal_im]
  --> ⊢ (kap w * rho (w.re - x)) ^ 2 + (kap w * rho w.re) ^ 2 - 2 * (kap w * rho (w.re - x)) * (kap w * rho w.re) * Real.cos (-((w.re - x) * (w.im - 0) / 2) - -(w.re * w.im / 2)) ≤ …
  have hc : 2 - 2 * Real.cos (-((w.re - x) * (w.im - 0) / 2) - -(w.re * w.im / 2)) ≤
      0.075625 * x ^ 2 := by
    grw [← Real.one_sub_sq_div_two_le_cos]
    --> ⊢ 2 - 2 * (1 - (-((w.re - x) * (w.im - 0) / 2) - -(w.re * w.im / 2)) ^ 2 / 2) ≤ 75625e-6 * x ^ 2
    linarith [mul_le_mul_of_nonneg_right (sq_im_le hw) (sq_nonneg x)]
  linarith [mul_le_mul_of_nonneg_right hc
    (mul_nonneg (sq_nonneg (kap w)) (mul_nonneg (rho_nonneg (w.re - x)) (rho_nonneg w.re)))]

lemma rho_eq_rho_mul (a b : ℝ) : rho b = rho a * Real.exp ((a ^ 2 - b ^ 2) / 4) := by
  rw [rho, rho, mul_assoc, ← Real.exp_add]
  --> ⊢ 1 / √(4 * Real.pi) * Real.exp (-b ^ 2 / 4) = 1 / √(4 * Real.pi) * Real.exp (-a ^ 2 / 4 + (a ^ 2 - b ^ 2) / 4)
  congr 2
  --> ⊢ -b ^ 2 / 4 = -a ^ 2 / 4 + (a ^ 2 - b ^ 2) / 4
  ring

lemma rho_mul_le_rho (a b : ℝ) : rho a * ((a ^ 2 - b ^ 2) / 4 + 1) ≤ rho b :=
  rho_eq_rho_mul a b ▸ mul_le_mul_of_nonneg_left (Real.add_one_le_exp _) (rho_nonneg a)

lemma rho_mul_le_wide (a : ℝ) : rho a * (3 / 4 + |a| / 2) ≤ wide a := by
  rcases abs_choice a with h | h <;> rw [h, wide]
  --> h : |a| = a  ⊢ rho a * (3 / 4 + a / 2) ≤ rho (a - 1) + rho (a + 1)
  · linarith [rho_mul_le_rho a (a - 1), rho_pos (a + 1)]
  --> h : |a| = -a  ⊢ rho a * (3 / 4 + -a / 2) ≤ rho (a - 1) + rho (a + 1)
  · linarith [rho_mul_le_rho a (a + 1), rho_pos (a - 1)]

lemma rho_le_wide {a b : ℝ} (h : |b - a| ≤ 1) : rho b ≤ 2 * wide a := by
  obtain ⟨h1, h2⟩ := abs_le.1 h
  --> h1 : -1 ≤ b - a;  h2 : b - a ≤ 1
  have key {c : ℝ} (hc : c ^ 2 ≤ b ^ 2 + 2) : rho b ≤ 2 * rho c := by
    nlinarith [rho_mul_le_rho b c, rho_pos b]
  rw [wide]
  --> ⊢ rho b ≤ 2 * (rho (a - 1) + rho (a + 1))
  rcases le_total 0 a with ha | ha
  --> ha : 0 ≤ a
  · linarith [@key (a - 1) (by rcases le_total a 1 with h | h <;> nlinarith), rho_pos (a + 1)]
  --> ha : a ≤ 0
  · linarith [@key (a + 1) (by rcases le_total a (-1) with h | h <;> nlinarith), rho_pos (a - 1)]

lemma norm_crho_sub_le_of_le {w : ℂ} (hw : |w.im| ≤ 0.55) {x : ℝ} (h : rho (w.re - x) ≤ rho w.re) :
    ‖crho (w - x) - crho w‖ ≤ kap w * (3 * wt x * wide w.re) := by
  have hk := kap_pos w
  --> hk : 0 < kap w
  have hp := rho_pos w.re
  --> hp : 0 < rho w.re
  have hx := wt_nonneg x
  --> hx : 0 ≤ wt x
  grw [← rho_mul_le_wide]
  --> ⊢ ‖crho (w - ↑x) - crho w‖ ≤ kap w * (3 * wt x * (rho w.re * (3 / 4 + |w.re| / 2)))
  rcases wt_cases x with ⟨hx, e⟩ | e <;> rw [e]
  --> hx : |x| ≤ 2.5;  e : wt x = 0.4 * |x|
  --> ⊢ ‖crho (w - ↑x) - crho w‖ ≤ kap w * (3 * (0.4 * |x|) * (rho w.re * (3 / 4 + |w.re| / 2)))
  · have hd := sub_nonneg.2 h
    --> hd : 0 ≤ rho w.re - rho (w.re - x)
    have h1 : ‖crho (w - x) - crho w‖ ≤
        kap w * (rho w.re - rho (w.re - x) + 0.275 * |x| * rho w.re) := by
      refine le_of_sq_le_sq ((norm_crho_sub_sq_le hw x).trans ?_) (by positivity)
      --> ⊢ kap w ^ 2 * ((rho (w.re - x) - rho w.re) ^ 2 + 75625e-6 * x ^ 2 * (rho (w.re - x) * rho w.re)) ≤ (kap w * …) ^ 2
      rw [mul_pow, ← sq_abs x]
      --> ⊢ kap w ^ 2 * ((rho (w.re - x) - rho w.re) ^ 2 + 75625e-6 * |x| ^ 2 * (rho (w.re - x) * rho w.re)) ≤ kap w ^ 2 * … ^ 2
      gcongr
      --> ⊢ (rho (w.re - x) - rho w.re) ^ 2 + … ≤ …
      have : 0 ≤ (rho w.re - rho (w.re - x)) * rho w.re * (0.55 * |x| + 0.075625 * |x| ^ 2) := by
        positivity
      linarith
    have h2 : (w.re - x) ^ 2 - w.re ^ 2 ≤ |x| * (2.5 + 2 * |w.re|) := by
      nlinarith [sq_abs x, abs_nonneg x, neg_abs_le (x * w.re), abs_mul x w.re]
    refine h1.trans (mul_le_mul_of_nonneg_left ?_ hk.le)
    --> ⊢ rho w.re - rho (w.re - x) + 0.275 * |x| * rho w.re ≤ 3 * (0.4 * |x|) * (rho w.re * (3 / 4 + |w.re| / 2))
    linarith [rho_mul_le_rho w.re (w.re - x), mul_le_mul_of_nonneg_left h2 hp.le,
      show 0 ≤ |x| * |w.re| * rho w.re by positivity]
  --> e : wt x = 1  ⊢ ‖crho (w - ↑x) - crho w‖ ≤ kap w * (3 * 1 * (rho w.re * (3 / 4 + |w.re| / 2)))
  · grw [norm_sub_le, norm_crho, norm_crho, kap_sub_ofReal, ← mul_add, Complex.sub_re,
      Complex.ofReal_re]
    --> ⊢ kap w * (rho (w.re - x) + rho w.re) ≤ kap w * (3 * 1 * (rho w.re * (3 / 4 + |w.re| / 2)))
    gcongr
    --> ⊢ rho (w.re - x) + rho w.re ≤ 3 * 1 * (rho w.re * (3 / 4 + |w.re| / 2))
    linarith [mul_nonneg hp.le (abs_nonneg w.re)]

lemma norm_crho_sub_le {w : ℂ} (hw : |w.im| ≤ 0.55) (x : ℝ) :
    ‖crho (w - x) - crho w‖ ≤ kap w * (3 * wt x * (wide (w.re - x) + wide w.re)) := by
  have hk := kap_pos w
  --> hk : 0 < kap w
  have hx := wt_nonneg x
  --> hx : 0 ≤ wt x
  rcases le_total (rho (w.re - x)) (rho w.re) with h | h
  --> h : rho (w.re - x) ≤ rho w.re
  · grw [norm_crho_sub_le_of_le hw h, ← (wide_pos (w.re - x)).le, zero_add]
  --> h : rho w.re ≤ rho (w.re - x)
  · grw [← (wide_pos w.re).le, norm_sub_rev]
    --> ⊢ ‖crho w - crho (w - ↑x)‖ ≤ kap w * (3 * wt x * (wide (w.re - x) + 0))
    simpa [wt] using norm_crho_sub_le_of_le (w := w - x) (x := -x) (by simpa) (by simpa)

lemma integral_rho_mul_rho (a b : ℝ) : ∫ z, rho (a - z) * rho (b - z) =
    rho 0 ^ 2 * Real.sqrt (Real.pi / (1 / 2)) * Real.exp (-(a - b) ^ 2 / 8) := by
  rw [← integral_gaussian, mul_right_comm, ← integral_const_mul,
    ← integral_sub_left_eq_self _ _ ((a + b) / 2)]
  --> ⊢ ∫ (x : ℝ), rho (a - ((a + b) / 2 - x)) * rho (b - ((a + b) / 2 - x)) ∂volume = ∫ (a_1 : ℝ), rho 0 ^ 2 * Real.exp (-(a - b) ^ 2 / 8) * Real.exp (-(1 / 2) * a_1 ^ 2)
  congr 1 with z
  --> z : ℝ  ⊢ rho (a - ((a + b) / 2 - z)) * rho (b - ((a + b) / 2 - z)) = … * Real.exp (-(1 / 2) * z ^ 2)
  rw [rho_eq_mul_exp, rho_eq_mul_exp (b - _), mul_mul_mul_comm, ← sq, mul_assoc, ← Real.exp_add,
    ← Real.exp_add]
  --> ⊢ rho 0 ^ 2 * Real.exp (-(a - ((a + b) / 2 - z)) ^ 2 / 4 + -(b - ((a + b) / 2 - z)) ^ 2 / 4) = rho 0 ^ 2 * Real.exp (-(a - b) ^ 2 / 8 + -(1 / 2) * z ^ 2)
  congr 2
  --> ⊢ -(a - ((a + b) / 2 - z)) ^ 2 / 4 + -(b - ((a + b) / 2 - z)) ^ 2 / 4 = -(a - b) ^ 2 / 8 + -(1 / 2) * z ^ 2
  ring

lemma integrable_rho_mul_rho (a b : ℝ) : Integrable fun z => rho (a - z) * rho (b - z) :=
  .of_integral_ne_zero (by have := rho_pos 0; rw [integral_rho_mul_rho]; /-> this : 0 < rho 0  ⊢ rho 0 ^ 2 * √(Real.pi / (1 / 2)) * Real.exp (-(a - b) ^ 2 / 8) ≠ 0 -/ positivity)

lemma two_sub_le_wt_sq (x : ℝ) :
    2 - (2 - 0.075625 * x ^ 2) * Real.exp (-x ^ 2 / 8) ≤ 2.04 * wt x ^ 2 := by
  rcases wt_cases x with ⟨hx, e⟩ | e <;> rw [e]
  --> hx : |x| ≤ 2.5;  e : wt x = 0.4 * |x|
  --> ⊢ 2 - (2 - 75625e-6 * x ^ 2) * Real.exp (-x ^ 2 / 8) ≤ 2.04 * (0.4 * |x|) ^ 2
  · have : 0 ≤ 2 - 0.075625 * x ^ 2 := by nlinarith [sq_abs x, abs_nonneg x]
    grw [← Real.add_one_le_exp, mul_pow, sq_abs]
    --> ⊢ 2 - (2 - 75625e-6 * x ^ 2) * (-x ^ 2 / 8 + 1) ≤ 2.04 * (0.4 ^ 2 * x ^ 2)
    linarith [sq_nonneg x, sq_nonneg (x ^ 2)]
  --> e : wt x = 1  ⊢ 2 - (2 - 75625e-6 * x ^ 2) * Real.exp (-x ^ 2 / 8) ≤ 2.04 * 1 ^ 2
  · have h : 0.075625 * x ^ 2 - 2 ≤ 0.04 * Real.exp (x ^ 2 / 8) := by
      grw [← Real.sum_le_exp_of_nonneg (by positivity) 5]
      --> ⊢ 75625e-6 * x ^ 2 - 2 ≤ 4e-2 * ∑ i ∈ Finset.range 5, (x ^ 2 / 8) ^ i / ↑i.factorial
      norm_num [Finset.sum_range_succ, Nat.factorial]
      --> ⊢ 121 / 1600 * x ^ 2 ≤ 1 / 25 * (1 + x ^ 2 / 8 + (x ^ 2 / 8) ^ 2 / 2 + (x ^ 2 / 8) ^ 3 / 6 + (x ^ 2 / 8) ^ 4 / 24) + 2
      nlinarith [sq_nonneg x, sq_nonneg (x ^ 2 - 24), sq_nonneg (x * (x ^ 2 - 24)),
        sq_nonneg (x ^ 2 * (x ^ 2 - 24))]
    rw [← mul_inv_le_iff₀ (Real.exp_pos _), ← Real.exp_neg, ← neg_div] at h
    --> h : (75625e-6 * x ^ 2 - 2) * Real.exp (-x ^ 2 / 8) ≤ 4e-2
    linarith

/-- The square of the difference has an integrable majorant of small mass. -/
lemma exists_norm_crho_sub_sq_le {w : ℂ} (hw : |w.im| ≤ 0.55) (x : ℝ) :
    ∃ g : ℝ → ℝ, Integrable g ∧ ∫ z, g z ≤ 0.408 * wt x ^ 2 ∧
      ∀ z : ℝ, ‖crho (w - x - z) - crho (w - z)‖ ^ 2 ≤ kap w ^ 2 * g z := by
  have i1 := integrable_rho_mul_rho (w.re - x) (w.re - x)
  --> i1 : Integrable (fun z => rho (w.re - x - z) * rho (w.re - x - z)) volume
  have i2 := integrable_rho_mul_rho w.re w.re
  --> i2 : Integrable (fun z => rho (w.re - z) * rho (w.re - z)) volume
  have i3 := (integrable_rho_mul_rho (w.re - x) w.re).const_mul (2 - 0.075625 * x ^ 2)
  --> i3 : Integrable (fun x_1 => (2 - 75625e-6 * x ^ 2) * (rho (w.re - x - x_1) * rho (w.re - x_1))) volume
  refine ⟨_, (i1.add i2).sub i3, ?_, fun z => ?_⟩
  --> ⊢ ∫ (z : ℝ), (((fun z => rho (w.re - x - z) * rho (w.re - x - z)) + fun z => rho (w.re - z) * rho (w.re - z)) - fun x_1 => (2 - 75625e-6 * x ^ 2) * (rho (w.re - x - x_1) * rho (w.re - x_1))) z ≤ 0.408 * wt x ^ 2
  · rw [integral_sub' (i1.add i2) i3, integral_add' i1 i2, integral_const_mul]
    --> ⊢ ((∫ (a : ℝ), rho (w.re - x - a) * rho (w.re - x - a)) + ∫ (a : ℝ), rho (w.re - a) * rho (w.re - a)) - (2 - 75625e-6 * x ^ 2) * ∫ (a : ℝ), rho (w.re - x - a) * rho (w.re - a) ≤ 0.408 * wt x ^ 2
    simp only [integral_rho_mul_rho]
    --> ⊢ rho 0 ^ 2 * √(Real.pi / (1 / 2)) * Real.exp (-(w.re - x - (w.re - x)) ^ 2 / 8) + rho 0 ^ 2 * √(Real.pi / (1 / 2)) * Real.exp (-(w.re - w.re) ^ 2 / 8) - (2 - 75625e-6 * x ^ 2) * (rho 0 ^ 2 * √(Real.pi / (1 / 2)) * Real.exp (-(w.re - x - w.re) ^ 2 / 8)) ≤ 0.408 * wt x ^ 2
    have hs : Real.sqrt (Real.pi / (1 / 2)) ≤ 2.51 :=
      Real.sqrt_le_iff.2 ⟨by norm_num, by linarith [Real.pi_lt_d2]⟩
    have := rho_pos 0
    --> this : 0 < rho 0
    calc _ = rho 0 ^ 2 * Real.sqrt (Real.pi / (1 / 2)) *
          (2 - (2 - 0.075625 * x ^ 2) * Real.exp (-x ^ 2 / 8)) := by simp; /-> ⊢ rho 0 ^ 2 * (√Real.pi * √2) + rho 0 ^ 2 * (√Real.pi * √2) - (2 - 75625e-6 * x ^ 2) * (rho 0 ^ 2 * (√Real.pi * √2) * Real.exp (-x ^ 2 / 8)) = rho 0 ^ 2 * (√Real.pi * √2) * … -/ ring
      _ ≤ 0.2821 ^ 2 * 2.51 * (2.04 * wt x ^ 2) := by grw [two_sub_le_wt_sq, hs, rho_le]
      _ ≤ _ := by linarith [sq_nonneg (wt x)]
  --> z : ℝ
  --> ⊢ … ≤ kap w ^ 2 * (((fun z => rho (w.re - x - z) * rho (w.re - x - z)) + fun z => rho (w.re - z) * rho (w.re - z)) - fun x_1 => (2 - 75625e-6 * x ^ 2) * (rho (w.re - x - x_1) * rho (w.re - x_1))) z
  · grw [sub_right_comm, norm_crho_sub_sq_le (by simpa)]
    --> ⊢ kap (w - ↑z) ^ 2 * ((rho ((w - ↑z).re - x) - rho (w - ↑z).re) ^ 2 + 75625e-6 * x ^ 2 * (rho ((w - ↑z).re - x) * rho (w - ↑z).re)) ≤ …
    simp only [kap_sub_ofReal, Complex.sub_re, Complex.ofReal_re, Pi.sub_apply, Pi.add_apply,
      sub_right_comm _ z]
    --> ⊢ kap w ^ 2 * ((rho (w.re - x - z) - rho (w.re - z)) ^ 2 + 75625e-6 * x ^ 2 * (rho (w.re - x - z) * rho (w.re - z))) ≤ kap w ^ 2 * (… + rho (w.re - z) * rho (w.re - z) - (2 - 75625e-6 * x ^ 2) * (rho (w.re - x - z) * rho (w.re - z)))
    exact le_of_eq (by ring)

lemma integral_wt_inv_sq : ∫ z, wt (1 / z) ^ 2 = 1.6 := by
  have h0 : (0 : ℝ) < 0.4 := by norm_num
  have e1 : Set.EqOn (fun _ => 1) (fun z => wt (1 / z) ^ 2) (Set.Ioc 0 0.4) := fun z ⟨h, h'⟩ => by
    --> z : ℝ;  x✝ : z ∈ Set.Ioc 0 0.4;  h : 0 < z;  h' : z ≤ 0.4
    --> ⊢ (fun x => 1) z = (fun z => wt (1 / z) ^ 2) z
    beta_reduce
    --> ⊢ 1 = wt (1 / z) ^ 2
    rw [wt, abs_of_pos (by positivity), min_eq_right (by rwa [mul_one_div, one_le_div h]), one_pow]
  --> e1 : Set.EqOn (fun x => 1) (fun z => wt (1 / z) ^ 2) (Set.Ioc 0 0.4)
  have e2 : Set.EqOn (fun z : ℝ => 0.16 * z ^ (-2 : ℝ)) (fun z => wt (1 / z) ^ 2) (Set.Ioi 0.4) := by
    intro z (h' : _ < z)
    --> z : ℝ;  h' : 0.4 < z  ⊢ (fun z => 0.16 * z ^ (-2)) z = (fun z => wt (1 / z) ^ 2) z
    have h := h0.trans h'
    --> h : 0 < z
    beta_reduce
    --> ⊢ 0.16 * z ^ (-2) = wt (1 / z) ^ 2
    rw [wt, abs_of_pos (by positivity), min_eq_left (by rw [mul_one_div, div_le_one h]; /-> ⊢ 0.4 ≤ z -/ exact h'.le),
      Real.rpow_neg h.le, Real.rpow_two]
    --> ⊢ 0.16 * (z ^ 2)⁻¹ = (0.4 * (1 / z)) ^ 2
    ring
  have h := integral_comp_abs (f := fun z => wt (1 / z) ^ 2)
  --> h : ∫ (x : ℝ), wt (1 / |x|) ^ 2 = 2 * ∫ (x : ℝ) in Set.Ioi 0, wt (1 / x) ^ 2
  rw [← Set.Ioc_union_Ioi_eq_Ioi h0.le, setIntegral_union Set.Ioc_disjoint_Ioi_same measurableSet_Ioi
      ((integrableOn_const (by simp)).congr_fun e1 measurableSet_Ioc)
      (.congr_fun ((integrableOn_Ioi_rpow_of_lt (by norm_num) h0).const_mul _) e2 measurableSet_Ioi),
    ← setIntegral_congr_fun measurableSet_Ioc e1, ← setIntegral_congr_fun measurableSet_Ioi e2,
    integral_const_mul, integral_Ioi_rpow_of_lt (by norm_num) h0] at h
  --> h : ∫ (x : ℝ), wt (1 / |x|) ^ 2 = 2 * (∫ (x : ℝ) in Set.Ioc 0 0.4, 1 ∂volume + 0.16 * (-0.4 ^ (-2 + 1) / (-2 + 1)))
  refine Eq.trans (by simp [wt]) (h.trans ?_)
  --> ⊢ 2 * (∫ (x : ℝ) in Set.Ioc 0 0.4, 1 ∂volume + 0.16 * (-0.4 ^ (-2 + 1) / (-2 + 1))) = 1.6
  norm_num

lemma integrable_wt_inv_sq : Integrable fun z => wt (1 / z) ^ 2 :=
  .of_integral_ne_zero (by rw [integral_wt_inv_sq]; /-> ⊢ 1.6 ≠ 0 -/ norm_num)

end

end IPR.Mix

end

section -- Mix.Conv


/-! Convolution with the complex Gaussian contracts the modulus `wt`, up to a small average error. -/

namespace IPR.Mix

open MeasureTheory

noncomputable section

def gconv (w : ℂ) (f : ℝ → ℂ) : ℂ := ∫ z : ℝ, crho (w - z) * f z

/-- `f z` is within `A * wt (1 / z) + h z` of `c`, and every Gaussian average of `h` is at most `ε`. -/
structure Near (f : ℝ → ℂ) (c : ℂ) (A ε : ℝ) (h : ℝ → ℝ) : Prop where
  top : MemLp f ⊤
  err_top : MemLp h ⊤
  nonneg : 0 ≤ A
  err_nonneg : ∀ z, 0 ≤ h z
  avg : ∀ m, ∫ z, rho (m - z) * h z ≤ ε
  le : ∀ z, ‖f z - c‖ ≤ A * wt (1 / z) + h z

variable {f g : ℝ → ℂ} {c w : ℂ} {A ε : ℝ} {h : ℝ → ℝ}

lemma norm_crho_shift (w : ℂ) (z : ℝ) : ‖crho (w - z)‖ = kap w * rho (w.re - z) := by
  simp [norm_crho]

lemma integrable_crho_mul (hf : MemLp f ⊤) (w : ℂ) : Integrable fun z : ℝ => crho (w - z) * f z :=
  (integrable_crho w).mul_of_top_left hf

lemma gconv_const (w c : ℂ) : gconv w (fun _ => c) = c := by
  rw [gconv, integral_mul_const, integral_crho, one_mul]

lemma gconv_sub (hf : MemLp f ⊤) (hg : MemLp g ⊤) (w : ℂ) :
    gconv w f - gconv w g = gconv w fun z => f z - g z := by
  simp only [gconv, mul_sub, integral_sub (integrable_crho_mul hf w) (integrable_crho_mul hg w)]

lemma gconv_sub_const (hf : MemLp f ⊤) (w c : ℂ) : gconv w f - c = gconv w fun z => f z - c := by
  rw [← gconv_sub hf (memLp_top_const c), gconv_const]

lemma norm_gconv_le (w : ℂ) (f : ℝ → ℂ) : ‖gconv w f‖ ≤ kap w * ∫ z, rho (w.re - z) * ‖f z‖ := by
  refine (norm_integral_le_integral_norm _).trans_eq ?_
  --> ⊢ ∫ (a : ℝ), ‖crho (w - ↑a) * f a‖ = kap w * ∫ (z : ℝ), rho (w.re - z) * ‖f z‖
  simp only [norm_mul, norm_crho_shift, mul_assoc, integral_const_mul]

lemma norm_gconv_le_of_le (hf : ∀ z, ‖f z‖ ≤ h z) (hh : MemLp h ⊤) (w : ℂ) :
    ‖gconv w f‖ ≤ kap w * ∫ z, rho (w.re - z) * h z := by
  refine (norm_gconv_le w f).trans (mul_le_mul_of_nonneg_left ?_ (kap_pos w).le)
  --> ⊢ ∫ (z : ℝ), rho (w.re - z) * ‖f z‖ ≤ ∫ (z : ℝ), rho (w.re - z) * h z
  exact integral_mono_of_nonneg (ae_of_all _ fun z => mul_nonneg (rho_nonneg _) (norm_nonneg _))
    ((integrable_rho_sub _).mul_of_top_left hh)
    (ae_of_all _ fun z => mul_le_mul_of_nonneg_left (hf z) (rho_nonneg _))

lemma norm_gconv_le_const (hf : ∀ z, ‖f z‖ ≤ A) (w : ℂ) : ‖gconv w f‖ ≤ kap w * A := by
  simpa [integral_mul_const] using norm_gconv_le_of_le hf (memLp_top_const A) w

lemma Near.integrable (H : Near f c A ε h) (m : ℝ) : Integrable fun z => rho (m - z) * h z :=
  (integrable_rho_sub m).mul_of_top_left H.err_top

lemma Near.avg_wide (H : Near f c A ε h) (m : ℝ) :
    Integrable (fun z => wide (m - z) * h z) ∧ ∫ z, wide (m - z) * h z ≤ 2 * ε := by
  simp only [wide, add_mul, sub_right_comm m _ 1, sub_add_eq_add_sub]
  --> ⊢ Integrable (fun z => rho (m - 1 - z) * h z + rho (m + 1 - z) * h z) volume ∧ ∫ (z : ℝ), rho (m - 1 - z) * h z + rho (m + 1 - z) * h z ≤ 2 * ε
  refine ⟨(H.integrable _).add (H.integrable _), ?_⟩
  --> ⊢ ∫ (z : ℝ), rho (m - 1 - z) * h z + rho (m + 1 - z) * h z ≤ 2 * ε
  grw [integral_add (H.integrable _) (H.integrable _), H.avg, H.avg, two_mul]

lemma Near.norm_gconv_sub_le (H : Near f c A ε h) (w : ℂ) : ‖gconv w f - c‖ ≤ kap w * (A + ε) := by
  have := kap_pos w
  --> this : 0 < kap w
  have := H.nonneg
  --> this : 0 ≤ A
  grw [gconv_sub_const H.top, norm_gconv_le_of_le (h := fun z => A + h z)
    (fun z => by grw [H.le, wt_le_one, mul_one]) ((memLp_top_const A).add H.err_top)]
  --> ⊢ kap w * ∫ (z : ℝ), rho (w.re - z) * (A + h z) ≤ kap w * (A + ε)
  simp only [mul_add (rho _)]
  --> ⊢ kap w * ∫ (z : ℝ), rho (w.re - z) * A + rho (w.re - z) * h z ≤ kap w * (A + ε)
  grw [integral_add ((integrable_rho_sub _).mul_const A) (H.integrable _), H.avg,
    integral_mul_const, integral_rho_sub, one_mul]

lemma Near.norm_gconv_shift_le (H : Near f c A ε h) (hw : |w.im| ≤ 0.55) (x : ℝ) :
    ‖gconv (w - x) f - gconv w f‖ ≤ kap w * ((0.81 * A + 12 * ε) * wt x) := by
  rcases eq_or_ne x 0 with rfl | hx
  --> ⊢ ‖gconv (w - ↑0) f - gconv w f‖ ≤ kap w * ((0.81 * A + 12 * ε) * wt 0)
  · simp [wt]
  --> hx : x ≠ 0
  have hx : 0 < wt x := by unfold wt; /-> ⊢ 0 < min (0.4 * |x|) 1 -/ positivity
  have hk := kap_pos w
  --> hk : 0 < kap w
  have hA := H.nonneg
  --> hA : 0 ≤ A
  have hf : MemLp (fun z => f z - c) ⊤ := H.top.sub (memLp_top_const c)
  obtain ⟨g, ig, hg, hΔ⟩ := exists_norm_crho_sub_sq_le hw x
  --> g : ℝ → ℝ;  ig : Integrable g volume;  hg : ∫ (z : ℝ), g z ≤ 0.408 * wt x ^ 2
  --> hΔ : ∀ (z : ℝ), ‖crho (w - ↑x - ↑z) - crho (w - ↑z)‖ ^ 2 ≤ kap w ^ 2 * g z
  obtain ⟨i1, h1⟩ := H.avg_wide (w.re - x)
  --> i1 : Integrable (fun z => wide (w.re - x - z) * h z) volume
  --> h1 : ∫ (z : ℝ), wide (w.re - x - z) * h z ≤ 2 * ε
  obtain ⟨i2, h2⟩ := H.avg_wide w.re
  --> i2 : Integrable (fun z => wide (w.re - z) * h z) volume
  --> h2 : ∫ (z : ℝ), wide (w.re - z) * h z ≤ 2 * ε
  have i3 := ig.div_const (wt x)
  --> i3 : Integrable (fun x_1 => g x_1 / wt x) volume
  have i4 := integrable_wt_inv_sq.const_mul (wt x / 4)
  --> i4 : Integrable (fun x_1 => wt x / 4 * wt (1 / x_1) ^ 2) volume
  have i5 := (i3.add i4).const_mul A
  --> i5 : Integrable (fun x_1 => A * ((fun x_2 => g x_2 / wt x) + fun x_2 => wt x / 4 * wt (1 / x_2) ^ 2) x_1) volume
  have i6 := (i1.add i2).const_mul (3 * wt x)
  --> i6 : Integrable (fun x_1 => 3 * wt x * ((fun z => wide (w.re - x - z) * h z) + fun z => wide (w.re - z) * h z) x_1) volume
  rw [← sub_sub_sub_cancel_right _ _ c, gconv_sub_const H.top, gconv_sub_const H.top, gconv, gconv,
    ← integral_sub (integrable_crho_mul hf _) (integrable_crho_mul hf _)]
  --> ⊢ ‖∫ (a : ℝ), crho (w - ↑x - ↑a) * (f a - c) - crho (w - ↑a) * (f a - c)‖ ≤ kap w * ((0.81 * A + 12 * ε) * wt x)
  refine (norm_integral_le_of_norm_le ((i5.add i6).const_mul (kap w))
    (ae_of_all _ fun z => ?_)).trans ?_
  --> z : ℝ
  --> ⊢ ‖crho (w - ↑x - ↑z) * (f z - c) - crho (w - ↑z) * (f z - c)‖ ≤ kap w * ((fun x_1 => A * ((fun x_2 => g x_2 / wt x) + fun x_2 => wt x / 4 * wt (1 / x_2) ^ 2) x_1) + fun x_1 => 3 * wt x * ((fun z => wide (w.re - x - z) * h z) + fun z => wide (w.re - z) * h z) x_1) z
  · have b1 := hΔ z
    --> b1 : ‖crho (w - ↑x - ↑z) - crho (w - ↑z)‖ ^ 2 ≤ kap w ^ 2 * g z
    have b2 := norm_crho_sub_le (w := w - z) (by simpa) x
    --> b2 : ‖crho (w - ↑z - ↑x) - crho (w - ↑z)‖ ≤ kap (w - ↑z) * (3 * wt x * (wide ((w - ↑z).re - x) + wide (w - ↑z).re))
    rw [sub_right_comm, kap_sub_ofReal, Complex.sub_re, Complex.ofReal_re, sub_right_comm _ z] at b2
    --> b2 : ‖crho (w - ↑x - ↑z) - crho (w - ↑z)‖ ≤ kap w * (3 * wt x * (wide (w.re - x - z) + wide (w.re - z)))
    grw [← sub_mul, norm_mul, H.le]
    --> ⊢ ‖crho (w - ↑x - ↑z) - crho (w - ↑z)‖ * (A * wt (1 / z) + h z) ≤ …
    generalize ‖crho (w - x - z) - crho (w - z)‖ = D at b1 b2
    --> D : ℝ;  b1 : D ^ 2 ≤ kap w ^ 2 * g z
    --> b2 : D ≤ kap w * (3 * wt x * (wide (w.re - x - z) + wide (w.re - z)))
    --> ⊢ D * (A * wt (1 / z) + h z) ≤ …
    have b3 : D * wt (1 / z) ≤ kap w * (g z / wt x + wt x / 4 * wt (1 / z) ^ 2) := by
      field_simp
      --> ⊢ D * wt (1 / z) * wt x * 4 ≤ kap w * (g z * 4 + wt (1 / z) ^ 2 * wt x ^ 2)
      refine le_of_mul_le_mul_left ?_ hk
      --> ⊢ kap w * (D * wt (1 / z) * wt x * 4) ≤ kap w * (kap w * (g z * 4 + wt (1 / z) ^ 2 * wt x ^ 2))
      linarith [sq_nonneg (2 * D - kap w * wt x * wt (1 / z))]
    simp only [Pi.add_apply]
    --> ⊢ D * (A * wt (1 / z) + h z) ≤ kap w * (A * (g z / wt x + wt x / 4 * wt (1 / z) ^ 2) + 3 * wt x * (wide (w.re - x - z) * h z + wide (w.re - z) * h z))
    linarith [mul_le_mul_of_nonneg_left b3 hA, mul_le_mul_of_nonneg_left b2 (H.err_nonneg z)]
  --> ⊢ ∫ (x_1 : ℝ), kap w * ((fun x_2 => A * ((fun x_3 => g x_3 / wt x) + fun x_3 => wt x / 4 * wt (1 / x_3) ^ 2) x_2) + fun x_2 => 3 * wt x * ((fun z => wide (w.re - x - z) * h z) + fun z => wide (w.re - z) * h z) x_2) x_1 ∂volume ≤ …
  · simp only [integral_const_mul, integral_add' i5 i6, integral_add' i3 i4, integral_add' i1 i2,
      integral_div, integral_wt_inv_sq]
    --> ⊢ kap w * (A * ((∫ (a : ℝ), g a ∂volume) / wt x + wt x / 4 * 1.6) + 3 * wt x * ((∫ (z : ℝ), wide (w.re - x - z) * h z) + ∫ (z : ℝ), wide (w.re - z) * h z)) ≤ …
    gcongr
    --> ⊢ … + … ≤ (0.81 * A + 12 * ε) * wt x
    grw [h1, h2, hg]
    --> ⊢ A * (0.408 * wt x ^ 2 / wt x + wt x / 4 * 1.6) + 3 * wt x * (2 * ε + 2 * ε) ≤ (0.81 * A + 12 * ε) * wt x
    field_simp
    --> ⊢ A * (0.408 * 4 + 1.6) + 4 * 3 * 2 * ε * (1 + 1) ≤ 4 * (A * 0.81 + ε * 12)
    linarith

end

end IPR.Mix

end

section -- Mix.Contract



/-! At a complex energy near the real line, the chain forgets its start at rate `0.92 * kap E`. -/

namespace IPR.Mix

open MeasureTheory
open scoped ENNReal

noncomputable section

/-- The transition operator `P` at a complex energy. -/
def PC (E : ℂ) (φ : ℝ × ℝ → ℂ) (p : ℝ × ℝ) : ℂ :=
  gconv (E - p.1) fun z => φ (1 / z, (1 + p.2) / z ^ 2)

/-- The complex version of `Bdd`. -/
structure CBdd (C : ℝ) (φ : ℝ × ℝ → ℂ) : Prop where
  measurable : Measurable φ
  le : ∀ p, 0 ≤ p.2 → ‖φ p‖ ≤ C

variable {φ ψ : ℝ × ℝ → ℂ} {E : ℂ} {C D M : ℝ}

lemma measurable_PC {α : Type*} [MeasurableSpace α] {φ : α → ℝ × ℝ → ℂ} {p : α → ℝ × ℝ}
    (hφ : Measurable (Function.uncurry φ)) (hp : Measurable p) (E : ℂ) :
    Measurable fun a => PC E (φ a) (p a) :=
  (StronglyMeasurable.integral_prod_right (Measurable.stronglyMeasurable (by fun_prop))).measurable

lemma iterate_PC_ofReal (E : ℝ) (φ : ℝ × ℝ → ℝ) (k : ℕ) :
    (PC E)^[k] (fun p => φ p) = fun p => ((P E)^[k] φ p : ℂ) := by
  induction k with
  --> ⊢ ((PC ↑E)^[0] fun p => ↑(φ p)) = fun p => ↑((P E)^[0] φ p)
  | zero => rfl
  | succ k ih =>
    --> ih : ((PC ↑E)^[k] fun p => ↑(φ p)) = fun p => ↑((P E)^[k] φ p)
    --> ⊢ ((PC ↑E)^[k + 1] fun p => ↑(φ p)) = fun p => ↑((P E)^[k + 1] φ p)
    ext p
    --> p : ℝ × ℝ  ⊢ (PC ↑E)^[k + 1] (fun p => ↑(φ p)) p = ↑((P E)^[k + 1] φ p)
    rw [Function.iterate_succ_apply', Function.iterate_succ_apply', ih, P,
      ← integral_complex_ofReal]
    --> ⊢ PC (↑E) (fun p => ↑((P E)^[k] φ p)) p = ∫ (x : ℝ), ↑(rho (E - p.1 - x) * (P E)^[k] φ (1 / x, (1 + p.2) / x ^ 2))
    simp [PC, gconv, ← crho_ofReal]

lemma iterate_congr (h : ∀ p, 0 ≤ p.2 → φ p = ψ p) (E : ℂ) (k : ℕ) {p : ℝ × ℝ} (hp : 0 ≤ p.2) :
    (PC E)^[k] φ p = (PC E)^[k] ψ p := by
  induction k generalizing p with
  --> ⊢ (PC E)^[0] φ p = (PC E)^[0] ψ p
  | zero => exact h p hp
  | succ k ih =>
    --> ih : ∀ {p : ℝ × ℝ}, 0 ≤ p.2 → (PC E)^[k] φ p = (PC E)^[k] ψ p
    --> ⊢ (PC E)^[k + 1] φ p = (PC E)^[k + 1] ψ p
    simp only [Function.iterate_succ_apply', PC]
    --> ⊢ (gconv (E - ↑p.1) fun z => (PC E)^[k] φ (1 / z, (1 + p.2) / z ^ 2)) = gconv (E - ↑p.1) fun z => (PC E)^[k] ψ (1 / z, (1 + p.2) / z ^ 2)
    exact congrArg _ (funext fun z => ih (by positivity))

lemma CBdd.of_tame (h : Tame M φ) : CBdd M φ := ⟨h.meas.measurable, fun p => h.bound p.1 p.2⟩

lemma CBdd.nonneg (h : CBdd C φ) : 0 ≤ C := (norm_nonneg _).trans (h.le 0 le_rfl)

lemma CBdd.memLp (h : CBdd C φ) {s : ℝ} (hs : 0 ≤ s) : MemLp (fun z => φ (1 / z, s / z ^ 2)) ⊤ :=
  memLp_top_of_bound (h.measurable.comp (by fun_prop)).aestronglyMeasurable C
    (ae_of_all _ fun _ => h.le _ (by positivity))

lemma CBdd.iterate (h : CBdd C φ) (E : ℂ) (k : ℕ) : CBdd (kap E ^ k * C) ((PC E)^[k] φ) := by
  induction k with
  --> ⊢ CBdd (kap E ^ 0 * C) ((PC E)^[0] φ)
  | zero => simpa
  | succ k ih =>
    --> ih : CBdd (kap E ^ k * C) ((PC E)^[k] φ)  ⊢ CBdd (kap E ^ (k + 1) * C) ((PC E)^[k + 1] φ)
    rw [Function.iterate_succ_apply', pow_succ', mul_assoc]
    --> ⊢ CBdd (kap E * (kap E ^ k * C)) (PC E ((PC E)^[k] φ))
    refine ⟨measurable_PC (φ := fun _ => _) (ih.measurable.comp measurable_snd) measurable_id E,
      fun p hp => ?_⟩
    --> p : ℝ × ℝ;  hp : 0 ≤ p.2  ⊢ ‖PC E ((PC E)^[k] φ) p‖ ≤ kap E * (kap E ^ k * C)
    grw [PC, norm_gconv_le_const fun _ => ih.le _ (by positivity), kap_sub_ofReal]

lemma CBdd.iterate_sub (h : CBdd C φ) (h' : CBdd D ψ) (E : ℂ) (k : ℕ) {p : ℝ × ℝ} (hp : 0 ≤ p.2) :
    (PC E)^[k] φ p - (PC E)^[k] ψ p = (PC E)^[k] (fun q => φ q - ψ q) p := by
  induction k generalizing p with
  --> ⊢ (PC E)^[0] φ p - (PC E)^[0] ψ p = (PC E)^[0] (fun q => φ q - ψ q) p
  | zero => rfl
  | succ k ih =>
    --> ih : ∀ {p : ℝ × ℝ}, 0 ≤ p.2 → (PC E)^[k] φ p - (PC E)^[k] ψ p = (PC E)^[k] (fun q => φ q - ψ q) p
    --> ⊢ (PC E)^[k + 1] φ p - (PC E)^[k + 1] ψ p = (PC E)^[k + 1] (fun q => φ q - ψ q) p
    have hs : 0 ≤ 1 + p.2 := by positivity
    simp only [Function.iterate_succ_apply', PC]
    --> ⊢ ((gconv (E - ↑p.1) fun z => (PC E)^[k] φ (1 / z, (1 + p.2) / z ^ 2)) - gconv (E - ↑p.1) fun z => (PC E)^[k] ψ (1 / z, (1 + p.2) / z ^ 2)) = gconv (E - ↑p.1) fun z => (PC E)^[k] (fun q => φ q - ψ q) (1 / z, (1 + p.2) / z ^ 2)
    rw [gconv_sub ((h.iterate E k).memLp hs) ((h'.iterate E k).memLp hs)]
    --> ⊢ (gconv (E - ↑p.1) fun z => … - …) = …
    exact congrArg _ (funext fun z => ih (by positivity))

/-- The weight that `Decay` bounds. -/
def sens (E : ℝ) (k : ℕ) : ℝ → ℝ≥0∞ :=
  (KU E)^[k] fun y => ENNReal.ofReal (1 / Real.sqrt (1 + y ^ 2))

lemma le_of_le_sens (hD : Decay) {a c E x : ℝ} {k : ℕ} (hc : 0 ≤ c)
    (h : ENNReal.ofReal a ≤ ENNReal.ofReal c * sens E (k + 1) x) : a ≤ c * 0.92 ^ k := by
  grw [sens, hD E x k, ← ENNReal.ofReal_mul hc] at h
  --> h : ENNReal.ofReal a ≤ ENNReal.ofReal (c * 0.92 ^ k)
  exact (ENNReal.ofReal_le_ofReal_iff (by positivity)).1 h

lemma avg_le_sens {f : ℝ → ℂ} {c t E : ℝ} {k : ℕ}
    (h : ∀ z, ENNReal.ofReal ‖f z‖ ≤ ENNReal.ofReal (c * Real.sqrt (t / z ^ 2)) * sens E k (1 / z))
    (x : ℝ) : ENNReal.ofReal (∫ z, rho (E - x - z) * ‖f z‖) ≤
      ENNReal.ofReal (c * Real.sqrt t) * sens E (k + 1) x := by
  grw [Real.ofReal_le_enorm (∫ _, _), enorm_integral_le_lintegral_enorm]
  --> ⊢ ∫⁻ (a : ℝ), ‖rho (E - x - a) * ‖f a‖‖ₑ ≤ ENNReal.ofReal (c * √t) * sens E (k + 1) x
  rw [sens, Function.iterate_succ_apply', ← sens, KU,
    ← lintegral_const_mul' _ _ ENNReal.ofReal_ne_top]
  --> ⊢ … ≤ ∫⁻ (a : ℝ), ENNReal.ofReal (c * √t) * (ENNReal.ofReal (rho (E - x - a) / |a|) * sens E k (1 / a))
  refine lintegral_mono fun z => ?_
  --> z : ℝ
  --> ⊢ ‖rho (E - x - z) * ‖f z‖‖ₑ ≤ ENNReal.ofReal (c * √t) * (ENNReal.ofReal (rho (E - x - z) / |z|) * sens E k (1 / z))
  have hr := rho_nonneg (E - x - z)
  --> hr : 0 ≤ rho (E - x - z)
  rw [Real.enorm_of_nonneg (by positivity), ENNReal.ofReal_mul hr]
  --> ⊢ ENNReal.ofReal (rho (E - x - z)) * ENNReal.ofReal ‖f z‖ ≤ …
  grw [h z]
  --> ⊢ ENNReal.ofReal (rho (E - x - z)) * (ENNReal.ofReal (c * √(t / z ^ 2)) * sens E k (1 / z)) ≤ …
  rw [← mul_assoc, ← mul_assoc, ← ENNReal.ofReal_mul hr, ← ENNReal.ofReal_mul' (by positivity),
    Real.sqrt_div' _ (sq_nonneg z), Real.sqrt_sq_eq_abs]
  --> ⊢ ENNReal.ofReal (rho (E - x - z) * (c * (√t / |z|))) * sens E k (1 / z) ≤ ENNReal.ofReal (c * √t * (rho (E - x - z) / |z|)) * sens E k (1 / z)
  exact le_of_eq (by congr 2; /-> ⊢ rho (E - x - z) * (c * (√t / |z|)) = c * √t * (rho (E - x - z) / |z|) -/ ring)

/-- The effect of adding `t` to `S`. -/
lemma diff_le_sens (h : Tame M φ) (E : ℂ) (k : ℕ) {x S t : ℝ} (hS : 0 ≤ S) (ht : 0 ≤ t)
    (hx : k = 0 → x ^ 2 ≤ S) :
    ENNReal.ofReal ‖(PC E)^[k] φ (x, S + t) - (PC E)^[k] φ (x, S)‖ ≤
      ENNReal.ofReal (kap E ^ k * M / 2 * Real.sqrt t) * sens E.re k x := by
  have hb := CBdd.of_tame h
  --> hb : CBdd M φ
  have hM := hb.nonneg
  --> hM : 0 ≤ M
  have hk := (kap_pos E).le
  --> hk : 0 ≤ kap E
  induction k generalizing x S t with
  | zero =>
    --> hx : 0 = 0 → x ^ 2 ≤ S
    --> ⊢ ENNReal.ofReal ‖(PC E)^[0] φ (x, S + t) - (PC E)^[0] φ (x, S)‖ ≤ ENNReal.ofReal (kap E ^ 0 * M / 2 * √t) * sens E.re 0 x
    simp only [sens, Function.iterate_zero_apply]
    --> ⊢ ENNReal.ofReal ‖φ (x, S + t) - φ (x, S)‖ ≤ … * ENNReal.ofReal (1 / √(1 + x ^ 2))
    rw [← ENNReal.ofReal_mul (by positivity)]
    --> ⊢ ENNReal.ofReal ‖φ (x, S + t) - φ (x, S)‖ ≤ ENNReal.ofReal (kap E ^ 0 * M / 2 * √t * (1 / √(1 + x ^ 2)))
    refine ENNReal.ofReal_le_ofReal ((h.diff x S _ hS (by linarith)).trans ?_)
    --> ⊢ M * ((S + t - S) / (1 + (S + t))) ≤ kap E ^ 0 * M / 2 * √t * (1 / √(1 + x ^ 2))
    have e : 2 * Real.sqrt t * Real.sqrt (1 + x ^ 2) ≤ 1 + (S + t) := by
      grw [two_mul_le_add_sq, Real.sq_sqrt ht, Real.sq_sqrt (by positivity)]
      --> ⊢ t + (1 + x ^ 2) ≤ 1 + (S + t)
      linarith [hx rfl]
    have : (S + t - S) / (1 + (S + t)) ≤ Real.sqrt t / (2 * Real.sqrt (1 + x ^ 2)) := by
      rw [div_le_div_iff₀ (by positivity) (by positivity)]
      --> ⊢ (S + t - S) * (2 * √(1 + x ^ 2)) ≤ √t * (1 + (S + t))
      grw [← e]
      --> ⊢ (S + t - S) * (2 * √(1 + x ^ 2)) ≤ √t * (2 * √t * √(1 + x ^ 2))
      linear_combination -2 * Real.sqrt (1 + x ^ 2) * Real.sq_sqrt ht
    grw [this]
    --> ⊢ M * (√t / (2 * √(1 + x ^ 2))) ≤ kap E ^ 0 * M / 2 * √t * (1 / √(1 + x ^ 2))
    exact le_of_eq (by ring)
  | succ k ih =>
    --> ih : ∀ {x S t : ℝ}, 0 ≤ S → 0 ≤ t → (k = 0 → x ^ 2 ≤ S) → ENNReal.ofReal ‖(PC E)^[k] φ (x, S + t) - (PC E)^[k] φ (x, S)‖ ≤ ENNReal.ofReal (kap E ^ k * M / 2 * √t) * sens E.re k x
    --> hx : k + 1 = 0 → x ^ 2 ≤ S
    --> ⊢ ENNReal.ofReal ‖(PC E)^[k + 1] φ (x, S + t) - (PC E)^[k + 1] φ (x, S)‖ ≤ ENNReal.ofReal (kap E ^ (k + 1) * M / 2 * √t) * sens E.re (k + 1) x
    rw [Function.iterate_succ_apply', PC, PC,
      gconv_sub ((hb.iterate E k).memLp (by positivity)) ((hb.iterate E k).memLp (by positivity))]
    --> ⊢ ENNReal.ofReal ‖gconv (E - ↑(x, S + t).1) fun z => (PC E)^[k] φ (1 / z, (1 + (x, S + t).2) / z ^ 2) - (PC E)^[k] φ (1 / z, (1 + (x, S).2) / z ^ 2)‖ ≤ …
    grw [norm_gconv_le]
    --> ⊢ ENNReal.ofReal (kap (E - ↑(x, S + t).1) * ∫ (z : ℝ), rho ((E - ↑(x, S + t).1).re - z) * ‖…‖) ≤ …
    simp only [kap_sub_ofReal, Complex.sub_re, Complex.ofReal_re, ← add_assoc, add_div _ t]
    --> ⊢ ENNReal.ofReal (kap E * ∫ (z : ℝ), rho (E.re - x - z) * ‖(PC E)^[k] φ (1 / z, (1 + S) / z ^ 2 + t / z ^ 2) - (PC E)^[k] φ (1 / z, (1 + S) / z ^ 2)‖) ≤ …
    grw [ENNReal.ofReal_mul hk, avg_le_sens fun z => ih (by positivity) (by positivity)
      fun _ => by rw [div_pow]; gcongr; /-> z : ℝ;  x✝ : k = 0  ⊢ 1 ^ 2 ≤ 1 + S -/ linarith]
    --> ⊢ ENNReal.ofReal (kap E) * (ENNReal.ofReal (kap E ^ k * M / 2 * √t) * sens E.re (k + 1) x) ≤ …
    rw [← mul_assoc, ← ENNReal.ofReal_mul hk]
    --> ⊢ ENNReal.ofReal (kap E * (kap E ^ k * M / 2 * √t)) * sens E.re (k + 1) x ≤ …
    exact le_of_eq (by congr 2; /-> ⊢ kap E * (kap E ^ k * M / 2 * √t) = kap E ^ (k + 1) * M / 2 * √t -/ ring)

lemma norm_sub_snd_le (hD : Decay) (h : Tame M φ) (E : ℂ) (k : ℕ) (x : ℝ) {S : ℝ} (hS : 0 ≤ S) :
    ‖(PC E)^[k + 1] φ (x, S) - (PC E)^[k + 1] φ (x, 0)‖ ≤
      kap E ^ (k + 1) * M / 2 * Real.sqrt S * 0.92 ^ k := by
  have hM := (CBdd.of_tame h).nonneg
  --> hM : 0 ≤ M
  have hk := kap_pos E
  --> hk : 0 < kap E
  simpa only [zero_add] using
    le_of_le_sens hD (by positivity) (diff_le_sens h E (k + 1) (x := x) le_rfl hS (by simp))

lemma near_of_norm_sub_fst_le (hD : Decay) (h : Tame M φ) {k : ℕ} {A : ℝ} (hA : 0 ≤ A)
    (hu : ∀ x, ‖(PC E)^[k + 1] φ (x, 0) - (PC E)^[k + 1] φ (0, 0)‖ ≤ A * wt x) :
    ∃ e, Near (fun z => (PC E)^[k + 1] φ (1 / z, 1 / z ^ 2)) ((PC E)^[k + 1] φ (0, 0)) A
      (M * (0.92 * kap E) ^ (k + 1) / 2) e := by
  have hM := (CBdd.of_tame h).nonneg
  --> hM : 0 ≤ M
  have hk := kap_pos E
  --> hk : 0 < kap E
  have hb := (CBdd.of_tame h).iterate E (k + 1)
  --> hb : CBdd (kap E ^ (k + 1) * M) ((PC E)^[k + 1] φ)
  refine ⟨_, hb.memLp zero_le_one, ((hb.memLp zero_le_one).sub (hb.memLp le_rfl)).norm, hA,
    fun _ => norm_nonneg _, fun m => ?_, fun z => ?_⟩ <;> simp only [Pi.sub_apply, zero_div]
  --> m : ℝ
  --> ⊢ ∫ (z : ℝ), rho (m - z) * ‖(PC E)^[k + 1] φ (1 / z, 1 / z ^ 2) - (PC E)^[k + 1] φ (1 / z, 0)‖ ≤ M * (0.92 * kap E) ^ (k + 1) / 2
  · have := le_of_le_sens hD (by positivity) <| avg_le_sens (t := 1)
      (fun z => diff_le_sens h E (k + 1) le_rfl (by positivity) (by simp)) (E.re - m)
    --> this : ∫ (z : ℝ), rho (E.re - (E.re - m) - z) * ‖(PC E)^[k + 1] φ (1 / z, 0 + 1 / z ^ 2) - (PC E)^[k + 1] φ (1 / z, 0)‖ ≤ kap E ^ (k + 1) * M / 2 * √1 * 0.92 ^ (k + 1)
    simp only [zero_add, sub_sub_cancel, Real.sqrt_one] at this
    --> this : ∫ (z : ℝ), rho (m - z) * ‖(PC E)^[k + 1] φ (1 / z, 1 / z ^ 2) - (PC E)^[k + 1] φ (1 / z, 0)‖ ≤ kap E ^ (k + 1) * M / 2 * 1 * 0.92 ^ (k + 1)
    exact this.trans_eq (by rw [mul_pow]; /-> ⊢ kap E ^ (k + 1) * M / 2 * 1 * 0.92 ^ (k + 1) = M * (0.92 ^ (k + 1) * kap E ^ (k + 1)) / 2 -/ ring)
  --> z : ℝ
  --> ⊢ ‖(PC E)^[k + 1] φ (1 / z, 1 / z ^ 2) - (PC E)^[k + 1] φ (0, 0)‖ ≤ A * wt (1 / z) + ‖(PC E)^[k + 1] φ (1 / z, 1 / z ^ 2) - (PC E)^[k + 1] φ (1 / z, 0)‖
  · grw [← hu, add_comm ‖_‖, ← norm_sub_le_norm_sub_add_norm_sub]

lemma iterate_succ_zero (E : ℂ) (φ : ℝ × ℝ → ℂ) (k : ℕ) (x : ℝ) :
    (PC E)^[k + 1] φ (x, 0) = gconv (E - x) fun z => (PC E)^[k] φ (1 / z, 1 / z ^ 2) := by
  rw [Function.iterate_succ_apply', PC, add_zero]

lemma norm_sub_fst_le (hD : Decay) (h : Tame M φ) (hE : |E.im| ≤ 0.55) (k : ℕ) (x : ℝ) :
    ‖(PC E)^[k + 1] φ (x, 0) - (PC E)^[k + 1] φ (0, 0)‖ ≤
      55 * M * (0.92 * kap E) ^ (k + 1) * wt x := by
  have hb := CBdd.of_tame h
  --> hb : CBdd M φ
  have hM := hb.nonneg
  --> hM : 0 ≤ M
  have hk := kap_pos E
  --> hk : 0 < kap E
  induction k generalizing x with
    (have hx := wt_nonneg x
     rw [iterate_succ_zero, iterate_succ_zero, Complex.ofReal_zero, sub_zero])
  | zero =>
    --> hx : 0 ≤ wt x
    --> ⊢ ‖(gconv (E - ↑x) fun z => (PC E)^[0] φ (1 / z, 1 / z ^ 2)) - gconv E fun z => (PC E)^[0] φ (1 / z, 1 / z ^ 2)‖ ≤ 55 * M * (0.92 * kap E) ^ (0 + 1) * wt x
    have H : Near _ 0 0 M fun _ => M := ⟨hb.memLp zero_le_one, memLp_top_const M, le_rfl,
      fun _ => hM, by simp [integral_mul_const], fun z => by simpa using hb.le _ (by positivity)⟩
    --> H : Near (fun z => φ (1 / z, 1 / z ^ 2)) 0 0 M fun x => M
    refine (H.norm_gconv_shift_le hE x).trans ?_
    --> ⊢ kap E * ((0.81 * 0 + 12 * M) * wt x) ≤ 55 * M * (0.92 * kap E) ^ (0 + 1) * wt x
    rw [zero_add, pow_one]
    --> ⊢ kap E * ((0.81 * 0 + 12 * M) * wt x) ≤ 55 * M * (0.92 * kap E) * wt x
    linarith [show 0 ≤ kap E * M * wt x by positivity]
  | succ k ih =>
    --> ih : ∀ (x : ℝ), ‖(PC E)^[k + 1] φ (x, 0) - (PC E)^[k + 1] φ (0, 0)‖ ≤ 55 * M * (0.92 * kap E) ^ (k + 1) * wt x
    --> hx : 0 ≤ wt x
    --> ⊢ ‖(gconv (E - ↑x) fun z => (PC E)^[k + 1] φ (1 / z, 1 / z ^ 2)) - gconv E fun z => (PC E)^[k + 1] φ (1 / z, 1 / z ^ 2)‖ ≤ 55 * M * (0.92 * kap E) ^ (k + 1 + 1) * wt x
    obtain ⟨_, H⟩ := near_of_norm_sub_fst_le hD h (by positivity) ih
    --> w✝ : ℝ → ℝ
    --> H : Near (fun z => (PC E)^[k + 1] φ (1 / z, 1 / z ^ 2)) ((PC E)^[k + 1] φ (0, 0)) (55 * M * (0.92 * kap E) ^ (k + 1)) (M * (0.92 * kap E) ^ (k + 1) / 2) w✝
    grw [H.norm_gconv_shift_le hE x, pow_succ _ (k + 1)]
    --> ⊢ kap E * ((0.81 * (55 * M * (0.92 * kap E) ^ (k + 1)) + 12 * (M * (0.92 * kap E) ^ (k + 1) / 2)) * wt x) ≤ 55 * M * ((0.92 * kap E) ^ (k + 1) * (0.92 * kap E)) * wt x
    linarith [show 0 ≤ kap E * M * (0.92 * kap E) ^ (k + 1) * wt x by positivity]

lemma norm_succ_sub_le (hD : Decay) (h : Tame M φ) (hE : |E.im| ≤ 0.55) (k : ℕ) :
    ‖(PC E)^[k + 1 + 1] φ (0, 0) - (PC E)^[k + 1] φ (0, 0)‖ ≤
      60 * M * (0.92 * kap E) ^ (k + 1) := by
  have hM := (CBdd.of_tame h).nonneg
  --> hM : 0 ≤ M
  have hk := kap_pos E
  --> hk : 0 < kap E
  obtain ⟨_, H⟩ := near_of_norm_sub_fst_le hD h (by positivity) (norm_sub_fst_le hD h hE k)
  --> w✝ : ℝ → ℝ
  --> H : Near (fun z => (PC E)^[k + 1] φ (1 / z, 1 / z ^ 2)) ((PC E)^[k + 1] φ (0, 0)) (55 * M * (0.92 * kap E) ^ (k + 1)) (M * (0.92 * kap E) ^ (k + 1) / 2) w✝
  grw [iterate_succ_zero, H.norm_gconv_sub_le, kap_sub_ofReal]
  --> ⊢ kap E * (55 * M * (0.92 * kap E) ^ (k + 1) + M * (0.92 * kap E) ^ (k + 1) / 2) ≤ 60 * M * (0.92 * kap E) ^ (k + 1)
  have : 0 ≤ M * (0.92 * kap E) ^ (k + 1) := by positivity
  linarith [mul_le_mul_of_nonneg_left (kap_le hE) this]

lemma norm_iterate_sub_le (hD : Decay) (h : Tame M φ) (hE : |E.im| ≤ 0.55) {k l : ℕ} (hl : k ≤ l) :
    (1 - 0.92 * kap E) * ‖(PC E)^[l + 1] φ (0, 0) - (PC E)^[k + 1] φ (0, 0)‖ ≤
      60 * M * (0.92 * kap E) ^ (k + 1) := by
  have hM := (CBdd.of_tame h).nonneg
  --> hM : 0 ≤ M
  have hk := kap_pos E
  --> hk : 0 < kap E
  have h1 : 0 ≤ 1 - 0.92 * kap E := by linarith [kap_le hE]
  refine le_trans ?_ (sub_le_self _ (by positivity : 0 ≤ 60 * M * (0.92 * kap E) ^ (l + 1)))
  --> ⊢ … ≤ 60 * M * (0.92 * kap E) ^ (k + 1) - 60 * M * (0.92 * kap E) ^ (l + 1)
  induction l, hl using Nat.le_induction with
  --> ⊢ (1 - 0.92 * kap E) * ‖(PC E)^[k + 1] φ (0, 0) - (PC E)^[k + 1] φ (0, 0)‖ ≤ 60 * M * (0.92 * kap E) ^ (k + 1) - 60 * M * (0.92 * kap E) ^ (k + 1)
  | base => simp
  | succ l _ ih =>
    --> ih : (1 - 0.92 * kap E) * ‖(PC E)^[l + 1] φ (0, 0) - (PC E)^[k + 1] φ (0, 0)‖ ≤ 60 * M * (0.92 * kap E) ^ (k + 1) - 60 * M * (0.92 * kap E) ^ (l + 1)
    --> ⊢ (1 - 0.92 * kap E) * ‖(PC E)^[l + 1 + 1] φ (0, 0) - (PC E)^[k + 1] φ (0, 0)‖ ≤ 60 * M * (0.92 * kap E) ^ (k + 1) - 60 * M * (0.92 * kap E) ^ (l + 1 + 1)
    grw [norm_sub_le_norm_sub_add_norm_sub _ ((PC E)^[l + 1] φ (0, 0)), mul_add, ih,
      norm_succ_sub_le hD h hE, pow_succ _ (l + 1)]
    --> ⊢ (1 - 0.92 * kap E) * (60 * M * (0.92 * kap E) ^ (l + 1)) + (60 * M * (0.92 * kap E) ^ (k + 1) - 60 * M * (0.92 * kap E) ^ (l + 1)) ≤ 60 * M * (0.92 * kap E) ^ (k + 1) - 60 * M * ((0.92 * kap E) ^ (l + 1) * (0.92 * kap E))
    linarith

lemma norm_iterate_le (hD : Decay) (h : Tame M φ) (hE : |E.im| ≤ 0.55) (k : ℕ) :
    ‖(PC E)^[k] φ (0, 0)‖ ≤ 10000 * M := by
  have hb := CBdd.of_tame h
  --> hb : CBdd M φ
  have hM := hb.nonneg
  --> hM : 0 ≤ M
  rcases k with _ | k
  --> ⊢ ‖(PC E)^[0] φ (0, 0)‖ ≤ 10000 * M
  · exact (hb.le (0, 0) le_rfl).trans (by linarith)
  --> ⊢ ‖(PC E)^[k + 1] φ (0, 0)‖ ≤ 10000 * M
  have h1 := (hb.iterate E 1).le (0, 0) le_rfl
  --> h1 : ‖(PC E)^[1] φ (0, 0)‖ ≤ kap E ^ 1 * M
  have h2 := norm_iterate_sub_le hD h hE k.zero_le
  --> h2 : (1 - 0.92 * kap E) * ‖(PC E)^[k + 1] φ (0, 0) - (PC E)^[0 + 1] φ (0, 0)‖ ≤ 60 * M * (0.92 * kap E) ^ (0 + 1)
  simp only [zero_add, pow_one] at h1 h2
  --> h1 : ‖(PC E)^[1] φ (0, 0)‖ ≤ kap E * M
  --> h2 : (1 - 0.92 * kap E) * ‖(PC E)^[k + 1] φ (0, 0) - (PC E)^[1] φ (0, 0)‖ ≤ 60 * M * (0.92 * kap E)
  have h3 := mul_le_mul_of_nonneg_left (kap_le hE)
    (norm_nonneg ((PC E)^[k + 1] φ (0, 0) - (PC E)^[1] φ (0, 0)))
  --> h3 : ‖(PC E)^[k + 1] φ (0, 0) - (PC E)^[1] φ (0, 0)‖ * kap E ≤ ‖(PC E)^[k + 1] φ (0, 0) - (PC E)^[1] φ (0, 0)‖ * 1.08
  linarith [norm_sub_norm_le ((PC E)^[k + 1] φ (0, 0)) ((PC E)^[1] φ (0, 0)),
    mul_le_mul_of_nonneg_left (kap_le hE) hM]

end

end IPR.Mix

theorem IPR.mixing (hD : Decay) {φ : ℝ × ℝ → ℝ} {M : ℝ} (hφ : Tame M φ) (E x S : ℝ) (hS : 0 ≤ S)
    {k l : ℕ} (hk : 750 ≤ k) (hl : 750 ≤ l) :
    |(P E)^[k] φ (x, S) - (P E)^[l] φ (0, 0)| ≤ M * 1e-23 * (1 + Real.sqrt S) := by
  have h : Tame M fun p => (φ p : ℂ) := ⟨Complex.continuous_ofReal.comp_stronglyMeasurable hφ.meas,
    by exact_mod_cast hφ.bound, by exact_mod_cast hφ.diff⟩
  have hM := (Mix.CBdd.of_tame h).nonneg
  --> hM : 0 ≤ M
  have hE : |(E : ℂ).im| ≤ 0.55 := by norm_num
  obtain ⟨n, hn, hk, hl⟩ : ∃ n, (0.92 : ℝ) ^ n ≤ 1e-27 ∧ n < k ∧ n < l := by
    refine ⟨107 * 7, ?_, hk, hl⟩
    --> ⊢ 0.92 ^ (107 * 7) ≤ 1e-27
    grw [pow_mul, show (0.92 : ℝ) ^ 107 ≤ 1.34e-4 by norm_num]
    --> ⊢ 134e-6 ^ 7 ≤ 1e-27
    norm_num
  obtain ⟨k, rfl⟩ : ∃ j, k = j + 1 := ⟨k - 1, by omega⟩
  --> ⊢ |(P E)^[k + 1] φ (x, S) - (P E)^[l] φ (0, 0)| ≤ M * 1e-23 * (1 + √S)
  obtain ⟨l, rfl⟩ : ∃ j, l = j + 1 := ⟨l - 1, by omega⟩
  --> ⊢ |(P E)^[k + 1] φ (x, S) - (P E)^[l + 1] φ (0, 0)| ≤ M * 1e-23 * (1 + √S)
  have hp (j : ℕ) (hj : n ≤ j) : (0.92 : ℝ) ^ j ≤ 1e-27 :=
    (pow_le_pow_of_le_one (by norm_num) (by norm_num) hj).trans hn
  have h1 := Mix.norm_sub_snd_le hD h E k x hS
  --> h1 : ‖(Mix.PC ↑E)^[k + 1] (fun p => ↑(φ p)) (x, S) - (Mix.PC ↑E)^[k + 1] (fun p => ↑(φ p)) (x, 0)‖ ≤ Mix.kap ↑E ^ (k + 1) * M / 2 * √S * 0.92 ^ k
  have h2 := Mix.norm_sub_fst_le hD h hE k x
  --> h2 : ‖(Mix.PC ↑E)^[k + 1] (fun p => ↑(φ p)) (x, 0) - (Mix.PC ↑E)^[k + 1] (fun p => ↑(φ p)) (0, 0)‖ ≤ 55 * M * (0.92 * Mix.kap ↑E) ^ (k + 1) * Mix.wt x
  have h3 := Mix.norm_iterate_sub_le hD h hE (Nat.le_of_lt_succ hk)
  --> h3 : (1 - 0.92 * Mix.kap ↑E) * ‖(Mix.PC ↑E)^[k + 1] (fun p => ↑(φ p)) (0, 0) - (Mix.PC ↑E)^[n + 1] (fun p => ↑(φ p)) (0, 0)‖ ≤ 60 * M * (0.92 * Mix.kap ↑E) ^ (n + 1)
  have h4 := Mix.norm_iterate_sub_le hD h hE (Nat.le_of_lt_succ hl)
  --> h4 : (1 - 0.92 * Mix.kap ↑E) * ‖(Mix.PC ↑E)^[l + 1] (fun p => ↑(φ p)) (0, 0) - (Mix.PC ↑E)^[n + 1] (fun p => ↑(φ p)) (0, 0)‖ ≤ 60 * M * (0.92 * Mix.kap ↑E) ^ (n + 1)
  simp only [Mix.iterate_PC_ofReal, ← Complex.ofReal_sub, Complex.norm_real, Real.norm_eq_abs,
    Mix.kap_ofReal, one_pow, mul_one, one_mul] at h1 h2 h3 h4
  --> h1 : |(P E)^[k + 1] φ (x, S) - (P E)^[k + 1] φ (x, 0)| ≤ M / 2 * √S * 0.92 ^ k
  --> h2 : |(P E)^[k + 1] φ (x, 0) - (P E)^[k + 1] φ (0, 0)| ≤ 55 * M * 0.92 ^ (k + 1) * Mix.wt x
  --> h3 : (1 - 0.92) * |(P E)^[k + 1] φ (0, 0) - (P E)^[n + 1] φ (0, 0)| ≤ 60 * M * 0.92 ^ (n + 1)
  --> h4 : (1 - 0.92) * |(P E)^[l + 1] φ (0, 0) - (P E)^[n + 1] φ (0, 0)| ≤ 60 * M * 0.92 ^ (n + 1)
  grw [Mix.wt_le_one] at h2
  --> h2 : |(P E)^[k + 1] φ (x, 0) - (P E)^[k + 1] φ (0, 0)| ≤ 55 * M * 0.92 ^ (k + 1) * 1
  grw [hp _ (by omega)] at h1 h2 h3 h4
  --> h1 : |(P E)^[k + 1] φ (x, S) - (P E)^[k + 1] φ (x, 0)| ≤ M / 2 * √S * 1e-27
  --> h2 : |(P E)^[k + 1] φ (x, 0) - (P E)^[k + 1] φ (0, 0)| ≤ 55 * M * 1e-27 * 1
  --> h3 : (1 - 0.92) * |(P E)^[k + 1] φ (0, 0) - (P E)^[n + 1] φ (0, 0)| ≤ 60 * M * 1e-27
  --> h4 : (1 - 0.92) * |(P E)^[l + 1] φ (0, 0) - (P E)^[n + 1] φ (0, 0)| ≤ 60 * M * 1e-27
  grw [abs_sub_le _ ((P E)^[n + 1] φ (0, 0)), abs_sub_le _ ((P E)^[k + 1] φ (0, 0)),
    abs_sub_le _ ((P E)^[k + 1] φ (x, 0)), abs_sub_comm _ ((P E)^[l + 1] φ (0, 0))]
  --> ⊢ |(P E)^[k + 1] φ (x, S) - (P E)^[k + 1] φ (x, 0)| + |(P E)^[k + 1] φ (x, 0) - (P E)^[k + 1] φ (0, 0)| + |(P E)^[k + 1] φ (0, 0) - (P E)^[n + 1] φ (0, 0)| + |(P E)^[l + 1] φ (0, 0) - (P E)^[n + 1] φ (0, 0)| ≤ M * 1e-23 * (1 + √S)
  linarith [mul_nonneg hM (Real.sqrt_nonneg S)]

end

section -- Mix.Strip



/-! `dens L R` extends to an entire function that is bounded on a strip, uniformly in `L` and `R`. -/

namespace IPR.Mix

open MeasureTheory Filter Topology

noncomputable section

/-- `phi0` at a complex energy. -/
def cphi (E : ℂ) (p q : ℝ × ℝ) : ℂ := crho (E - p.1 - q.1) * (1 / (1 + p.2 + q.2) : ℝ)

/-- The average of `cphi` over the right half-line. -/
def halfDens (R : ℕ) (E : ℂ) (p : ℝ × ℝ) : ℂ := (PC E)^[R] (cphi E p) (0, 0)

lemma differentiable_gconv {f : ℂ → ℝ → ℂ} {C : ℂ → ℝ} (hC : Continuous C)
    (hm : ∀ E, AEStronglyMeasurable (f E)) (hb : ∀ E z, ‖f E z‖ ≤ C E)
    (hd : ∀ z, Differentiable ℂ (f · z)) (x : ℝ) :
    Differentiable ℂ fun E => gconv (E - x) (f E) := by
  intro E₀
  --> E₀ : ℂ  ⊢ DifferentiableAt ℂ (fun E => gconv (E - ↑x) (f E)) E₀
  have h1 := ((continuous_kap.mul hC).tendsto E₀).eventually_le_const (lt_add_one _)
  --> h1 : ∀ᶠ (a : ℂ) in 𝓝 E₀, (kap * C) a ≤ (kap * C) E₀ + 1
  have h2 := (Complex.continuous_re.tendsto E₀).eventually (eventually_abs_sub_lt _ one_pos)
  --> h2 : ∀ᶠ (x : ℂ) in 𝓝 E₀, |x.re - E₀.re| < 1
  refine differentiableAt_integral_of_locally_dominated (h1.and h2)
    (g := fun z => (kap * C + 1) E₀ * (2 * wide (E₀.re - x - z)))
    (fun E => (integrable_crho _).1.mul (hm E)) (.const_mul (.const_mul ?_ _) _)
    (ae_of_all _ fun z E ⟨h1, h2⟩ => ⟨.mul (by fun_prop) (hd z E), ?_⟩)
  --> ⊢ Integrable (fun z => wide (E₀.re - x - z)) volume
  · exact ((integrable_rho.comp_sub_right 1).add (integrable_rho.comp_add_right 1)).comp_sub_left _
  --> z : ℝ;  E : ℂ;  x✝ : E ∈ {x | (fun x => (kap * C) x ≤ (kap * C) E₀ + 1 ∧ |x.re - E₀.re| < 1) x}
  --> h1 : (kap * C) E ≤ (kap * C) E₀ + 1;  h2 : |E.re - E₀.re| < 1
  --> ⊢ ‖crho (E - ↑x - ↑z) * f E z‖ ≤ (kap * C + 1) E₀ * (2 * wide (E₀.re - x - z))
  · have h3 := (mul_le_mul_of_nonneg_left (hb E z) (kap_pos E).le).trans h1
    --> h3 : kap E * ‖f E z‖ ≤ (kap * C) E₀ + 1
    rw [norm_mul, norm_crho_shift, kap_sub_ofReal, mul_right_comm]
    --> ⊢ kap E * ‖f E z‖ * rho ((E - ↑x).re - z) ≤ (kap * C + 1) E₀ * (2 * wide (E₀.re - x - z))
    exact mul_le_mul h3 (rho_le_wide (by simpa using h2.le)) (rho_nonneg _)
      ((mul_nonneg (kap_pos E).le (norm_nonneg _)).trans h3)

lemma differentiable_iterate {Φ : ℂ → ℝ × ℝ → ℂ} {C : ℂ → ℝ} (hb : ∀ E, CBdd (C E) (Φ E))
    (hC : Continuous C) (hd : ∀ p, 0 ≤ p.2 → Differentiable ℂ (Φ · p)) (k : ℕ) {p : ℝ × ℝ}
    (hp : 0 ≤ p.2) : Differentiable ℂ fun E => (PC E)^[k] (Φ E) p := by
  induction k generalizing p with
  --> ⊢ Differentiable ℂ fun E => (PC E)^[0] (Φ E) p
  | zero => exact hd p hp
  | succ k ih =>
    --> ih : ∀ {p : ℝ × ℝ}, 0 ≤ p.2 → Differentiable ℂ fun E => (PC E)^[k] (Φ E) p
    --> ⊢ Differentiable ℂ fun E => (PC E)^[k + 1] (Φ E) p
    simp only [Function.iterate_succ_apply', PC]
    --> ⊢ Differentiable ℂ fun E => gconv (E - ↑p.1) fun z => (PC E)^[k] (Φ E) (1 / z, (1 + p.2) / z ^ 2)
    exact differentiable_gconv (C := fun E => kap E ^ k * C E) (by fun_prop)
      (fun E => (((hb E).iterate E k).memLp (by positivity)).1)
      (fun E z => ((hb E).iterate E k).le _ (by positivity)) (fun z => ih (by positivity)) _

lemma cbdd_cphi (E : ℂ) {p : ℝ × ℝ} (hp : 0 ≤ p.2) : CBdd (kap E) (cphi E p) := by
  refine ⟨by unfold cphi; fun_prop, fun q hq => ?_⟩
  --> q : ℝ × ℝ;  hq : 0 ≤ q.2  ⊢ ‖cphi E p q‖ ≤ kap E
  have := kap_pos E
  --> this : 0 < kap E
  rw [cphi, norm_mul, norm_crho, Complex.norm_of_nonneg (by positivity), kap_sub_ofReal,
    kap_sub_ofReal]
  --> ⊢ kap E * rho (E - ↑p.1 - ↑q.1).re * (1 / (1 + p.2 + q.2)) ≤ kap E
  grw [rho_le_one, ← hp, ← hq]
  --> ⊢ kap E * 1 * (1 / (1 + 0 + 0)) ≤ kap E
  simp

lemma cbdd_halfDens (R : ℕ) (E : ℂ) : CBdd (kap E ^ R * kap E) (halfDens R E) := by
  have : Measurable (Function.uncurry fun p => (PC E)^[R] (cphi E p)) := by
    induction R with
    --> ⊢ Measurable (Function.uncurry fun p => (PC E)^[0] (cphi E p))
    | zero => simp only [Function.iterate_zero_apply]; unfold cphi; /-> ⊢ Measurable (Function.uncurry fun p q => crho (E - ↑p.1 - ↑q.1) * ↑(1 / (1 + p.2 + q.2))) -/ fun_prop
    | succ R ih =>
      --> ih : Measurable (Function.uncurry fun p => (PC E)^[R] (cphi E p))
      --> ⊢ Measurable (Function.uncurry fun p => (PC E)^[R + 1] (cphi E p))
      simp only [Function.iterate_succ_apply']
      --> ⊢ Measurable (Function.uncurry fun p => PC E ((PC E)^[R] (cphi E p)))
      exact measurable_PC (φ := fun r : _ × _ => (PC E)^[R] (cphi E r.1))
        (ih.comp (measurable_fst.prodMap measurable_id)) measurable_snd E
  exact ⟨this.of_uncurry_right, fun p hp => ((cbdd_cphi E hp).iterate E R).le _ le_rfl⟩

variable {φ ψ : ℝ × ℝ → ℂ} {E : ℂ} {A B S T : ℝ}

lemma tame_mul (hφ : Tame A φ) (hψ : Tame B ψ) : Tame (2 * (A * B)) fun q => φ q * ψ q := by
  have hA := (CBdd.of_tame hφ).nonneg
  --> hA : 0 ≤ A
  have hB := (CBdd.of_tame hψ).nonneg
  --> hB : 0 ≤ B
  refine ⟨hφ.meas.mul hψ.meas, fun x S hS => ?_, fun x S T hS hT => ?_⟩
  --> x S : ℝ;  hS : 0 ≤ S  ⊢ ‖φ (x, S) * ψ (x, S)‖ ≤ 2 * (A * B)
  · grw [norm_mul, hφ.bound x S hS, hψ.bound x S hS]
    --> ⊢ A * B ≤ 2 * (A * B)
    linarith [mul_nonneg hA hB]
  --> x S T : ℝ;  hS : 0 ≤ S;  hT : S ≤ T
  --> ⊢ ‖φ (x, T) * ψ (x, T) - φ (x, S) * ψ (x, S)‖ ≤ 2 * (A * B) * ((T - S) / (1 + T))
  · grw [norm_sub_le_norm_sub_add_norm_sub _ (φ (x, T) * ψ (x, S)), ← mul_sub, ← sub_mul, norm_mul,
      norm_mul, hφ.bound x T (hS.trans hT), hψ.bound x S hS, hφ.diff x S T hS hT,
      hψ.diff x S T hS hT]
    --> ⊢ A * (B * ((T - S) / (1 + T))) + A * ((T - S) / (1 + T)) * B ≤ 2 * (A * B) * ((T - S) / (1 + T))
    linarith

lemma tame_fst {c : ℝ → ℂ} (hm : Measurable c) (h : ∀ x, ‖c x‖ ≤ A) : Tame A fun q => c q.1 := by
  refine ⟨hm.stronglyMeasurable.comp_measurable measurable_fst, fun x _ _ => h x,
    fun x S T hS hT => ?_⟩
  --> x S T : ℝ;  hS : 0 ≤ S;  hT : S ≤ T  ⊢ ‖c (x, T).1 - c (x, S).1‖ ≤ A * ((T - S) / (1 + T))
  simpa using mul_nonneg ((norm_nonneg _).trans (h 0))
    (div_nonneg (sub_nonneg.2 hT) (by linarith : 0 ≤ 1 + T))

lemma tame_snd {s : ℝ} (hs : 0 ≤ s) : Tame (1 / (1 + s)) fun q => ((1 / (1 + s + q.2) : ℝ) : ℂ) := by
  refine ⟨Measurable.stronglyMeasurable (by fun_prop), fun x S hS => ?_, fun x S T hS hT => ?_⟩ <;>
    dsimp only
  --> x S : ℝ;  hS : 0 ≤ S  ⊢ ‖↑(1 / (1 + s + S))‖ ≤ 1 / (1 + s)
  · rw [Complex.norm_of_nonneg (by positivity)]
    --> ⊢ 1 / (1 + s + S) ≤ 1 / (1 + s)
    grw [← hS, add_zero]
  --> x S T : ℝ;  hS : 0 ≤ S;  hT : S ≤ T
  --> ⊢ ‖↑(1 / (1 + s + T)) - ↑(1 / (1 + s + S))‖ ≤ 1 / (1 + s) * ((T - S) / (1 + T))
  · have := hS.trans hT
    --> this : 0 ≤ T
    have := sub_nonneg.2 hT
    --> this : 0 ≤ T - S
    have e : 1 / (1 + s + S) - 1 / (1 + s + T) = 1 / (1 + s + S) * ((T - S) / (1 + s + T)) := by
      field_simp
      --> ⊢ 1 + s + T - (1 + s + S) = T - S
      ring
    rw [norm_sub_rev, ← Complex.ofReal_sub, e, Complex.norm_of_nonneg (by positivity)]
    --> ⊢ 1 / (1 + s + S) * ((T - S) / (1 + s + T)) ≤ 1 / (1 + s) * ((T - S) / (1 + T))
    gcongr 1 / ?_ * (_ / ?_) <;> linarith

lemma norm_crho_le_one (hE : |E.im| ≤ 0.55) (x y : ℝ) : ‖crho (E - x - y)‖ ≤ 1 := by
  have := kap_pos E
  --> this : 0 < kap E
  grw [norm_crho, kap_sub_ofReal, kap_sub_ofReal, rho_le, kap_le hE]
  --> ⊢ 1.08 * 0.2821 ≤ 1
  norm_num

lemma tame_halfDens (hD : Decay) (hE : |E.im| ≤ 0.55) (R : ℕ) : Tame 40000 (halfDens R E) := by
  refine ⟨(cbdd_halfDens R E).measurable.stronglyMeasurable, fun x S hS => ?_,
    fun x S T hS hT => ?_⟩
  --> x S : ℝ;  hS : 0 ≤ S  ⊢ ‖halfDens R E (x, S)‖ ≤ 40000
  · refine (norm_iterate_le hD (tame_mul (tame_fst (by fun_prop) (norm_crho_le_one hE x))
      (tame_snd hS)) hE R).trans ?_
    --> ⊢ 10000 * (2 * (1 * (1 / (1 + S)))) ≤ 40000
    grw [← hS]
    --> ⊢ 10000 * (2 * (1 * (1 / (1 + 0)))) ≤ 40000
    norm_num
  --> x S T : ℝ;  hS : 0 ≤ S;  hT : S ≤ T
  --> ⊢ ‖halfDens R E (x, T) - halfDens R E (x, S)‖ ≤ 40000 * ((T - S) / (1 + T))
  · have h0 := hS.trans hT
    --> h0 : 0 ≤ T
    have h1 := sub_nonneg.2 hT
    --> h1 : 0 ≤ T - S
    have h2 (y : ℝ) : ‖crho (E - x - y) * (T - S : ℝ)‖ ≤ T - S := by
      grw [norm_mul, norm_crho_le_one hE, Complex.norm_of_nonneg h1, one_mul]
    rw [norm_sub_rev, halfDens, halfDens, (cbdd_cphi E hS).iterate_sub (cbdd_cphi E h0) E R le_rfl]
    --> ⊢ ‖(PC E)^[R] (fun q => cphi E (x, S) q - cphi E (x, T) q) (0, 0)‖ ≤ 40000 * ((T - S) / (1 + T))
    refine Eq.trans_le ?_ ((norm_iterate_le hD (tame_mul (tame_fst (by fun_prop) h2)
      (tame_mul (tame_snd hS) (tame_snd h0))) hE R).trans ?_)
    --> ⊢ … = ‖(PC E)^[R] (fun q => crho (E - ↑x - ↑q.1) * ↑(T - S) * (↑(1 / (1 + S + q.2)) * ↑(1 / (1 + T + q.2)))) (0, 0)‖
    · refine congrArg _ (iterate_congr (fun q hq => ?_) E R le_rfl)
      --> q : ℝ × ℝ;  hq : 0 ≤ q.2  ⊢ cphi E (x, S) q - cphi E (x, T) q = …
      rw [cphi, cphi, ← mul_sub, mul_assoc, ← Complex.ofReal_sub, ← Complex.ofReal_mul,
        ← Complex.ofReal_mul]
      --> ⊢ crho (E - ↑(x, S).1 - ↑q.1) * ↑(1 / (1 + (x, S).2 + q.2) - 1 / (1 + (x, T).2 + q.2)) = crho (E - ↑x - ↑q.1) * ↑((T - S) * (1 / (1 + S + q.2) * (1 / (1 + T + q.2))))
      congr 2
      --> ⊢ 1 / (1 + (x, S).2 + q.2) - 1 / (1 + (x, T).2 + q.2) = (T - S) * (1 / (1 + S + q.2) * (1 / (1 + T + q.2)))
      field_simp
      --> ⊢ 1 + T + q.2 - (1 + S + q.2) = T - S
      ring
    --> ⊢ 10000 * (2 * ((T - S) * (2 * (1 / (1 + S) * (1 / (1 + T)))))) ≤ 40000 * ((T - S) / (1 + T))
    · grw [show 1 / (1 + S) ≤ 1 from div_le_self zero_le_one (by linarith)]
      --> ⊢ 10000 * (2 * ((T - S) * (2 * (1 * (1 / (1 + T)))))) ≤ 40000 * ((T - S) / (1 + T))
      exact le_of_eq (by ring)

lemma iterate_halfDens_ofReal (L R : ℕ) (E : ℝ) : (PC E)^[L] (halfDens R E) (0, 0) = dens L R E := by
  rw [dens, (bdd_integral_phi0 E R).integral_law, ← congrFun (iterate_PC_ofReal E _ L)]
  --> ⊢ (PC ↑E)^[L] (halfDens R ↑E) (0, 0) = (PC ↑E)^[L] (fun p => ↑(∫ (q : ℝ × ℝ), phi0 E p q ∂law E R)) (0, 0)
  refine iterate_congr (fun p hp => ?_) E L le_rfl
  --> p : ℝ × ℝ;  hp : 0 ≤ p.2  ⊢ halfDens R (↑E) p = ↑(∫ (q : ℝ × ℝ), phi0 E p q ∂law E R)
  rw [(bdd_phi0 E hp).integral_law, ← congrFun (iterate_PC_ofReal E _ R)]
  --> ⊢ halfDens R (↑E) p = (PC ↑E)^[R] (fun p_1 => ↑(phi0 E p p_1)) (0, 0)
  exact iterate_congr (fun q _ => by simp [cphi, phi0, ← crho_ofReal, div_eq_mul_inv]) E R le_rfl

end

end IPR.Mix

theorem IPR.dens_strip (hD : Decay) (L R : ℕ) : ∃ F : ℂ → ℂ, Differentiable ℂ F ∧
    (∀ E : ℝ, F E = dens L R E) ∧ ∀ E : ℂ, |E.im| ≤ 0.55 → ‖F E‖ ≤ 4e8 := by
  refine ⟨fun E => (Mix.PC E)^[L] (Mix.halfDens R E) (0, 0), ?_, Mix.iterate_halfDens_ofReal L R,
    fun E hE => (Mix.norm_iterate_le hD (Mix.tame_halfDens hD hE R) hE L).trans (by norm_num)⟩
  --> ⊢ Differentiable ℂ fun E => (Mix.PC E)^[L] (Mix.halfDens R E) (0, 0)
  refine Mix.differentiable_iterate (Mix.cbdd_halfDens R) (by fun_prop) (fun p hp => ?_) L le_rfl
  --> p : ℝ × ℝ;  hp : 0 ≤ p.2  ⊢ Differentiable ℂ fun x => Mix.halfDens R x p
  exact Mix.differentiable_iterate (Mix.cbdd_cphi · hp) Mix.continuous_kap
    (fun q _ => by unfold Mix.cphi; fun_prop) R le_rfl

end

section -- Trap.Poisson


/-! The trapezoid rule on the whole line, for a function that is holomorphic on a strip. -/

namespace IPR.Trap

open MeasureTheory Filter Topology Set Complex
open scoped FourierTransform Real

/-- `G` is holomorphic on the strip `|Im z| ≤ a`, and bounded there by a decaying `g (Re z)`. -/
structure OnStrip (a : ℝ) (g : ℝ → ℝ) (G : ℂ → ℂ) : Prop where
  diff : DifferentiableOn ℂ G {z | |z.im| ≤ a}
  le : ∀ z : ℂ, |z.im| ≤ a → ‖G z‖ ≤ g z.re
  integrable : Integrable g
  decay : ∃ c > 0, ∃ K, ∀ x, |g x| ≤ K * rexp (-c * |x|)

variable {a : ℝ} {g : ℝ → ℝ} {G : ℂ → ℂ}

lemma OnStrip.isBigO (H : OnStrip a g G) : g =O[cocompact ℝ] fun x => |x| ^ (-2 : ℝ) := by
  obtain ⟨c, hc, K, h⟩ := H.decay
  --> c : ℝ;  hc : c > 0;  K : ℝ;  h : ∀ (x : ℝ), |g x| ≤ K * rexp (-c * |x|)
  exact .trans (.of_bound K (.of_forall (by simpa using h)))
    ((isLittleO_exp_neg_mul_rpow_atTop hc (-2)).isBigO.comp_tendsto tendsto_norm_cocompact_atTop)

lemma OnStrip.tendsto (H : OnStrip a g G) : Tendsto g (cocompact ℝ) (𝓝 0) :=
  H.isBigO.trans_tendsto ((tendsto_rpow_neg_atTop two_pos).comp tendsto_norm_cocompact_atTop)

lemma OnStrip.continuous_line (H : OnStrip a g G) {y : ℝ} (hy : |y| ≤ a) :
    Continuous fun x : ℝ => G (x + y * I) :=
  H.diff.continuousOn.comp_continuous (by fun_prop) (by simpa)

lemma OnStrip.le_line (H : OnStrip a g G) {y : ℝ} (hy : |y| ≤ a) (x : ℝ) :
    ‖G (x + y * I)‖ ≤ g x := by
  simpa using H.le (x + y * I) (by simpa)

lemma OnStrip.integrable_line (H : OnStrip a g G) {y : ℝ} (hy : |y| ≤ a) :
    Integrable fun x : ℝ => G (x + y * I) :=
  H.integrable.mono' (H.continuous_line hy).aestronglyMeasurable (ae_of_all _ (H.le_line hy))

lemma OnStrip.integral_shift (H : OnStrip a g G) {y : ℝ} (hy : |y| ≤ a) :
    ∫ x : ℝ, G x = ∫ x : ℝ, G (x + y * I) := by
  have side : Tendsto (fun x : ℝ => I • ∫ t : ℝ in 0..y, G (x + t * I)) (cocompact ℝ) (𝓝 0) := by
    refine squeeze_zero_norm (fun x => ?_) (zero_mul |y - 0| ▸ H.tendsto.mul_const |y - 0|)
    --> x : ℝ  ⊢ ‖I • ∫ (t : ℝ) in 0..y, G (↑x + ↑t * I)‖ ≤ g x * |y - 0|
    rw [norm_smul, norm_I, one_mul]
    --> ⊢ ‖∫ (t : ℝ) in 0..y, G (↑x + ↑t * I)‖ ≤ g x * |y - 0|
    refine intervalIntegral.norm_integral_le_of_norm_le_const fun t ht => H.le_line (.trans ?_ hy) x
    --> t : ℝ;  ht : t ∈ uIoc 0 y  ⊢ |t| ≤ |y|
    simpa using abs_sub_left_of_mem_uIcc (uIoc_subset_uIcc ht)
  have line {y : ℝ} (hy : |y| ≤ a) :=
    intervalIntegral_tendsto_integral (H.integrable_line hy) tendsto_neg_atTop_atBot tendsto_id
  --> line : ∀ {y : ℝ}, |y| ≤ a → Tendsto (fun i => ∫ (x : ℝ) in -i..id i, G (↑x + ↑y * I)) atTop (𝓝 (∫ (x : ℝ), G (↑x + ↑y * I) ∂volume))
  have h := (((line (y := 0) (le_trans (by simp) hy)).sub (line hy)).add
    (side.mono_left atTop_le_cocompact)).sub
      (side.comp (tendsto_neg_atTop_atBot.mono_right atBot_le_cocompact))
  --> h : Tendsto (fun x => (((∫ (x : ℝ) in -x..id x, G (↑x + ↑0 * I)) - ∫ (x : ℝ) in -x..id x, G (↑x + ↑y * I)) + I • ∫ (t : ℝ) in 0..y, G (↑x + ↑t * I)) - ((fun x => I • ∫ (t : ℝ) in 0..y, G (↑x + ↑t * I)) ∘ Neg.neg) x) atTop (𝓝 (∫ (x : ℝ), G (↑x + ↑0 * I) ∂volume - ∫ (x : ℝ), G (↑x + ↑y * I) ∂volume + 0 - 0))
  have rect (x : ℝ) := integral_boundary_rect_eq_zero_of_differentiableOn G ⟨-x, 0⟩ ⟨x, y⟩
    (H.diff.mono fun z hz => le_trans (by simpa using abs_sub_left_of_mem_uIcc hz.2) hy)
  simpa [sub_eq_zero] using tendsto_nhds_unique (h.congr rect) tendsto_const_nhds

lemma OnStrip.mul (H : OnStrip a g G) {F : ℂ → ℂ} {B : ℝ}
    (hF : DifferentiableOn ℂ F {z | |z.im| ≤ a}) (hB : ∀ z : ℂ, |z.im| ≤ a → ‖F z‖ ≤ B) :
    OnStrip a (fun x => B * g x) fun z => F z * G z := by
  obtain ⟨c, hc, K, h⟩ := H.decay
  --> c : ℝ;  hc : c > 0;  K : ℝ;  h : ∀ (x : ℝ), |g x| ≤ K * rexp (-c * |x|)
  refine ⟨hF.mul H.diff, fun z hz => norm_mul_le_of_le (hB z hz) (H.le z hz),
    H.integrable.const_mul B, c, hc, |B| * K, fun x => ?_⟩
  --> x : ℝ  ⊢ |B * g x| ≤ |B| * K * rexp (-c * |x|)
  grw [abs_mul, mul_assoc, h]

lemma OnStrip.comp_mul (H : OnStrip a g G) {h : ℝ} (hh : 0 < h) :
    OnStrip (a / h) (fun x => g (x * h)) fun z => G (z * h) := by
  obtain ⟨c, hc, K, hK⟩ := H.decay
  --> c : ℝ;  hc : c > 0;  K : ℝ;  hK : ∀ (x : ℝ), |g x| ≤ K * rexp (-c * |x|)
  have hm (z : ℂ) (hz : |z.im| ≤ a / h) : |(z * h).im| ≤ a := by
    simpa [abs_of_pos hh, le_div_iff₀ hh] using hz
  refine ⟨H.diff.comp (f := (· * (h : ℂ))) (by fun_prop) hm, fun z hz => ?_,
    H.integrable.comp_mul_right' hh.ne', c * h, mul_pos hc hh, K, fun x => (hK _).trans_eq ?_⟩
  --> z : ℂ;  hz : |z.im| ≤ a / h  ⊢ ‖G (z * ↑h)‖ ≤ g (z.re * h)
  · simpa using H.le _ (hm z hz)
  --> x : ℝ  ⊢ K * rexp (-c * |x * h|) = K * rexp (-(c * h) * |x|)
  · rw [abs_mul, abs_of_pos hh]
    --> ⊢ K * rexp (-c * (|x| * h)) = K * rexp (-(c * h) * |x|)
    ring_nf

lemma OnStrip.norm_fourier_le (H : OnStrip a g G) {y : ℝ} (hy : |y| ≤ a) (w : ℝ) :
    ‖𝓕 (fun x : ℝ => G x) w‖ ≤ rexp (2 * π * w * y) * ∫ x, g x := by
  have hn (z : ℂ) : ‖cexp (-2 * π * z * w * I)‖ = rexp (2 * π * w * z.im) := by
    simp [norm_exp, mul_right_comm]
  have h := (H.mul (F := fun z => cexp (-2 * π * z * w * I)) (B := rexp (|2 * π * w| * a))
    (by fun_prop) fun z hz => by grw [hn, ← hz, ← abs_mul, ← le_abs_self]).integral_shift hy
  --> h : ∫ (x : ℝ), cexp (-2 * ↑π * ↑x * ↑w * I) * G ↑x = ∫ (x : ℝ), cexp (-2 * ↑π * (↑x + ↑y * I) * ↑w * I) * G (↑x + ↑y * I)
  rw [Real.fourier_real_eq_integral_exp_smul, ← integral_const_mul]
  --> ⊢ ‖∫ (v : ℝ), cexp (↑(-2 * π * v * w) * I) • G ↑v‖ ≤ ∫ (a : ℝ), rexp (2 * π * w * y) * g a
  push_cast [smul_eq_mul]
  --> ⊢ ‖∫ (v : ℝ), cexp (-2 * ↑π * ↑v * ↑w * I) * G ↑v‖ ≤ ∫ (a : ℝ), rexp (2 * π * w * y) * g a
  rw [h]
  --> ⊢ ‖∫ (x : ℝ), cexp (-2 * ↑π * (↑x + ↑y * I) * ↑w * I) * G (↑x + ↑y * I)‖ ≤ ∫ (a : ℝ), rexp (2 * π * w * y) * g a
  exact norm_integral_le_of_norm_le (H.integrable.const_mul _)
    (ae_of_all _ fun x => norm_mul_le_of_le (by rw [hn]; simp) (H.le_line hy x))

lemma OnStrip.norm_tsum_sub_integral_le (H : OnStrip a g G) (ha : 0 < a) :
    Summable (fun n : ℤ => G n) ∧
      ‖∑' n : ℤ, G n - ∫ x : ℝ, G x‖ ≤ 2 * (∫ x, g x) / (rexp (2 * π * a) - 1) := by
  have hO : (fun x : ℝ => G x) =O[cocompact ℝ] fun x => |x| ^ (-2 : ℝ) :=
    .trans (.of_norm_le fun x : ℝ => H.le x (by simpa using ha.le)) H.isBigO
  refine ⟨by simpa [Function.comp_def] using (summable_of_isBigO
    (Real.summable_abs_int_rpow one_lt_two) (hO.comp_tendsto Int.tendsto_coe_cofinite)), ?_⟩
  --> ⊢ ‖∑' (n : ℤ), G ↑n - ∫ (x : ℝ), G ↑x‖ ≤ (2 * ∫ (x : ℝ), g x) / (rexp (2 * π * a) - 1)
  have hq : 1 < rexp (2 * π * a) := Real.one_lt_exp_iff.2 (by positivity)
  have hgeo : HasSum (fun n : ℕ => rexp (-(2 * π * a) * (n + 1)) * ∫ x, g x)
      ((∫ x, g x) / (rexp (2 * π * a) - 1)) := by
    convert! (hasSum_geometric_of_lt_one (by positivity) (inv_lt_one_of_one_lt₀ hq)).mul_right
      ((rexp (2 * π * a))⁻¹ * ∫ x, g x) using 1
    --> ⊢ … = fun i => (rexp (2 * π * a))⁻¹ ^ i * ((rexp (2 * π * a))⁻¹ * ∫ (x : ℝ), g x)
    · ext n
      --> n : ℕ  ⊢ … = (rexp (2 * π * a))⁻¹ ^ n * …
      simp only [← Real.exp_neg, ← Real.exp_nat_mul, ← mul_assoc, ← Real.exp_add]
      --> ⊢ rexp (-(2 * π * a) * (↑n + 1)) * ∫ (x : ℝ), g x = rexp (↑n * -(2 * π * a) + -(2 * π * a)) * ∫ (x : ℝ), g x
      ring_nf
    --> ⊢ (∫ (x : ℝ), g x) / (rexp (2 * π * a) - 1) = (1 - (rexp (2 * π * a))⁻¹)⁻¹ * ((rexp (2 * π * a))⁻¹ * ∫ (x : ℝ), g x)
    · field_simp
  let c (n : ℤ) := 𝓕 (fun x : ℝ => G x) (n : ℝ)
  have h1 (n : ℕ) : ‖c (n + 1)‖ ≤ rexp (-(2 * π * a) * (n + 1)) * ∫ x, g x :=
    (H.norm_fourier_le (y := -a) (by simp [abs_of_pos ha]) _).trans_eq (by push_cast; /-> n : ℕ  ⊢ rexp (2 * π * (↑n + 1) * -a) * ∫ (x : ℝ), g x = rexp (-(2 * π * a) * (↑n + 1)) * ∫ (x : ℝ), g x -/ ring_nf)
  have h2 (n : ℕ) : ‖c (-(n + 1))‖ ≤ rexp (-(2 * π * a) * (n + 1)) * ∫ x, g x :=
    (H.norm_fourier_le (abs_of_pos ha).le _).trans_eq (by push_cast; /-> n : ℕ  ⊢ rexp (2 * π * -(↑n + 1) * a) * ∫ (x : ℝ), g x = rexp (-(2 * π * a) * (↑n + 1)) * ∫ (x : ℝ), g x -/ ring_nf)
  have hc : HasSum c _ := .of_add_one_of_neg_add_one (hgeo.summable.of_norm_bounded h1).hasSum
    (hgeo.summable.of_norm_bounded h2).hasSum
  --> hc : HasSum c (∑' (b : ℕ), c (↑b + 1) + c 0 + ∑' (b : ℕ), c (-(↑b + 1)))
  have hP : ∑' n : ℤ, G n = ∑' n, c n := by
    simpa using Real.tsum_eq_tsum_fourier_of_rpow_decay_of_summable
      (by simpa using H.continuous_line (y := 0) (by simpa using ha.le)) one_lt_two hO hc.summable 0
  rw [hP, hc.tsum_eq, show c 0 = ∫ x : ℝ, G x by simp [c, Real.fourier_real_eq], add_right_comm,
    add_sub_cancel_right, mul_div_assoc, two_mul]
  --> ⊢ ‖∑' (b : ℕ), c (↑b + 1) + ∑' (b : ℕ), c (-(↑b + 1))‖ ≤ (∫ (x : ℝ), g x) / (rexp (2 * π * a) - 1) + (∫ (x : ℝ), g x) / (rexp (2 * π * a) - 1)
  exact norm_add_le_of_le (tsum_of_norm_bounded hgeo h1) (tsum_of_norm_bounded hgeo h2)

/-- The trapezoid rule with step `h`, folded onto the half-line, for an even real function. -/
theorem OnStrip.hasSum (H : OnStrip a g G) (ha : 0 < a) {f : ℝ → ℝ} (hf : ∀ x : ℝ, G x = f x)
    (heven : ∀ x, f (-x) = f x) {h : ℝ} (hh : 0 < h) :
    ∃ s, HasSum (fun n : ℕ => (if n = 0 then h else 2 * h) * f (n * h)) s ∧
      |s - ∫ x, f x| ≤ 2 * (∫ x, g x) / (rexp (2 * π * (a / h)) - 1) := by
  obtain ⟨hs, hle⟩ := (H.comp_mul hh).norm_tsum_sub_integral_le (div_pos ha hh)
  --> hs : Summable fun n => G (↑n * ↑h)
  --> hle : ‖∑' (n : ℤ), G (↑n * ↑h) - ∫ (x : ℝ), G (↑x * ↑h)‖ ≤ (2 * ∫ (x : ℝ), g (x * h)) / (rexp (2 * π * (a / h)) - 1)
  simp only [← ofReal_intCast, ← ofReal_mul, hf, summable_ofReal, ← ofReal_tsum,
    integral_complex_ofReal, ← ofReal_sub, norm_real, Measure.integral_comp_mul_right,
    abs_of_pos (inv_pos.2 hh), smul_eq_mul] at hs hle
  --> hs : Summable fun x => f (↑x * h)
  --> hle : ‖∑' (a : ℤ), f (↑a * h) - h⁻¹ * ∫ (y : ℝ), f y‖ ≤ 2 * (h⁻¹ * ∫ (y : ℝ), g y) / (rexp (2 * π * (a / h)) - 1)
  refine ⟨h * ∑' n : ℤ, f (n * h), ?_, ?_⟩
  --> ⊢ HasSum (fun n => (if n = 0 then h else 2 * h) * f (↑n * h)) (h * ∑' (n : ℤ), f (↑n * h))
  · convert! (hs.hasSum.nat_add_neg.sub (hasSum_ite_eq 0 (f 0))).mul_left h using 2 with n
    --> n : ℕ
    --> ⊢ (if n = 0 then h else 2 * h) * f (↑n * h) = h * (f (↑↑n * h) + f (↑(-↑n) * h) - if n = 0 then f 0 else 0)
    · split_ifs with hn <;> simp [hn, heven]
      --> hn : ¬n = 0  ⊢ 2 * h * f (↑n * h) = h * (f (↑n * h) + f (↑n * h))
      ring
    --> ⊢ ∑' (n : ℤ), f (↑n * h) = ∑' (b : ℤ), f (↑b * h) + f (↑0 * h) - f 0
    · simp
  --> ⊢ |h * ∑' (n : ℤ), f (↑n * h) - ∫ (x : ℝ), f x| ≤ (2 * ∫ (x : ℝ), g x) / (rexp (2 * π * (a / h)) - 1)
  · convert! norm_mul_le_of_le (Real.norm_of_nonneg hh.le).le hle using 1
    --> ⊢ |h * ∑' (n : ℤ), f (↑n * h) - ∫ (x : ℝ), f x| = ‖h * (∑' (a : ℤ), f (↑a * h) - h⁻¹ * ∫ (y : ℝ), f y)‖
    · rw [mul_sub, mul_inv_cancel_left₀ hh.ne', Real.norm_eq_abs]
    --> ⊢ … = h * (2 * (h⁻¹ * ∫ (y : ℝ), g y) / (rexp (2 * π * (a / h)) - 1))
    · field_simp

end IPR.Trap

end

section -- Trap.Main


/-! The truncated trapezoid rule, for a function that is only bounded off the real line.
It is multiplied by `exp (-1e-26 * cosh z)` to make it decay there. -/

namespace IPR.Trap

open MeasureTheory Set Real

lemma integral_exp_sub_Ioi (T c : ℝ) : ∫ x in Ioi c, exp (T - x) = exp (T - c) := by
  simp only [sub_eq_add_neg, exp_add, integral_const_mul, integral_exp_neg_Ioi]

lemma integral_plateau : ∫ x : ℝ, min 1 (exp (61 - |x|)) = 124 := by
  have h1 : ∫ x in Ioi 61, min 1 (exp (61 - x)) = 1 := by
    rw [setIntegral_congr_fun measurableSet_Ioi fun x hx =>
      min_eq_right (exp_le_one_iff.2 (sub_nonpos.2 (le_of_lt hx))), integral_exp_sub_Ioi]
    --> ⊢ rexp (61 - 61) = 1
    simp
  have h2 : ∫ x in (0 : ℝ)..61, min 1 (exp (61 - x)) = 61 := by
    rw [intervalIntegral.integral_congr fun x hx => min_eq_left (by simpa using hx.2)]
    --> ⊢ ∫ (x : ℝ) in 0..61, 1 = 61
    simp
  rw [integral_comp_abs (f := fun x => min 1 (exp (61 - x))),
    ← intervalIntegral.integral_interval_add_Ioi' (Continuous.intervalIntegrable (by fun_prop) 0 61)
      (integrable_of_integral_eq_one h1), h1, h2]
  --> ⊢ 2 * (61 + 1) = 124
  norm_num

lemma exp_abs_le_cosh (x : ℝ) : exp |x| / 2 ≤ cosh x := by
  rw [← cosh_abs, cosh_eq]
  --> ⊢ rexp |x| / 2 ≤ (rexp |x| + rexp (-|x|)) / 2
  linarith [exp_pos (-|x|)]

lemma cosh_le_exp_abs (x : ℝ) : cosh x ≤ exp |x| := by
  rw [cosh_eq]
  --> ⊢ (rexp x + rexp (-x)) / 2 ≤ rexp |x|
  linarith [exp_le_exp.2 (le_abs_self x), exp_le_exp.2 (neg_le_abs x)]

lemma pow_le_exp (n : ℕ) {x : ℝ} (h : n ≤ x) : 2.71828 ^ n * (x - n + 1) ≤ exp x := by
  have := sub_nonneg.2 h
  --> this : 0 ≤ x - ↑n
  grw [show 2.71828 ≤ exp 1 by linarith [exp_one_gt_d9], add_one_le_exp, exp_one_pow, ← exp_add,
    add_sub_cancel]

lemma onStrip_cutoff {a : ℝ} (ha : a ≤ 1) :
    OnStrip a (fun x => min 1 (exp (61 - |x|))) fun z => .exp ((-1e-26 : ℝ) * .cosh z) := by
  refine ⟨by fun_prop, fun z hz => ?_, .of_integral_ne_zero (by simp [integral_plateau]),
    1, one_pos, exp 61, fun x => ?_⟩
  --> z : ℂ;  hz : |z.im| ≤ a  ⊢ ‖Complex.exp (↑(-1e-26) * Complex.cosh z)‖ ≤ min 1 (rexp (61 - |z.re|))
  · have hre : (Complex.cosh z).re = cosh z.re * cos z.im := by
      simp [Complex.cosh, cosh_eq, Complex.exp_re]
      --> ⊢ (rexp z.re * cos z.im + rexp (-z.re) * cos z.im) / 2 = (rexp z.re + rexp (-z.re)) / 2 * cos z.im
      ring
    have hcos : 1 / 2 ≤ cos z.im := by
      linarith [one_sub_sq_div_two_le_cos (x := z.im), (sq_le_one_iff_abs_le_one _).2 (hz.trans ha)]
    have h1 : exp |z.re| / 2 * (1 / 2) ≤ (Complex.cosh z).re := by
      grw [hre, ← hcos, ← exp_abs_le_cosh]
    have h2 := exp_pos |z.re|
    --> h2 : 0 < rexp |z.re|
    rw [Complex.norm_exp, Complex.re_ofReal_mul]
    --> ⊢ rexp (-1e-26 * (Complex.cosh z).re) ≤ min 1 (rexp (61 - |z.re|))
    refine le_min (exp_le_one_iff.2 (by linarith)) (exp_le_exp.2 ?_)
    --> ⊢ -1e-26 * (Complex.cosh z).re ≤ 61 - |z.re|
    suffices exp |z.re| ≤ exp (61 + 1e-26 * (Complex.cosh z).re) by linarith [exp_le_exp.1 this]
    grw [exp_add, ← pow_le_exp 61 (x := 61) (by norm_num), ← two_mul_le_exp (x := _ * _)]
    --> ⊢ rexp |z.re| ≤ 2.71828 ^ 61 * (61 - ↑61 + 1) * (2 * (1e-26 * (Complex.cosh z).re))
    push_cast
    --> ⊢ rexp |z.re| ≤ 2.71828 ^ 61 * (61 - 61 + 1) * (2 * (1e-26 * (Complex.cosh z).re))
    linarith
  --> x : ℝ  ⊢ |min 1 (rexp (61 - |x|))| ≤ rexp 61 * rexp (-1 * |x|)
  · grw [abs_of_nonneg (by positivity), min_le_right, ← exp_add, neg_one_mul, sub_eq_add_neg]

lemma abs_sub_cutoff_le {C x y : ℝ} (hC : 0 ≤ C) (h : |y| ≤ C * exp (-(|x| - 2) ^ 2 / 4)) :
    |y - y * exp (-1e-26 * cosh x)| ≤ 3e-23 * C * exp (-|x|) := by
  have h1 : |1 - exp (-1e-26 * cosh x)| ≤ 1e-26 * exp |x| := by
    rw [abs_of_nonneg (sub_nonneg.2 (exp_le_one_iff.2 (by linarith [cosh_pos x])))]
    --> ⊢ 1 - rexp (-1e-26 * cosh x) ≤ 1e-26 * rexp |x|
    linarith [add_one_le_exp (-1e-26 * cosh x), cosh_le_exp_abs x]
  have h2 : exp (-(|x| - 2) ^ 2 / 4) * exp |x| ≤ exp 1 ^ 8 * exp (-|x|) := by
    rw [exp_one_pow, ← exp_add, ← exp_add, exp_le_exp]
    --> ⊢ -(|x| - 2) ^ 2 / 4 + |x| ≤ ↑8 + -|x|
    push_cast
    --> ⊢ -(|x| - 2) ^ 2 / 4 + |x| ≤ 8 + -|x|
    linarith [sq_nonneg (|x| - 6)]
  have h3 : exp 1 ^ 8 ≤ 3000 := by grw [exp_one_lt_d9]; /-> ⊢ 2.7182818286 ^ 8 ≤ 3000 -/ norm_num
  grw [h3] at h2
  --> h2 : rexp (-(|x| - 2) ^ 2 / 4) * rexp |x| ≤ 3000 * rexp (-|x|)
  grw [← mul_one_sub, abs_mul, h1, h]
  --> ⊢ C * rexp (-(|x| - 2) ^ 2 / 4) * (1e-26 * rexp |x|) ≤ 3e-23 * C * rexp (-|x|)
  linarith [mul_le_mul_of_nonneg_left h2 hC]

lemma exists_hasSum_exp {d : ℝ} (hd : 0 < d) :
    ∃ s ≤ 1 + 1 / d, HasSum (fun n : ℕ => exp (-(n * d))) s := by
  have h := one_lt_exp_iff.2 hd
  --> h : 1 < rexp d
  refine ⟨1 + 1 / (exp d - 1), by gcongr; linarith [add_one_le_exp d], ?_⟩
  --> ⊢ HasSum (fun n => rexp (-(↑n * d))) (1 + 1 / (rexp d - 1))
  convert! hasSum_geometric_of_lt_one (by positivity) (inv_lt_one_of_one_lt₀ h) using 1
  --> ⊢ (fun n => rexp (-(↑n * d))) = fun n => (rexp d)⁻¹ ^ n
  · simp [exp_neg, exp_nat_mul]
  --> ⊢ 1 + 1 / (rexp d - 1) = (1 - (rexp d)⁻¹)⁻¹
  · have := sub_pos.2 h
    --> this : 0 < rexp d - 1
    field_simp
    --> ⊢ rexp d - 1 + 1 = rexp d
    ring

lemma abs_weight_le {h : ℝ} (hh : 0 < h) (n : ℕ) : |if n = 0 then h else 2 * h| ≤ 2 * h := by
  rw [abs_of_pos (by positivity)]
  --> ⊢ (if n = 0 then h else 2 * h) ≤ 2 * h
  split_ifs <;> linarith

lemma abs_sub_sum_le {u : ℕ → ℝ} {s C h : ℝ} {N : ℕ} (hs : HasSum u s) (hC : 0 ≤ C) (hh : 0 < h)
    (hN : 2 < N * h) (hu : ∀ n, |u n| ≤ 2 * h * C * exp (-(n * h - 2) ^ 2 / 4)) :
    |s - ∑ n ∈ .range N, u n| ≤ C * (2 * h + 4 / (N * h - 2)) * exp (-(N * h - 2) ^ 2 / 4) := by
  have ht := sub_pos.2 hN
  --> ht : 0 < ↑N * h - 2
  obtain ⟨r, hr, hgeo⟩ := exists_hasSum_exp (d := (N * h - 2) * h / 2) (by positivity)
  --> r : ℝ;  hr : r ≤ 1 + 1 / ((↑N * h - 2) * h / 2)
  --> hgeo : HasSum (fun n => rexp (-(↑n * ((↑N * h - 2) * h / 2)))) r
  refine (((hasSum_nat_add_iff' N).2 hs).norm_le_of_bounded
    (hgeo.mul_left (2 * h * C * exp (-(N * h - 2) ^ 2 / 4))) fun n => (hu _).trans ?_).trans ?_
  --> n : ℕ
  --> ⊢ 2 * h * C * rexp (-(↑(n + N) * h - 2) ^ 2 / 4) ≤ 2 * h * C * rexp (-(↑N * h - 2) ^ 2 / 4) * rexp (-(↑n * ((↑N * h - 2) * h / 2)))
  · rw [mul_assoc (2 * h * C), ← exp_add]
    --> ⊢ … ≤ 2 * h * C * rexp (-(↑N * h - 2) ^ 2 / 4 + -(↑n * ((↑N * h - 2) * h / 2)))
    gcongr
    --> ⊢ -(↑(n + N) * h - 2) ^ 2 / 4 ≤ -(↑N * h - 2) ^ 2 / 4 + -(↑n * ((↑N * h - 2) * h / 2))
    push_cast
    --> ⊢ -((↑n + ↑N) * h - 2) ^ 2 / 4 ≤ -(↑N * h - 2) ^ 2 / 4 + -(↑n * ((↑N * h - 2) * h / 2))
    linarith [sq_nonneg (n * h)]
  --> ⊢ 2 * h * C * rexp (-(↑N * h - 2) ^ 2 / 4) * r ≤ C * (2 * h + 4 / (↑N * h - 2)) * rexp (-(↑N * h - 2) ^ 2 / 4)
  · generalize N * h - 2 = t at *
    --> t : ℝ;  ht : 0 < t;  hr : r ≤ 1 + 1 / (t * h / 2)
    --> hgeo : HasSum (fun n => rexp (-(↑n * (t * h / 2)))) r
    --> ⊢ 2 * h * C * rexp (-t ^ 2 / 4) * r ≤ C * (2 * h + 4 / t) * rexp (-t ^ 2 / 4)
    grw [hr]
    --> ⊢ 2 * h * C * rexp (-t ^ 2 / 4) * (1 + 1 / (t * h / 2)) ≤ C * (2 * h + 4 / t) * rexp (-t ^ 2 / 4)
    exact le_of_eq (by field_simp; /-> ⊢ 2 * C * (h * t + 2) = C * (2 * h * t + 4) -/ ring)

end IPR.Trap

namespace IPR

open MeasureTheory Finset Trap

/-- The errors are aliasing, truncation, and the bias from the cutoff. -/
theorem trapezoid_general {f : ℝ → ℝ} {F : ℂ → ℂ} {a h B C : ℝ} {N : ℕ}
    (hF : DifferentiableOn ℂ F {z | |z.im| ≤ a}) (hf : ∀ E : ℝ, F E = f E)
    (hB : ∀ E : ℂ, |E.im| ≤ a → ‖F E‖ ≤ B) (heven : ∀ E, f (-E) = f E)
    (htail : ∀ E, |f E| ≤ C * Real.exp (-(|E| - 2) ^ 2 / 4))
    (ha : 0 < a) (ha1 : a ≤ 1) (hh : 0 < h) (hN : 2 < N * h) :
    |(∫ E, f E) - ∑ e ∈ range N, (if e = 0 then h else 2 * h) * f (e * h)| ≤
      248 * B / (Real.exp (2 * Real.pi * (a / h)) - 1) +
        C * (2 * h + 4 / (N * h - 2)) * Real.exp (-(N * h - 2) ^ 2 / 4) + 6e-23 * C * (2 + h) := by
  have hC : 0 ≤ C := by simpa using (abs_nonneg _).trans (htail 2)
  have H := (onStrip_cutoff ha1).mul hF hB
  --> H : OnStrip a (fun x => B * min 1 (Real.exp (61 - |x|))) fun z => F z * Complex.exp (↑(-1e-26) * Complex.cosh z)
  let k (x : ℝ) := f x * Real.exp (-1e-26 * Real.cosh x)
  have hk (x : ℝ) : F x * Complex.exp ((-1e-26 : ℝ) * Complex.cosh x) = k x := by simp [k, hf]
  have hfk (x : ℝ) : |f x - k x| ≤ _ := abs_sub_cutoff_le hC (htail x)
  --> hfk : ∀ (x : ℝ), |f x - k x| ≤ 3e-23 * C * Real.exp (-|x|)
  obtain ⟨s, hs, e1⟩ := H.hasSum ha hk (by simp [k, heven]) hh
  --> s : ℝ;  hs : HasSum (fun n => (if n = 0 then h else 2 * h) * k (↑n * h)) s
  --> e1 : |s - ∫ (x : ℝ), k x| ≤ (2 * ∫ (x : ℝ), B * min 1 (Real.exp (61 - |x|))) / (Real.exp (2 * Real.pi * (a / h)) - 1)
  rw [integral_const_mul, integral_plateau, show 2 * (B * 124) = 248 * B by ring] at e1
  --> e1 : |s - ∫ (x : ℝ), k x| ≤ 248 * B / (Real.exp (2 * Real.pi * (a / h)) - 1)
  have e2 := abs_sub_sum_le hs hC hh hN fun n => by
    --> n : ℕ  ⊢ |(if n = 0 then h else 2 * h) * k (↑n * h)| ≤ 2 * h * C * Real.exp (-(↑n * h - 2) ^ 2 / 4)
    grw [abs_mul, abs_mul, abs_weight_le hh, Real.abs_exp,
      Real.exp_le_one_iff.2 (show -1e-26 * Real.cosh (n * h) ≤ 0 by linarith [Real.cosh_pos (n * h)]),
      htail, abs_of_nonneg (by positivity), mul_one, ← mul_assoc]
  --> e2 : |s - ∑ n ∈ range N, (if n = 0 then h else 2 * h) * k (↑n * h)| ≤ C * (2 * h + 4 / (↑N * h - 2)) * Real.exp (-(↑N * h - 2) ^ 2 / 4)
  have e3 : |∑ e ∈ range N, (if e = 0 then h else 2 * h) * (f (e * h) - k (e * h))| ≤
      6e-23 * C * (1 + h) := by
    obtain ⟨r, hr, hgeo⟩ := exists_hasSum_exp hh
    --> r : ℝ;  hr : r ≤ 1 + 1 / h;  hgeo : HasSum (fun n => Real.exp (-(↑n * h))) r
    refine (norm_sum_le_of_le (E := ℝ) _ fun n _ => ?_).trans ((sum_le_hasSum _
      (fun n _ => by positivity) ((hgeo.mul_left (3e-23 * C)).mul_left (2 * h))).trans ?_)
    --> n : ℕ;  x✝ : n ∈ range N
    --> ⊢ ‖(if n = 0 then h else 2 * h) * (f (↑n * h) - k (↑n * h))‖ ≤ 2 * h * (3e-23 * C * Real.exp (-(↑n * h)))
    · grw [Real.norm_eq_abs, abs_mul, abs_weight_le hh, hfk, abs_of_nonneg (by positivity)]
    --> ⊢ 2 * h * (3e-23 * C * r) ≤ 6e-23 * C * (1 + h)
    · grw [hr]
      --> ⊢ 2 * h * (3e-23 * C * (1 + 1 / h)) ≤ 6e-23 * C * (1 + h)
      exact le_of_eq (by field_simp; /-> ⊢ 2 * 3e-23 * C * (h + 1) = C * 6e-23 * (1 + h) -/ ring)
  have hI : ∫ x : ℝ, Real.exp (-|x|) = 2 := by
    rw [integral_comp_abs (f := fun x => Real.exp (-x)), integral_exp_neg_Ioi_zero, mul_one]
  have hi := (Integrable.of_integral_ne_zero (hI ▸ two_ne_zero)).const_mul (3e-23 * C)
  --> hi : Integrable (fun x => 3e-23 * C * Real.exp (-|x|)) volume
  have e4 := norm_integral_le_of_norm_le (f := fun x => f x - k x) hi (ae_of_all _ hfk)
  --> e4 : ‖∫ (x : ℝ), f x - k x‖ ≤ ∫ (x : ℝ), 3e-23 * C * Real.exp (-|x|)
  rw [integral_const_mul, hI, Real.norm_eq_abs] at e4
  --> e4 : |∫ (x : ℝ), f x - k x| ≤ 3e-23 * C * 2
  have hc : Continuous f := by
    simpa [Function.comp_def, hf] using Complex.continuous_re.comp
      (hF.continuousOn.comp_continuous Complex.continuous_ofReal (by simpa using ha.le))
  have hki : Integrable k := H.integrable.mono' (by fun_prop) (ae_of_all _ fun x => by
    --> x : ℝ  ⊢ ‖k x‖ ≤ B * min 1 (Real.exp (61 - |x|))
    simpa only [hk, Complex.norm_real, Complex.ofReal_re] using H.le x (by simpa using ha.le))
  have e5 := integral_add (hi.mono' (f := fun x => f x - k x) (by fun_prop) (ae_of_all _ hfk)) hki
  --> e5 : ∫ (a : ℝ), f a - k a + k a = (∫ (a : ℝ), f a - k a) + ∫ (a : ℝ), k a
  simp only [mul_sub, sum_sub_distrib, sub_add_cancel] at e3 e5
  --> e3 : |∑ x ∈ range N, (if x = 0 then h else 2 * h) * f (↑x * h) - ∑ x ∈ range N, (if x = 0 then h else 2 * h) * k (↑x * h)| ≤ 6e-23 * C * (1 + h)
  --> e5 : ∫ (a : ℝ), f a = (∫ (a : ℝ), f a - k a) + ∫ (a : ℝ), k a
  rw [abs_le] at e1 e2 e3 e4 ⊢
  --> e1 : -(248 * B / …) ≤ s - ∫ (x : ℝ), k x ∧ s - ∫ (x : ℝ), k x ≤ 248 * B / (Real.exp (2 * Real.pi * (a / h)) - 1)
  --> e2 : -(C * (2 * h + 4 / (↑N * h - 2)) * Real.exp (-(↑N * h - 2) ^ 2 / 4)) ≤ … ∧ s - ∑ n ∈ range N, (if n = 0 then h else 2 * h) * k (↑n * h) ≤ …
  --> e4 : -(3e-23 * C * 2) ≤ ∫ (x : ℝ), f x - k x ∧ ∫ (x : ℝ), f x - k x ≤ 3e-23 * C * 2
  --> e3 : -(6e-23 * C * (1 + h)) ≤ … ∧ ∑ x ∈ range N, (if x = 0 then h else 2 * h) * f (↑x * h) - ∑ x ∈ range N, (if x = 0 then h else 2 * h) * k (↑x * h) ≤ 6e-23 * C * (1 + h)
  --> ⊢ -(… + 6e-23 * C * (2 + h)) ≤ (∫ (E : ℝ), f E) - ∑ e ∈ range N, (if e = 0 then h else 2 * h) * f (↑e * h) ∧ (∫ (E : ℝ), f E) - ∑ e ∈ range N, (if e = 0 then h else 2 * h) * f (↑e * h) ≤ 248 * B / (Real.exp (2 * Real.pi * (a / h)) - 1) + C * (2 * h + 4 / (↑N * h - 2)) * Real.exp (-(↑N * h - 2) ^ 2 / 4) + 6e-23 * C * (2 + h)
  constructor <;> linarith [e1.1, e1.2, e2.1, e2.2, e3.1, e3.2, e4.1, e4.2]

/-- For step `0.05` and 310 nodes, the error in terms of the two bounds. -/
theorem trapezoid_linear {f : ℝ → ℝ} {F : ℂ → ℂ} {B C : ℝ}
    (hF : DifferentiableOn ℂ F {z | |z.im| ≤ 0.55}) (hf : ∀ E : ℝ, F E = f E)
    (hB : ∀ E : ℂ, |E.im| ≤ 0.55 → ‖F E‖ ≤ B) (heven : ∀ E, f (-E) = f E)
    (htail : ∀ E, |f E| ≤ C * Real.exp (-(|E| - 2) ^ 2 / 4)) :
    |(∫ E, f E) - ∑ e ∈ range 310, (if e = 0 then 0.05 else 0.1) * f (e * 0.05)| ≤
      2.41e-28 * B + 6.7e-21 * C := by
  have hB0 : 0 ≤ B := (norm_nonneg _).trans (hB 0 (by norm_num))
  have hC : 0 ≤ C := by simpa using (abs_nonneg _).trans (htail 2)
  have h1 : 1.03e30 ≤ Real.exp (2 * Real.pi * (0.55 / 0.05)) - 1 := by
    grw [← pow_le_exp 69 (by norm_num; linarith [Real.pi_gt_d6]), ← Real.pi_gt_d6]
    --> ⊢ 103e28 ≤ 2.71828 ^ 69 * (2 * 3.141592 * (0.55 / 5e-2) - ↑69 + 1) - 1
    norm_num
  have h2 : Real.exp (-((310 : ℕ) * 0.05 - 2) ^ 2 / 4) ≤ 1.64e-20 := by
    rw [neg_div, Real.exp_neg, inv_le_comm₀ (by positivity) (by norm_num),
      ← pow_le_pow_iff_left₀ (n := 2) (by norm_num) (by positivity) two_ne_zero, ← Real.exp_nat_mul]
    --> ⊢ 164e-22⁻¹ ^ 2 ≤ Real.exp (↑2 * ((↑310 * 5e-2 - 2) ^ 2 / 4))
    exact le_trans (by norm_num) (pow_le_exp 91 (by norm_num))
  grw [show (0.1 : ℝ) = 2 * 0.05 by norm_num, trapezoid_general hF hf hB heven htail (by norm_num)
    (by norm_num) (by norm_num) (by norm_num), ← h1, h2]
  --> ⊢ 248 * B / 103e28 + C * (2 * 5e-2 + 4 / (↑310 * 5e-2 - 2)) * 164e-22 + 6e-23 * C * (2 + 5e-2) ≤ 241e-30 * B + 67e-22 * C
  norm_num
  --> ⊢ 248 * B / 1030000000000000000000000000000 + C * (107 / 270) * (41 / 2500000000000000000000) + 3 / 50000000000000000000000 * C * (41 / 20) ≤ 241 / 1000000000000000000000000000000 * B + 67 / 10000000000000000000000 * C
  linarith

theorem trapezoid {f : ℝ → ℝ} {F : ℂ → ℂ} (hF : Differentiable ℂ F) (hf : ∀ E : ℝ, F E = f E)
    (hB : ∀ E : ℂ, |E.im| ≤ 0.55 → ‖F E‖ ≤ 4e8) (heven : ∀ E, f (-E) = f E)
    (htail : ∀ E, |f E| ≤ 4 * Real.exp (-(|E| - 2) ^ 2 / 4)) :
    |(∫ E, f E) - ∑ e ∈ range 310, (if e = 0 then 0.05 else 0.1) * f (e * 0.05)| ≤ 3e-19 :=
  (trapezoid_linear hF.differentiableOn hf hB heven htail).trans (by norm_num)

end IPR

end

section -- Cert.Main






/-! The two-sided bound. -/

namespace IPR.Cert

theorem value_near_of_facts (h : Facts) : |value - 0.2868380739714208612232| ≤ 1.25e-19 + 2.75e-19 := by
  have hD := decay_of_facts h
  --> hD : Decay
  refine value_near 750 _ _ fun L R hL hR => ?_
  --> L R : ℕ;  hL : 750 ≤ L;  hR : 750 ≤ R
  --> ⊢ |(∫ (E : ℝ), dens L R E) - 0.2868380739714208612232| ≤ 125e-21 + 275e-21
  obtain ⟨F, h1, h2, h3⟩ := dens_strip hD L R
  --> F : ℂ → ℂ;  h1 : Differentiable ℂ F;  h2 : ∀ (E : ℝ), F ↑E = ↑(dens L R E)
  --> h3 : ∀ (E : ℂ), |E.im| ≤ 0.55 → ‖F E‖ ≤ 4e8
  exact near_trans ((trapezoid_linear h1.differentiableOn h2 h3 (dens_neg L R) (dens_tail L R)).trans (by norm_num))
    (sum_near h (fun E _ _ hφ x S hS _ _ hk hl => mixing hD hφ E x S hS hk hl) hL hR)

end IPR.Cert

end

section -- Cert.Lower


theorem main : Facts → Lower (0.2868380739714208608232) := fun h => by
  --> ⊢ Lower 0.2868380739714208608232
  have := (abs_le.1 (IPR.Cert.value_near_of_facts h)).1
  --> this : -(125e-21 + 275e-21) ≤ value - 0.2868380739714208612232
  unfold Lower
  --> ⊢ 0.2868380739714208608232 ≤ value
  linarith

end
```

## Numerical facts for the upper bound

These assertions were checked in ball arithmetic. The proof assumes them, as the proposition `Facts` about exact real numbers, with their definitions in the namespace `Numerics`. A body of `...` stands for an array in the certificate.

```python
# Left out here: 321 repetitive lines, which define schR, schFit, schW, schK, gauss, nearCount, panelCount, brk, pC, pR, pTerms, off and more.
```

The certificate's arrays, by value or by size: nearCount = 5; panelCount = 75; brk: 76; pC: 75; pR: 75; off: 76; qZ3: 2471 × 3; qW3: 2471 × 3; pTerms: 75; dC = [0.0, 1.25]; dR = [7.0, 1.2499140401146132]; dN = [29, 106]; dX: 2 × 106; gridCount = 236; sP: 236; winLo: 237; winLen: 237; cell: 435 × 236; srcLo: 435 × 236; srcLen: 435 × 236; pLo: 310 × 252 × 2; pHi: 310 × 252 × 2; tLo: 310 × 252 × 2; tLen: 310 × 252 × 2; levelCount: 310; cut: 310 × 236 × 3 × 4; rank = 94; rankAt: 58 × 236; byteCount = 13; unit = 99; byte: 13 × 94 × 58 × 236; negative: 94 × 58 × 236; coef3: 310 × 94 × 3; claim3: 310 × 3.

The calls to `show` printed:

```text
[2.320744873704622659290697e-19 +/- 8.94e-21]
```

## Proof for the upper bound

What is the same as in the lower bound's proof, or nearly so, is left out.

```lean
-- Left out here: 513 repetitive declarations (rho, gaussPi, step, …, value_near_of_facts).
section


theorem main : Facts → Upper (0.2868380739714208616232) := fun h => by
  --> ⊢ Upper 0.2868380739714208616232
  have := (abs_le.1 (IPR.Cert.value_near_of_facts h)).2
  --> this : value - 0.2868380739714208612232 ≤ 125e-21 + 275e-21
  unfold Upper
  --> ⊢ value ≤ 0.2868380739714208616232
  linarith

end
```
